# The best site for a proton on BeNH: bounds proved in Lean

## Problem

I want rigorous lower and upper bounds on the infimum of the ground-state energy of BeNH (12 electrons) together with a proton, in hartree, over all positions of the added nucleus. The other nuclei stay at the positions that the Lean file below lists in bohr. The Hamiltonian is the nonrelativistic Coulomb one, with point nuclei clamped at each geometry, and the energy includes their repulsion.

## Result

The exact value is between -76.4646 and -69.7271. The bounds differ by 8.8% of the size of the lower one.

## The claim in Lean 4

```lean
import Mathlib

open MeasureTheory

abbrev Space := EuclideanSpace ℝ (Fin 3)

/-- `N` quantum particles: their masses, their potential energy, and a condition on their wave function. -/
structure Particles (N : ℕ) where
  mass : Fin N → ℝ
  potential : (Fin N → Space) → ℝ
  Allowed : ((Fin N → Space) → ℝ) → Prop

def Particles.IsState {N : ℕ} (S : Particles N) (ψ : (Fin N → Space) → ℝ) : Prop :=
  ContDiff ℝ (⊤ : ℕ∞) ψ ∧ HasCompactSupport ψ ∧ S.Allowed ψ ∧ ∫ x, ψ x ^ 2 = 1

noncomputable def kinetic {N : ℕ} (mass : Fin N → ℝ) (ψ : (Fin N → Space) → ℝ)
    (x : Fin N → Space) : ℝ :=
  ∑ i, ∑ k, fderiv ℝ ψ x (Pi.single i (EuclideanSpace.single k 1)) ^ 2 / (2 * mass i)

noncomputable def Particles.energy {N : ℕ} (S : Particles N) (ψ : (Fin N → Space) → ℝ) : ℝ :=
  ∫ x, (kinetic S.mass ψ x + S.potential x * ψ x ^ 2)

noncomputable def Particles.groundEnergy {N : ℕ} (S : Particles N) : ℝ :=
  sInf (S.energy '' {ψ | S.IsState ψ})

/-- The Pauli principle for electrons, of which the first `up` have spin up and the rest spin down. -/
def Pauli {N : ℕ} (up : ℕ) (ψ : (Fin N → Space) → ℝ) : Prop :=
  ∀ i j : Fin N, i ≠ j → (i.val < up ↔ j.val < up) → ∀ x, ψ (x ∘ Equiv.swap i j) = -ψ x

/-- The Coulomb energy of electrons at `x`, among nuclei given as (charge, position). -/
noncomputable def coulomb {N : ℕ} (nuclei : List (ℝ × Space)) (x : Fin N → Space) : ℝ :=
  ∑ i, ((∑ j ∈ Finset.Iio i, 1 / ‖x i - x j‖) - (nuclei.map fun n => n.1 / ‖x i - n.2‖).sum)

/-- The Coulomb repulsion of the nuclei, with each pair counted once. -/
noncomputable def nuclearRepulsion : List (ℝ × Space) → ℝ
  | [] => 0
  | n :: rest => (rest.map fun m => n.1 * m.1 / ‖n.2 - m.2‖).sum + nuclearRepulsion rest

/-- `N` electrons, `up` of them with spin up, among fixed nuclei. -/
noncomputable def molecule (N up : ℕ) (nuclei : List (ℝ × Space)) : Particles N where
  mass _ := 1
  potential x := coulomb nuclei x + nuclearRepulsion nuclei
  Allowed := Pauli up

/-- The same particles, with a further condition on their wave function. -/
def Particles.restrict {N : ℕ} (S : Particles N) (P : ((Fin N → Space) → ℝ) → Prop) : Particles N :=
  { S with Allowed := fun ψ => S.Allowed ψ ∧ P ψ }

/-- The same particles, with `V` added to their potential energy. -/
def Particles.perturb {N : ℕ} (S : Particles N) (V : (Fin N → Space) → ℝ) : Particles N :=
  { S with potential := fun x => S.potential x + V x }

/-- The energy levels, by the min-max principle. They are counted from 0, with multiplicity. -/
noncomputable def Particles.level {N : ℕ} (S : Particles N) (k : ℕ) : ℝ :=
  sInf {E | ∃ ψ : Fin (k + 1) → (Fin N → Space) → ℝ, ∀ c : Fin (k + 1) → ℝ, ∑ a, c a ^ 2 = 1 →
    S.IsState (∑ a, c a • ψ a) ∧ S.energy (∑ a, c a • ψ a) ≤ E}

noncomputable def mean {N : ℕ} (f ψ : (Fin N → Space) → ℝ) : ℝ :=
  ∫ x, f x * ψ x ^ 2

/-- The value of `A` in the ground state, or its least value if there are several: the lower limit of
`A ψ` as the energy of `ψ` tends to the lowest. -/
noncomputable def Particles.groundValue {N : ℕ} (S : Particles N) (A : ((Fin N → Space) → ℝ) → ℝ) : ℝ :=
  sSup {a | ∃ ε > 0, ∀ ψ, S.IsState ψ → S.energy ψ ≤ S.groundEnergy + ε → a ≤ A ψ}

noncomputable def nuclei : List (ℝ × Space) :=
  [(7, !₂[0, 0, 1.472]), (4, !₂[0, 0, -1.561]), (1, !₂[0, 0, -4.06])]

noncomputable def quantity : ℝ :=
  sInf ((fun p => (molecule 12 6 ((1, p) :: nuclei)).groundEnergy) '' {p | ∀ n ∈ nuclei, p ≠ n.2})

def Claim (bound : ℝ) : Prop :=
  bound ≤ quantity
```

## Numerical facts

These assertions were checked in ball arithmetic. The proof assumes them, as the proposition `Facts` about exact real numbers, with their definitions in the namespace `Numerics`. A body of `...` stands for an array in the certificate.

```python
@table(24)
def mu(n: Nat) -> Real:
    return 1 if n == 0 else (0 if n == 1 else (real(n) - 1) * mu(n - 2))
@table(12, 12)
def bino(n: Nat, k: Nat) -> Real:
    return choose(n, k)
def mom(n: Nat, h: Real) -> Real:
    return mu(n) * h ** (n // 2)
def I1(a: Real, A: Real, l: Nat, b: Real, B: Real, m: Nat, c: Real, C: Real) -> Real:
    h = 1 / (a + b + c)
    PA = (b * (B - A) + c * (C - A)) * h
    PB = (a * (A - B) + c * (C - B)) * h
    h2 = h / 2
    return exp(-((a * b * (A - B) ** 2 + c * (a * (A - C) ** 2 + b * (B - C) ** 2)) * h)) * sqrt(pi * h) * sum(bino(l, i) * PA ** (l - i) * sum(0 if (i + j) % 2 == 1 else bino(m, j) * PB ** (m - j) * mom(i + j, h2) for j in range(m + 1)) for i in range(l + 1))
def Ec(a: Real, A: Real, l: Nat, b: Real, B: Real, m: Nat, n: Nat) -> Real:
    return exp(-(a * b * (A - B) ** 2 / (a + b))) * sum(bino(l, i) * (b * (B - A) / (a + b)) ** (l - i) * bino(m, j) * (a * (A - B) / (a + b)) ** (m - j) if i + j == n else 0 for i in range(l + 1) for j in range(m + 1))
def K2(p: Real, P: Real, n: Nat, q: Real, Q: Real, m: Nat, w: Real) -> Real:
    h = 1 / (q + w)
    return sqrt(pi * h) * sum(0 if t % 2 == 1 else bino(m, t) * (w * h) ** (m - t) * mom(t, h / 2) * I1(p, P, n, q * w * h, Q, m - t, 0, 0) for t in range(m + 1))
def cf(de: Real, o: Nat, a: Real, l: Nat, i: Nat) -> Real:
    return 1 if o == 0 else ((-2 * a if i == 0 else real(l)) if o == 1 else (-2 * a * a if i == 0 else (de / 3 + a * (2 * real(l) + 1) if i == 1 else -real(l) * (real(l) - 1) / 2)))
def J1(de: Real, o: Nat, a: Real, A: Real, l: Nat, u: Nat, b: Real, B: Real, m: Nat, c: Real, C: Real) -> Real:
    return sum(0 if l + o < 2 * i or m + u < 2 * j else cf(de, o, a, l, i) * cf(de, u, b, m, j) * I1(a, A, l + o - 2 * i, b, B, m + u - 2 * j, c, C) for i in range(o + 1) for j in range(u + 1))
def AD(a: Real, l: Nat, x: Real) -> Real:
    return sqrt(pi) / (2 * sqrt(a)) * erf(sqrt(a) * x) if l == 0 else ((0 if l == 1 else (real(l) - 1) * AD(a, l - 2, x)) - x ** (l - 1) * exp(-(a * x ** 2))) / (2 * a)
def AD2(a: Real, x: Real) -> Real:
    return x * AD(a, 0, x) - AD(a, 1, x)
def BB(a: Real, l: Real, h: Real, k: Real, m: Real) -> Real:
    return AD2(a, h - k) - AD2(a, h - m) - (AD2(a, l - k) - AD2(a, l - m))
lowB = -76.4646
upB = -69.7271
def dim(i: Nat) -> Nat: ...
def tri(i: Nat, j: Nat) -> Nat: ...
def pa(i: Nat) -> Nat: ...
def pb(i: Nat) -> Nat: ...
def gn(i: Nat) -> Nat: ...
def gj(i: Nat, j: Nat) -> Nat: ...
def bs(i: Nat) -> Nat: ...
def bl(i: Nat, j: Nat) -> Nat: ...
def sm(i: Nat) -> Nat: ...
def par(i: Nat) -> Real: ...
def gc(i: Nat, j: Nat) -> Real: ...
def gs(i: Nat, j: Nat) -> Real: ...
def sg(i: Nat, j: Nat) -> Real: ...
def sl(i: Nat) -> Real: ...
def sz(i: Nat) -> Real: ...
nB = dim(0)
nM = dim(1)
nC = dim(2)
nO = dim(3)
nF = dim(4)
nU = dim(5)
oU = dim(6)
nG = dim(7)
nY = dim(8)
nX = dim(9)
nZ = dim(10)
nV = dim(11)
nK = dim(12)
nK2 = dim(13)
nTy = dim(14)
nQ = dim(15)
nJ = dim(16)
nJd = dim(17)
nE = dim(18)
nEt = dim(19)
nE0 = dim(20)
nEm = dim(21)
nN = dim(22)
nCx = dim(23)
nS = dim(24)
mZ = dim(25)
fK = dim(26)
fW = dim(27)
fGr = dim(28)
fUr = dim(29)
fUa = dim(30)
fUw = dim(31)
vFar = dim(32)
rootP = dim(33)
nJA = dim(34)
dl = par(0)
ep = par(1)
lam = par(2)
w0 = par(3)
epG = par(4)
thX = par(5)
epU = par(6)
rFar = par(7)
zO = par(8)
nT = nB + nM
assert all((pa(tri(i, j)) == i and pb(tri(i, j)) == j) or (pa(tri(i, j)) == j and pb(tri(i, j)) == i) for i in range(400) for j in range(400))
assert 0 < dl and 0 < ep and 0 < lam and 0 <= thX and 0 < epU and 0 <= rFar and ep <= 0.1
def ga(f: Nat, g: Nat) -> Real:
    return gs(f, g) ** 2
def gv(f: Nat, s: Real) -> Real:
    return sum(gc(f, g) * exp(-(ga(f, g) * s)) for g in range(gn(f)))
def sv(m: Nat, i: Nat) -> Real:
    return 0 if i == 0 else sg(m % 2, i // m) + (sg(m % 2, i // m + 1) - sg(m % 2, i // m)) * (i % m) / m
def ger(f: Nat, m: Nat, i: Nat) -> Real:
    a = sv(m, i)
    h = sv(m, i + 1) - a
    return sum(0 if ga(f, g) == 0 else abs(gc(f, g)) * exp(-(ga(f, g) * a)) for g in range(gn(f))) if i == m * nG else sum(abs(gc(f, g)) * (exp(-(ga(f, g) * a)) * (ga(f, g) * h) ** 2) for g in range(gn(f)))
def glo(f: Nat, m: Nat, i: Nat) -> Real:
    return min(gv(f, sv(m, i)), gv(f, sv(m, i + 1))) - ger(f, m, i)
def ghi(f: Nat, m: Nat, i: Nat) -> Real:
    return max(gv(f, sv(m, i)), gv(f, sv(m, i + 1))) + ger(f, m, i)
def rlo(m: Nat, i: Nat) -> Real:
    return 0 if i == m * nG else 1 / sqrt(sv(m, i + 1))
def cup(m: Nat, i: Nat, z: Real, e: Real) -> Real:
    return 2 * z * z / e if sv(m, i) <= 0 else z / sqrt(sv(m, i)) - e * rlo(m, i) ** 2 / 8
def nz(c: Nat) -> Real:
    return 1.472 if c == 0 else (-1.561 if c == 1 else (-4.06 if c == 2 else 3.39))
def nch(c: Nat) -> Real:
    return 7 if c == 0 else (4 if c == 1 else 1)
def zax(d: Nat, z: Real) -> Real:
    return z if d == 2 else 0
@table(nS)
def sa(s: Nat) -> Real:
    return exp(sl(s))
def sc(s: Nat, d: Nat, x: Real) -> Real:
    return x if sm(s) == 1 else zax(d, sz(s))
def PJ(o: Nat, i: Nat, j: Nat, d: Nat, a: Real, z: Real) -> Real:
    return J1(dl, o, sa(bs(i)), sc(bs(i), d, 0), bl(i, d), 0, sa(bs(j)), sc(bs(j), d, 0), bl(j, d), a, zax(d, z))
def PV(i: Nat, j: Nat, a: Real, z: Real) -> Real:
    return PJ(0, i, j, 0, a, z) * PJ(0, i, j, 1, a, z) * PJ(0, i, j, 2, a, z)
def PAf(i: Nat, j: Nat) -> Real:
    return sum(PJ(2 if d == 0 else 0, i, j, 0, 0, 0) * PJ(2 if d == 1 else 0, i, j, 1, 0, 0) * PJ(2 if d == 2 else 0, i, j, 2, 0, 0) for d in range(3))
#SEC ub
def fxu(i: Nat, j: Nat) -> Nat: ...
def fsu(i: Nat) -> Nat: ...
def flu(i: Nat) -> Nat: ...
def hxu(i: Nat, j: Nat) -> Nat: ...
def hsu(i: Nat) -> Nat: ...
def htu(i: Nat) -> Nat: ...
def hnu(i: Nat) -> Nat: ...
def edu(i: Nat) -> Nat: ...
nfu = edu(0)
assert nU <= 400 and nfu <= 400 and all(fxu(i, d) < nfu and fsu(fxu(i, d)) == bs(oU + i) and flu(fxu(i, d)) == bl(oU + i, d) for i in range(nU) for d in range(3))
assert all(hsu(hxu(tri(f, g), n)) == fsu(pa(tri(f, g))) and htu(hxu(tri(f, g), n)) == fsu(pb(tri(f, g))) and hnu(hxu(tri(f, g), n)) == n for f in range(nfu) for g in range(nfu) for n in range(flu(pa(tri(f, g))) + flu(pb(tri(f, g))) + 1))
@table(nfu*(nfu+1)//2,2,7)
def EEu(t: Nat, z: Nat, n: Nat) -> Real:
    return Ec(sa(fsu(pa(t))), sc(fsu(pa(t)), z + 1, 0), flu(pa(t)), sa(fsu(pb(t))), sc(fsu(pb(t)), z + 1, 0), flu(pb(t)), n)
@table(edu(1),2)
def EPu(h: Nat, z: Nat) -> Real:
    return (sa(hsu(h)) * sc(hsu(h), z + 1, 0) + sa(htu(h)) * sc(htu(h), z + 1, 0)) / (sa(hsu(h)) + sa(htu(h)))
@table(edu(1),2,gn(fUr),edu(1))
def EKu(h: Nat, z: Nat, g: Nat, k: Nat) -> Real:
    return K2(sa(hsu(h)) + sa(htu(h)), EPu(h, z), hnu(h), sa(hsu(k)) + sa(htu(k)), EPu(k, z), hnu(k), ga(fUr, g))
@table(nfu*(nfu+1)//2,nfu*(nfu+1)//2,2,gn(fUr))
def ELu(t: Nat, u: Nat, z: Nat, g: Nat) -> Real:
    return sum(EEu(t, z, i) * sum(EEu(u, z, j) * EKu(hxu(t, i), z, g, hxu(u, j)) for j in range(flu(pa(u)) + flu(pb(u)) + 1)) for i in range(flu(pa(t)) + flu(pb(t)) + 1))
def ftu(t: Nat, d: Nat) -> Nat:
    return tri(fxu(pa(t), d), fxu(pb(t), d))
@table(nU*(nU+1)//2,nU*(nU+1)//2)
def EWu(t: Nat, u: Nat) -> Real:
    return sum(gc(fUr, g) * (ELu(ftu(t, 0), ftu(u, 0), 0, g) * ELu(ftu(t, 1), ftu(u, 1), 0, g) * ELu(ftu(t, 2), ftu(u, 2), 1, g)) for g in range(gn(fUr)))
def ud(i: Nat, j: Nat) -> Real: ...
@table(nU,nU)
def uS(i: Nat, j: Nat) -> Real:
    return PV(oU + i, oU + j, 0, 0)
@table(nU,nU)
def uH(i: Nat, j: Nat) -> Real:
    return (1 + 11 * epU) * (PAf(oU + i, oU + j) - dl * uS(i, j)) - sum(nch(c) * sum(gc(fUa, g) * PV(oU + i, oU + j, ga(fUa, g), nz(c)) for g in range(gn(fUa))) for c in range(4))
@table(12,nU)
def uo(a: Nat, i: Nat) -> Real:
    return ud(a, i) + sum((-(sum(ud(a, j) * uS(j, k) * uo(b, k) for j in range(nU) for k in range(nU)) / sum(uo(b, j) * uS(j, k) * uo(b, k) for j in range(nU) for k in range(nU))) if a // 6 == b // 6 else 0) * uo(b, i) for b in range(a))
@table(12)
def uN(a: Nat) -> Real:
    return sum(uo(a, j) * uS(j, k) * uo(a, k) for j in range(nU) for k in range(nU))
@table(12,nU)
def un(a: Nat, i: Nat) -> Real:
    return 1 / sqrt(uN(a)) * uo(a, i)
@table(12,nU,nU,nU)
def u1(d: Nat, i: Nat, j: Nat, k: Nat) -> Real:
    return sum(un(d, l) * EWu(tri(i, j), tri(k, l)) for l in range(nU))
def u4(a: Nat, b: Nat, c: Nat, d: Nat) -> Real:
    return sum(un(a, i) * sum(un(b, j) * sum(un(c, k) * u1(d, i, j, k) for k in range(nU)) for j in range(nU)) for i in range(nU))
assert all(0 < uN(a) for a in range(12))
assert all(ghi(fUa, 160, i) <= rlo(160, i) for i in range(160 * nG + 1))
assert all(cup(60, i, 1, epU) <= glo(fUr, 60, i) for i in range(60 * nG + 1))
assert show(sum(sum(un(a, j) * uH(j, k) * un(a, k) for j in range(nU) for k in range(nU)) for a in range(12)) + sum(u4(a, a, b, b) - (u4(a, b, b, a) if a // 6 == b // 6 else 0) for a in range(12) for b in range(12)) / 2 + (7 / 1.918 + 4 / 4.951 + 1 / 7.45 + 28 / 3.033 + 7 / 5.532 + 4 / 2.499)) < upB
#SEC two
def fxc(i: Nat, j: Nat) -> Nat: ...
def fsc(i: Nat) -> Nat: ...
def flc(i: Nat) -> Nat: ...
def hxc(i: Nat, j: Nat) -> Nat: ...
def hsc(i: Nat) -> Nat: ...
def htc(i: Nat) -> Nat: ...
def hnc(i: Nat) -> Nat: ...
def edc(i: Nat) -> Nat: ...
nfc = edc(0)
assert nC <= 400 and nfc <= 400 and all(fxc(i, d) < nfc and fsc(fxc(i, d)) == bs(i) and flc(fxc(i, d)) == bl(i, d) for i in range(nC) for d in range(3))
assert all(hsc(hxc(tri(f, g), n)) == fsc(pa(tri(f, g))) and htc(hxc(tri(f, g), n)) == fsc(pb(tri(f, g))) and hnc(hxc(tri(f, g), n)) == n for f in range(nfc) for g in range(nfc) for n in range(flc(pa(tri(f, g))) + flc(pb(tri(f, g))) + 1))
@table(nfc*(nfc+1)//2,2,7)
def EEc(t: Nat, z: Nat, n: Nat) -> Real:
    return Ec(sa(fsc(pa(t))), sc(fsc(pa(t)), z + 1, 0), flc(pa(t)), sa(fsc(pb(t))), sc(fsc(pb(t)), z + 1, 0), flc(pb(t)), n)
@table(edc(1),2)
def EPc(h: Nat, z: Nat) -> Real:
    return (sa(hsc(h)) * sc(hsc(h), z + 1, 0) + sa(htc(h)) * sc(htc(h), z + 1, 0)) / (sa(hsc(h)) + sa(htc(h)))
@table(edc(1),2,gn(fW),edc(1))
def EKc(h: Nat, z: Nat, g: Nat, k: Nat) -> Real:
    return K2(sa(hsc(h)) + sa(htc(h)), EPc(h, z), hnc(h), sa(hsc(k)) + sa(htc(k)), EPc(k, z), hnc(k), ga(fW, g))
@table(nfc*(nfc+1)//2,nfc*(nfc+1)//2,2,gn(fW))
def ELc(t: Nat, u: Nat, z: Nat, g: Nat) -> Real:
    return sum(EEc(t, z, i) * sum(EEc(u, z, j) * EKc(hxc(t, i), z, g, hxc(u, j)) for j in range(flc(pa(u)) + flc(pb(u)) + 1)) for i in range(flc(pa(t)) + flc(pb(t)) + 1))
def ftc(t: Nat, d: Nat) -> Nat:
    return tri(fxc(pa(t), d), fxc(pb(t), d))
@table(nC*(nC+1)//2,nC*(nC+1)//2)
def EWc(t: Nat, u: Nat) -> Real:
    return sum(gc(fW, g) * (ELc(ftc(t, 0), ftc(u, 0), 0, g) * ELc(ftc(t, 1), ftc(u, 1), 0, g) * ELc(ftc(t, 2), ftc(u, 2), 1, g)) for g in range(gn(fW)))
def blk(i: Nat, j: Nat) -> Nat: ...
def bix(i: Nat, j: Nat) -> Nat: ...
def bsz(i: Nat) -> Nat: ...
def bp(i: Nat, j: Nat) -> Nat: ...
def bq(i: Nat, j: Nat) -> Nat: ...
def zr(i: Nat, j: Nat) -> Nat: ...
def yb(i: Nat) -> Nat: ...
def xj(i: Nat) -> Nat: ...
def cC(i: Nat, j: Nat) -> Real: ...
def zF(i: Nat, j: Nat, k: Nat, l: Nat) -> Real: ...
def zD(i: Nat, j: Nat, k: Nat) -> Real: ...
def zM(i: Nat, j: Nat) -> Real: ...
def yY(i: Nat, j: Nat, k: Nat) -> Real: ...
def xA(i: Nat, j: Nat) -> Real: ...
def xR(i: Nat, j: Nat) -> Real: ...
def yB(i: Nat, j: Nat) -> Real: ...
def uD(i: Nat, j: Nat, k: Nat, l: Nat) -> Real: ...
assert all(0 < rlo(40, i) + w0 - ghi(fK, 40, i) and 1 <= (rlo(40, i) + w0 - ghi(fK, 40, i)) * glo(fW, 40, i) for i in range(40 * nG + 1))
assert all(0 < gc(fK, j) and 0 < ga(fK, j) for j in range(gn(fK)))
@table(nC,nC)
def Sp(i: Nat, j: Nat) -> Real:
    return PV(i, j, 0, 0)
@table(nO,nO)
def So(p: Nat, q: Nat) -> Real:
    return sum(cC(p, i) * Sp(i, j) * cC(q, j) for i in range(nC) for j in range(nC))
assert all(So(p, p) <= 2 for p in range(nO))
assert all(4 <= blk(p, q) or (bix(p, q) < bsz(blk(p, q)) and bp(blk(p, q), bix(p, q)) == p and bq(blk(p, q), bix(p, q)) == q) for p in range(nO) for q in range(nO))
assert all(yY(k, p, q) == -yY(k, q, p) and (yY(k, p, q) == 0 or (blk(p, q) == yb(k) and yb(k) < 4)) for k in range(nY) for p in range(nO) for q in range(nO))
@table(mZ,3,4,mZ)
def Zt(i: Nat, t: Nat, b: Nat, j: Nat) -> Real:
    return sum(zF(t, b, i, k) * zF(t, b, j, k) for k in range(zr(t, b))) + (zD(t, b, i) ** 2 if i == j else 0) if i < bsz(b) and j < bsz(b) else 0
def Zz(t: Nat, p: Nat, q: Nat, r: Nat, s: Nat) -> Real:
    return Zt(bix(p, q), t, blk(p, q), bix(r, s)) if blk(p, q) < 4 and blk(r, s) == blk(p, q) else 0
def YY(p: Nat, q: Nat, r: Nat, s: Nat) -> Real:
    return sum(yY(k, p, q) * yY(k, r, s) for k in range(nY)) / 2 if blk(p, q) < 4 and blk(r, s) == blk(p, q) else 0
def Tz(a: Nat, b: Nat, c: Nat, d: Nat) -> Real:
    return Zz(1, c, a, b, d) - Zz(0, c, a, b, d) - YY(c, a, b, d) + 2 * Zz(1, d, a, b, c) - Zz(2, a, b, c, d) if (blk(c, a) < 4 and blk(b, d) == blk(c, a)) or (blk(d, a) < 4 and blk(b, c) == blk(d, a)) or (blk(a, b) < 4 and blk(c, d) == blk(a, b)) else 0
@table(nF,nF,nO,nO)
def Uu(a: Nat, b: Nat, c: Nat, d: Nat) -> Real:
    return uD(a, b, c, d) if blk(c, d) < 4 else -(Tz(a, b, c, d) + Tz(b, a, d, c) + Tz(c, d, a, b) + Tz(d, c, b, a)) / 2
@table(nF,nF,nO,nC)
def U1(a: Nat, b: Nat, p: Nat, j: Nat) -> Real:
    return sum(Uu(a, b, p, q) * cC(q, j) for q in range(nO))
@table(nF,nF,nC,nC)
def U2(a: Nat, b: Nat, i: Nat, j: Nat) -> Real:
    return sum(U1(a, b, p, j) * cC(p, i) for p in range(nO))
def psy(i: Nat, j: Nat) -> Nat: ...
assert all(psy(i, j) == blk(a, b) or U2(a, b, i, j) == 0 for a in range(nF) for b in range(nF) for i in range(nC) for j in range(nC))
assert all(psy(i, j) == psy(k, l) or EWc(tri(j, l), tri(i, k)) == 0 for i in range(nC) for j in range(nC) for k in range(nC) for l in range(nC))
@table(nC,nC,nF,nF)
def U3(i: Nat, j: Nat, a: Nat, b: Nat) -> Real:
    y = blk(a, b)
    return sum(EWc(tri(j, l), tri(i, k)) * U2(a, b, k, l) if psy(k, l) == y else 0 for k in range(nC) for l in range(nC)) if psy(i, j) == y else 0
@table(nF,nF,nF,nF)
def U4(a: Nat, b: Nat, c: Nat, d: Nat) -> Real:
    return sum(U2(a, b, i, j) * U3(i, j, c, d) for i in range(nC) for j in range(nC))
def Tt(a: Nat, b: Nat, c: Nat, d: Nat) -> Real:
    return Tz(a, b, c, d) + Uu(a, b, c, d) - (U4(a, b, c, d) / 2 if c < nF and d < nF else 0) if a < nF and b < nF else Tz(a, b, c, d)
def Ts(a: Nat, b: Nat, c: Nat, d: Nat) -> Real:
    return Tt(a, b, c, d) + Tt(b, a, d, c) + Tt(c, d, a, b) + Tt(d, c, b, a)
assert nF <= nO and all(psd(bsz(b), lambda i, j: Ts(bp(b, i), bq(b, i), bp(b, j), bq(b, j))) for b in range(4))
c2 = show(sum(-(Zz(0, p, q, r, s) * zM(p, q) * zM(r, s) + Zz(2, p, q, r, s) * (4 * So(p, r) * So(q, s) - 2 * So(p, s) * So(q, r))) if blk(p, q) < 4 and blk(r, s) == blk(p, q) else -4 * abs(Ts(p, q, r, s)) for p in range(nO) for q in range(nO) for r in range(nO) for s in range(nO)))
def Xe(a: Nat, b: Nat, p: Nat, r: Nat) -> Real:
    return zM(p, r) * (Zz(0, p, r, a, b) + Zz(0, a, b, p, r)) - So(p, r) * (Zz(0, p, a, r, b) + YY(p, a, r, b) + 3 * Zz(1, p, a, r, b) - 2 * (Zz(2, p, a, r, b) + Zz(2, a, p, b, r)) + Zz(2, p, a, b, r) + Zz(2, a, p, r, b))
@table(nO,nO)
def Xo(a: Nat, b: Nat) -> Real:
    return sum(0 if zM(p, r) == 0 and blk(p, a) > 3 and blk(a, p) > 3 else Xe(a, b, p, r) for p in range(nO) for r in range(nO))
def xa(a: Nat) -> Real:
    return ga(fK, xj(a)) if a < nX else 0
def xd(a: Nat, b: Nat) -> Real:
    return sum((xR(b, d) - xR(a, d)) ** 2 for d in range(3))
@table(nX,nX)
def xG(a: Nat, b: Nat) -> Real:
    return gc(fK, xj(a)) * exp(-(xa(a) * xd(a, b))) if xj(a) == xj(b) else 0
assert nX < 400 and all(xj(a) < gn(fK) for a in range(nX))
assert psd(nY, lambda i, j: (1.0 if i == j else 0.0) - sum(xA(i, k) * sum(xG(k, l) * xA(j, l) for l in range(nX)) for k in range(nX)))
@table((nX+1)*(nX+2)//2,3,nfc*(nfc+1)//2)
def xI(u: Nat, d: Nat, t: Nat) -> Real:
    a = xa(pa(u))
    b = xa(pb(u))
    x = xR(pa(u), d)
    y = xR(pb(u), d)
    return (1 if a + b == 0 else exp(-(a * b * (x - y) ** 2 / (a + b)))) * I1(sa(fsc(pa(t))), sc(fsc(pa(t)), d, 0), flc(pa(t)), sa(fsc(pb(t))), sc(fsc(pb(t)), d, 0), flc(pb(t)), a + b, 0 if a + b == 0 else (a * x + b * y) / (a + b))
@table((nX+1)*(nX+2)//2,nC*(nC+1)//2)
def xV(u: Nat, t: Nat) -> Real:
    return xI(u, 0, ftc(t, 0)) * xI(u, 1, ftc(t, 1)) * xI(u, 2, ftc(t, 2))
@table(nO,nY,nC)
def Y1(q: Nat, k: Nat, i: Nat) -> Real:
    return sum(yY(k, p, q) * cC(p, i) for p in range(nO))
@table(nO,nX+1,nC)
def Y2(q: Nat, a: Nat, i: Nat) -> Real:
    return gc(fK, xj(a)) * sum(xA(k, a) * Y1(q, k, i) for k in range(nY)) if a < nX else -yB(q, i)
@table(nX+1,nC,nO)
def Y3t(a: Nat, i: Nat, q: Nat) -> Real:
    return sum(xV(tri(a, b), tri(i, j)) * Y2(q, b, j) for b in range(nX + 1) for j in range(nC))
def Y3(q: Nat, a: Nat, i: Nat) -> Real:
    return Y3t(a, i, q)
@table(nO,nO)
def Y4(p: Nat, q: Nat) -> Real:
    return sum(Y2(p, a, i) * Y3(q, a, i) for a in range(nX + 1) for i in range(nC))
@table(nO,nC)
def X1(p: Nat, j: Nat) -> Real:
    return sum((Xo(p, q) - 1 / (4 * lam) * Y4(p, q)) * cC(q, j) for q in range(nO))
@table(nC,nC)
def Xp(i: Nat, j: Nat) -> Real:
    return sum(cC(p, i) * X1(p, j) for p in range(nO)) + sum(cC(p, i) * yB(p, j) for p in range(nO))
#SEC box
def il(i: Nat, j: Nat) -> Nat: ...
def ih(i: Nat, j: Nat) -> Nat: ...
def nk(i: Nat) -> Nat: ...
def n1(i: Nat) -> Nat: ...
def n2(i: Nat) -> Nat: ...
def ntg(i: Nat) -> Nat: ...
def bo(i: Nat) -> Nat: ...
def bn(i: Nat) -> Nat: ...
def broot(i: Nat) -> Nat: ...
def bE(i: Nat, j: Nat) -> Nat: ...
def cx(i: Nat) -> Real: ...
def bR(i: Nat, j: Nat, k: Nat) -> Real: ...
def bth(i: Nat) -> Real: ...
def btr(i: Nat) -> Real: ...
def bout(i: Nat) -> Real: ...
def blg(i: Nat) -> Real: ...
def xT(i: Nat, j: Nat) -> Real: ...
def xDl(i: Nat, j: Nat) -> Real: ...
assert 0 <= epG and all(0 < ga(fGr, g) for g in range(gn(fGr))) and all(0 <= sv(21, i) and 1 <= (dl + sv(21, i) / 2) * (epG + glo(fGr, 21, i)) for i in range(21 * nG + 1))
@table(gn(fGr))
def gra(g: Nat) -> Real:
    return 1 / (4 * ga(fGr, g))
@table(gn(fGr))
def grc(g: Nat) -> Real:
    return gc(fGr, g) / sqrt(pi / gra(g)) ** 3
def wo(w: Nat) -> Nat:
    return 0 if w == 0 else nB
def wn(w: Nat) -> Nat:
    return nB if w == 0 else nM
@table(nT,nT)
def A00(i: Nat, j: Nat) -> Real:
    return PAf(i, j)
@table(nB,2,nB)
def bGR(j: Nat, w: Nat, k: Nat) -> Real:
    return sum(A00(wo(w) + k, wo(w) + l) * bR(w, j, l) for l in range(wn(w))) if k < wn(w) else 0
assert all(psd(wn(w), lambda i, j: (1.0 if i == j else 0.0) - sum(bR(w, i, k) * bGR(j, w, k) for k in range(wn(w)))) for w in range(2))
assert nC <= nB and all(sm(bs(i)) == 0 for i in range(nB)) and all(sm(bs(nB + i)) == 1 for i in range(nM))
def nl(i: Nat, d: Nat) -> Real:
    return cx(il(i, d))
def nh(i: Nat, d: Nat) -> Real:
    return cx(ih(i, d))
assert all(3 <= nk(i) or (n1(i) < i and n2(i) < i and ntg(n1(i)) == ntg(i) and ntg(n2(i)) == ntg(i) and nl(n2(i), nk(i)) <= nh(n1(i), nk(i)) and all(nl(n1(i), d) <= nl(i, d) and nh(i, d) <= nh(n2(i), d) and (d == nk(i) or (nh(i, d) <= nh(n1(i), d) and nl(n2(i), d) <= nl(i, d))) for d in range(3))) for i in range(nN))
def nmd(i: Nat, z: Real) -> Real:
    return sum(max(max(nl(i, d) - zax(d, z), zax(d, z) - nh(i, d)), 0) ** 2 for d in range(3))
def bz(b: Nat, c: Nat) -> Real:
    return nz(c) if b == 0 else 0
def bk(i: Nat) -> Real:
    return exp(blg(i))
assert all(0 < bth(b) and 0 < btr(b) and broot(b) < nN and ntg(broot(b)) == b and 0 <= bout(b) and all(all(0 <= gc(bE(b, c), g) for g in range(gn(bE(b, c)))) and all(nl(broot(b), d) + bout(b) <= zax(d, bz(b, c)) and zax(d, bz(b, c)) + bout(b) <= nh(broot(b), d) for d in range(3)) for c in range(3)) and sum(gv(bE(b, c), bout(b) ** 2) for c in range(3)) <= bth(b) * dl for b in range(2))
def bV(b: Nat, i: Nat) -> Real:
    return sum(gv(bE(b, c), nmd(i, bz(b, c))) for c in range(3))
assert all(nk(i) < 3 or ntg(i) != b or bV(b, i) <= bth(b) * dl or (bo(b) <= i and i < bo(b) + bn(b) and bV(b, i) <= bth(b) * dl + bth(b) * bk(i) ** 2 / 2) for b in range(2) for i in range(nN))
assert all(all(nl(bo(b) + i, d) < nh(bo(b) + i, d) and bk(bo(b) + i) * (nh(bo(b) + i, d) - nl(bo(b) + i, d)) < pi for d in range(3)) and all((nh(bo(b) + i, 0) <= nl(bo(b) + j, 0) or nh(bo(b) + j, 0) <= nl(bo(b) + i, 0)) or (nh(bo(b) + i, 1) <= nl(bo(b) + j, 1) or nh(bo(b) + j, 1) <= nl(bo(b) + i, 1)) or (nh(bo(b) + i, 2) <= nl(bo(b) + j, 2) or nh(bo(b) + j, 2) <= nl(bo(b) + i, 2)) for j in range(i)) for b in range(2) for i in range(bn(b)))
@table(nCx,nCx,gn(fGr))
def A2(k: Nat, l: Nat, g: Nat) -> Real:
    return AD2(gra(g), cx(k) - cx(l))
def B1(i: Nat, j: Nat, d: Nat, g: Nat) -> Real:
    return A2(ih(i, d), il(j, d), g) - A2(ih(i, d), ih(j, d), g) - (A2(il(i, d), il(j, d), g) - A2(il(i, d), ih(j, d), g))
def B0(i: Nat, j: Nat, d: Nat) -> Real:
    return max(min(nh(i, d), nh(j, d)) - max(nl(i, d), nl(j, d)), 0)
@table(nCx,nT,3)
def A1(k: Nat, i: Nat, d: Nat) -> Real:
    return AD(sa(bs(i)), bl(i, d), cx(k) - sc(bs(i), d, 0))
def B2(i: Nat, k: Nat, d: Nat) -> Real:
    return A1(ih(i, d), k, d) - A1(il(i, d), k, d)
@table(bo(1)+bn(1),nT)
def B3(i: Nat, k: Nat) -> Real:
    return B2(i, k, 0) * B2(i, k, 1) * B2(i, k, 2)
@table(bo(1)+bn(1),2,nB)
def B4(i: Nat, w: Nat, l: Nat) -> Real:
    return sum(bR(w, l, k) * B3(i, wo(w) + k) for k in range(wn(w)))
def BG(w: Nat, i: Nat, j: Nat) -> Real:
    return epG * (B0(i, j, 0) * B0(i, j, 1) * B0(i, j, 2)) + sum(grc(g) * (B1(i, j, 0, g) * B1(i, j, 1, g) * B1(i, j, 2, g)) for g in range(gn(fGr))) - sum(B4(i, w, l) * B4(j, w, l) for l in range(wn(w)))
def bw(b: Nat, i: Nat) -> Real:
    return bth(b) * bk(i) ** 2 / 2 / ((nh(i, 0) - nl(i, 0)) * (nh(i, 1) - nl(i, 1)) * (nh(i, 2) - nl(i, 2)))
assert all(psd(bn(b), lambda i, j: (btr(b) / bw(b, bo(b) + i) if i == j else 0) - (0 if i < j else (1.0 if i == j else 2.0) * BG(b, bo(b) + i, bo(b) + j))) for b in range(2))
def C1(i: Nat, j: Nat, d: Nat, g: Nat) -> Real:
    return K2(sa(bs(i)), sc(bs(i), d, 0), bl(i, d), sa(bs(j)), sc(bs(j), d, 0), bl(j, d), gra(g))
@table(nC,nB)
def C3(i: Nat, k: Nat) -> Real:
    return PV(i, k, 0, 0)
@table(nC,nB)
def C4(i: Nat, l: Nat) -> Real:
    return sum(bR(0, l, k) * C3(i, k) for k in range(nB))
@table(nC,nC)
def CG(i: Nat, j: Nat) -> Real:
    return epG * C3(i, j) + sum(grc(g) * (C1(i, j, 0, g) * C1(i, j, 1, g) * C1(i, j, 2, g)) for g in range(gn(fGr))) - sum(C4(i, l) * C4(j, l) for l in range(nB))
assert psd(nC, lambda i, j: (1.0 if i == j else 0.0) - sum(xT(i, k) * sum(CG(k, l) * xT(j, l) for l in range(nC)) for k in range(nC)))
#SEC x2
assert psd(nC + nC, lambda i, j: (xDl(i, j) if j < nC else Xp(i, j - nC)) if i < nC else (Xp(i - nC, j) if j < nC else Xp(i - nC, j - nC) + thX * sum(xT(k, i - nC) * xT(k, j - nC) for k in range(nC))))
#SEC rad
def tf(i: Nat, j: Nat) -> Nat: ...
def tk(i: Nat) -> Real: ...
def tvar(i: Nat) -> Real: ...
def trho(i: Nat) -> Real: ...
def tmax(i: Nat) -> Real: ...
def tcap(i: Nat) -> Real: ...
assert all(cup(80, i, nch(c), ep) + tk(c) <= glo(tf(c, 0), 80, i) + gv(tf(c, 4), sv(80, i + 1)) * (0.0 if i == 80 * nG else 1.0) for c in range(3) for i in range(80 * nG + 1))
def tm(t: Nat) -> Nat:
    return 80 if t < 2 else 6
def chk(x: Real, y: Real) -> Real:
    return min(x, x * y - 1)
assert all(0 < chk(glo(tf(t, 0), tm(t), i), glo(tf(t, 2), tm(t), i)) for t in range(nTy) for i in range(tm(t) * nG + 1))
assert all(ghi(tf(c, 0), 2, i) <= glo(bE(0, c), 2, i) for c in range(3) for i in range(2 * nG + 1))
assert 3 <= nTy and all(gj(tf(t, 4), g) < gn(fK) and 0 <= gc(tf(t, 4), g) and 0 < ga(tf(t, 4), g) and ga(tf(t, 4), g) < 2 * ga(fK, gj(tf(t, 4), g)) for t in range(nTy) for g in range(gn(tf(t, 4))))
def fld(t: Nat, m: Nat, i: Nat) -> Real:
    b = ga(tf(t, 6), 0)
    f = tf(t, 7)
    s = sv(m, i)
    u = sv(m, i + 1)
    y = gv(f, s)
    k = max(1, tcap(t) * exp(-(b * s)))
    q = 2 * exp(-(b * s)) * (sum(gc(f, g) * ga(f, g) * exp(-(ga(f, g) * s)) for g in range(gn(f))) + y * (b + y * k))
    return gc(tf(t, 6), 0) * (-(s * q) if i == m * nG else exp(-(b * u)) * (3 * gv(f, u) + dl / k) - u * q)
assert all(t < 3 or (gn(tf(t, 6)) == 1 and 0 < ga(tf(t, 6), 0) and 1 <= ga(tf(t, 6), 0) * sv(6, 6 * nG) and all(0 <= gc(tf(t, 5 + k), g) for k in range(3) for g in range(gn(tf(t, 5 + k)))) and all(cup(6, i, 1, ep) + tk(t) <= glo(tf(t, 5), 6, i) + glo(tf(t, 4), 6, i) + fld(t, 6, i) for i in range(6 * nG + 1))) for t in range(nTy))
assert all(t < 3 or (0 <= trho(t) and all(ghi(tf(t, 0), 10, i) <= trho(t) * glo(bE(1, 0), 10, i) and 0 <= glo(tf(t, 1), 10, i) and ghi(tf(t, 1), 10, i) <= tmax(t) for i in range(10 * nG + 1))) for t in range(nTy))
#SEC ver
def jm(i: Nat, j: Nat) -> Nat: ...
def ex(i: Nat, j: Nat, k: Nat) -> Nat: ...
def eo(i: Nat) -> Nat: ...
def es(i: Nat) -> Nat: ...
def el(i: Nat) -> Nat: ...
def vq(i: Nat, j: Nat) -> Nat: ...
def qd(i: Nat) -> Nat: ...
def jq(i: Nat) -> Nat: ...
def vj(i: Nat, j: Nat, k: Nat) -> Nat: ...
def vt(i: Nat) -> Nat: ...
def vk(i: Nat) -> Nat: ...
def vd(i: Nat, j: Nat) -> Nat: ...
def wk(i: Nat) -> Nat: ...
def wd(i: Nat, j: Nat) -> Nat: ...
def qxd(i: Nat) -> Real: ...
def js(i: Nat) -> Real: ...
def nTc(i: Nat, j: Nat, k: Nat) -> Real: ...
def vp(i: Nat, j: Nat) -> Real: ...
def vz(i: Nat, j: Nat, k: Nat) -> Real: ...
def qx(q: Nat) -> Real:
    return nz(q) if q < 3 else qxd(q)
def vx(v: Nat, d: Nat) -> Real:
    return qx(vq(v, d))
assert all(ex(i, d, o) < 400 and eo(ex(i, d, o)) == o and es(ex(i, d, o)) == bs(i) and el(ex(i, d, o)) == bl(i, d) for i in range(nT) for d in range(3) for o in range(3))
assert all(vt(v) < nTy and gn(tf(vt(v), 3)) == 1 and gs(tf(vt(v), 3), 0) == 0 and all(qd(vq(v, d)) == d and all(jq(vj(v, k, d) + g) == vq(v, d) and js(vj(v, k, d) + g) == gs(tf(vt(v), k), g) for k in range(4) for g in range(gn(tf(vt(v), k)))) for d in range(3)) for v in range(nV))
assert 3 <= nV and all(vt(c) == c and vq(c, 2) == c and vx(c, 0) == 0 and vx(c, 1) == 0 for c in range(3))
def Jq(q: Nat, e: Nat, f: Nat, a: Real, x: Real) -> Real:
    return J1(dl, eo(e), sa(es(e)), sc(es(e), qd(q), qx(q)), el(e), eo(f), sa(es(f)), sc(es(f), qd(q), qx(q)), el(f), a, x)
def Jtr(j: Nat, t: Nat) -> Real:
    return Jq(jq(j), pa(t), pb(t), js(j) ** 2, qx(jq(j)))
@table(nJA,nEt*(nEt+1)//2)
def JtA(j: Nat, t: Nat) -> Real:
    return 0 if jm(j, pa(t)) * jm(j, pb(t)) == 0 else Jtr(j, t)
@table(nJ-nJA,nE0*(nE0+1)//2)
def JtB(j: Nat, t: Nat) -> Real:
    return Jtr(nJA + j, t)
def Jt(j: Nat, t: Nat) -> Real:
    return (Jtr(j, t) if jm(j, pa(t)) * jm(j, pb(t)) == 0 else JtA(j, t)) if j < nJA else JtB(j - nJA, t)
@table(nJd,nE*(nE+1)//2)
def Jd(j: Nat, t: Nat) -> Real:
    return Jq(jq(nJ + j), pa(t), pb(t), js(nJ + j) ** 2, qx(jq(nJ + j))) if eo(pa(t)) == eo(pb(t)) and eo(pa(t)) < 2 else 0
def JT(v: Nat, k: Nat, g: Nat, i: Nat, o: Nat, j: Nat, u: Nat, d: Nat) -> Real:
    return Jt(vj(v, k, d) + g, tri(ex(i, d, o), ex(j, d, u)))
assert all(nJ <= vj(v, 1, d) for v in range(nV) for d in range(3))
def JD(v: Nat, g: Nat, i: Nat, j: Nat, o: Nat, d: Nat) -> Real:
    return Jd(vj(v, 1, d) + g - nJ, tri(ex(i, d, o), ex(j, d, o)))
def PR(v: Nat, k: Nat, g: Nat, i: Nat, a: Nat, j: Nat, b: Nat) -> Real:
    return JT(v, k, g, i, 2 if a == 0 else 0, j, 2 if b == 0 else 0, 0) * JT(v, k, g, i, 2 if a == 1 else 0, j, 2 if b == 1 else 0, 1) * JT(v, k, g, i, 2 if a == 2 else 0, j, 2 if b == 2 else 0, 2)
def PD(v: Nat, g: Nat, i: Nat, j: Nat, a: Nat) -> Real:
    return JD(v, g, i, j, 1 if a == 0 else 0, 0) * JD(v, g, i, j, 1 if a == 1 else 0, 1) * JD(v, g, i, j, 1 if a == 2 else 0, 2)
def MA(v: Nat, i: Nat, j: Nat) -> Real:
    return sum(PR(v, 3, 0, i, a, j, 3) for a in range(3))
def MAA(v: Nat, k: Nat, g: Nat, i: Nat, j: Nat) -> Real:
    return sum(PR(v, k, g, i, a, j, b) for a in range(3) for b in range(3))
def MU(v: Nat, i: Nat, j: Nat) -> Real:
    return sum(gc(tf(vt(v), 0), g) * PR(v, 0, g, i, 3, j, 3) for g in range(gn(tf(vt(v), 0))))
def ME(v: Nat, i: Nat, j: Nat) -> Real:
    return sum(gc(tf(vt(v), 1), g) * (0.5 * sum(PD(v, g, i, j, a) for a in range(3)) + dl * PD(v, g, i, j, 3)) for g in range(gn(tf(vt(v), 1))))
def MW(v: Nat, i: Nat, j: Nat) -> Real:
    return sum(gc(tf(vt(v), 2), g) * MAA(v, 2, g, i, j) for g in range(gn(tf(vt(v), 2))))
@table(nB,nB,3)
def NW(i: Nat, j: Nat, c: Nat) -> Real:
    return MW(c, i, j)
@table(nB,nB,3)
def NG(k: Nat, j: Nat, c: Nat) -> Real:
    return sum(NW(k, l, c) * nTc(c, j, l) for l in range(nB))
assert all(psd(nB, lambda i, j: (1.0 if i == j else 0.0) - sum(nTc(c, i, k) * NG(k, j, c) for k in range(nB))) for c in range(3))
def ln(w: Nat) -> Nat:
    return nB if w == 0 else nC
@table(nB,nB,2)
def LN(i: Nat, j: Nat, w: Nat) -> Real:
    return sum(nTc(c, k, i) * nTc(c, k, j) for c in range(3) for k in range(nB)) if w == 0 else (Xp(i, j) - xDl(i, j) if i < nC and j < nC else 0)
def Lf(v: Nat, w: Nat, k: Nat, j: Nat) -> Real:
    return MA(v, k, j) if w == 0 else PR(v, 3, 0, k, 3, j, 3)
@table(nB,2,nB)
def L0(j: Nat, w: Nat, k: Nat) -> Real:
    return Lf(0, w, k, j)
@table(nV,2,nM,nB)
def Lm(v: Nat, w: Nat, j: Nat, k: Nat) -> Real:
    return Lf(v, w, k, nB + j)
def LL(v: Nat, w: Nat, k: Nat, j: Nat) -> Real:
    return L0(j, w, k) if j < nB else Lm(v, w, j - nB, k)
def Nf(v: Nat, w: Nat, k: Nat, j: Nat) -> Real:
    return sum(LN(k, l, w) * LL(v, w, l, j) for l in range(ln(w)))
@table(nB,2,nB)
def N0(j: Nat, w: Nat, k: Nat) -> Real:
    return Nf(0, w, k, j)
@table(nV,2,nM,nB)
def Nm(v: Nat, w: Nat, j: Nat, k: Nat) -> Real:
    return Nf(v, w, k, nB + j)
@table(nQ,nEm,nE0,3,gn(tf(0,0)))
def JV(q: Nat, e: Nat, f: Nat, c: Nat, g: Nat) -> Real:
    return Jq(q, e, f, ga(tf(c, 0), g), zax(qd(q), nz(c)))
def MV(v: Nat, i: Nat, j: Nat) -> Real:
    return sum(gc(tf(c, 0), g) * (JV(vq(v, 0), ex(i, 0, 0), ex(j, 0, 0), c, g) * JV(vq(v, 1), ex(i, 1, 0), ex(j, 1, 0), c, g) * JV(vq(v, 2), ex(i, 2, 0), ex(j, 2, 0), c, g)) for c in range(3) for g in range(gn(tf(c, 0))))
def Qf(v: Nat, w: Nat, i: Nat, j: Nat) -> Real:
    return sum(LL(v, w, k, i) * (N0(j, w, k) if j < nB else Nm(v, w, j - nB, k)) for k in range(ln(w)))
@table(nB,nB,2)
def Q0(i: Nat, j: Nat, w: Nat) -> Real:
    return Qf(0, w, i, j)
def QQ(v: Nat, w: Nat, i: Nat, j: Nat) -> Real:
    return Q0(i, j, w) if i < nB and j < nB else Qf(v, w, i, j)
@table(nB,nB)
def V0(i: Nat, j: Nat) -> Real:
    return sum(MU(c, i, j) for c in range(3))
def VV(v: Nat, i: Nat, j: Nat) -> Real:
    return (V0(i, j) if j < nB else MV(v, j, i)) if i < nB else MV(v, i, j)
def VA(v: Nat, i: Nat, j: Nat) -> Real:
    return LL(v, 0, i, j) if i < nB else MA(v, i, j)
@table(nV,nK*(nK+1)//2)
def DW(v: Nat, t: Nat) -> Real:
    return MW(v, vd(v, pa(t)), vd(v, pb(t))) if pa(t) < vk(v) and pb(t) < vk(v) else 0
@table(nV,nK,nK)
def DE(v: Nat, j: Nat, i: Nat) -> Real:
    return ((DW(v, tri(i, j)) - sum(DE(v, k, i) * DE(v, k, j) / DE(v, k, k) for k in range(j))) if j <= i else -sum(0 if k < i else (1 if k == i else DE(v, k, i)) * DE(v, k, j) / DE(v, k, k) for k in range(j))) if i < vk(v) and j < vk(v) and (bl(vd(v, i), 1) + bl(vd(v, j), 1)) % 2 == 0 else 0
@table(nV,nK,nK)
def DT(v: Nat, j: Nat, i: Nat) -> Real:
    return (1 if i == j else DE(v, j, i)) * 0.99999 / sqrt(DE(v, j, j)) if i <= j and j < vk(v) else 0
@table(nV,nK,nK)
def DG(v: Nat, j: Nat, k: Nat) -> Real:
    return sum(DW(v, tri(k, l)) * DT(v, j, l) for l in range(vk(v))) if j < vk(v) and k < vk(v) else 0
@table(nV,nT,nK)
def DA(v: Nat, j: Nat, k: Nat) -> Real:
    return sum(DT(v, k, l) * VA(v, vd(v, l), j) for l in range(vk(v))) if k < vk(v) else 0
def FMr(v: Nat, j: Nat, k: Nat) -> Real:
    return ME(v, wd(v, k), j) if k < wk(v) else 0
@table(nT,nK2)
def FMx(j: Nat, k: Nat) -> Real:
    return FMr(vFar, j, k)
@table(nV,nT,nM)
def FMy(v: Nat, j: Nat, k: Nat) -> Real:
    return FMr(v, j, k)
def FM(v: Nat, j: Nat, k: Nat) -> Real:
    return FMx(j, k) if v == vFar else FMy(v, j, k)
def FW(v: Nat, j: Nat, k: Nat) -> Real:
    return FM(v, wd(v, k), j) + tmax(vt(v)) / vp(v, 2) * VA(v, wd(v, j), wd(v, k)) if j < wk(v) and k < wk(v) else 0
@table(nK2,nK2)
def FEx(j: Nat, i: Nat) -> Real:
    return ((FW(vFar, i, j) - sum(FEx(k, i) * FEx(k, j) / FEx(k, k) for k in range(j))) if j <= i else -sum(0 if k < i else (1 if k == i else FEx(k, i)) * FEx(k, j) / FEx(k, k) for k in range(j))) if i < wk(vFar) and j < wk(vFar) and (bl(wd(vFar, i), 1) + bl(wd(vFar, j), 1)) % 2 == 0 else 0
@table(nV,nM,nM)
def FEy(v: Nat, j: Nat, i: Nat) -> Real:
    return ((FW(v, i, j) - sum(FEy(v, k, i) * FEy(v, k, j) / FEy(v, k, k) for k in range(j))) if j <= i else -sum(0 if k < i else (1 if k == i else FEy(v, k, i)) * FEy(v, k, j) / FEy(v, k, k) for k in range(j))) if i < wk(v) and j < wk(v) and (bl(wd(v, i), 1) + bl(wd(v, j), 1)) % 2 == 0 else 0
def FE(v: Nat, j: Nat, i: Nat) -> Real:
    return FEx(j, i) if v == vFar else FEy(v, j, i)
def FTTr(v: Nat, j: Nat, i: Nat) -> Real:
    return (1 if i == j else FE(v, j, i)) * 0.99999 / sqrt(FE(v, j, j)) if i <= j and j < wk(v) else 0
@table(nK2,nK2)
def FTTx(j: Nat, i: Nat) -> Real:
    return FTTr(vFar, j, i)
@table(nV,nM,nM)
def FTTy(v: Nat, j: Nat, i: Nat) -> Real:
    return FTTr(v, j, i)
def FTT(v: Nat, j: Nat, i: Nat) -> Real:
    return FTTx(j, i) if v == vFar else FTTy(v, j, i)
def FGr(v: Nat, j: Nat, k: Nat) -> Real:
    return sum(FW(v, k, l) * FTT(v, j, l) for l in range(wk(v))) if j < wk(v) and k < wk(v) else 0
@table(nK2,nK2)
def FGx(j: Nat, k: Nat) -> Real:
    return FGr(vFar, j, k)
@table(nV,nM,nM)
def FGy(v: Nat, j: Nat, k: Nat) -> Real:
    return FGr(v, j, k)
def FG(v: Nat, j: Nat, k: Nat) -> Real:
    return FGx(j, k) if v == vFar else FGy(v, j, k)
def FAr(v: Nat, j: Nat, k: Nat) -> Real:
    return sum(FTT(v, k, l) * FM(v, j, l) for l in range(wk(v))) if k < wk(v) else 0
@table(nT,nK2)
def FAx(j: Nat, k: Nat) -> Real:
    return FAr(vFar, j, k)
@table(nV,nT,nM)
def FAy(v: Nat, j: Nat, k: Nat) -> Real:
    return FAr(v, j, k)
def FA(v: Nat, j: Nat, k: Nat) -> Real:
    return FAx(j, k) if v == vFar else FAy(v, j, k)
@table(nV,nT,nZ)
def ZA(v: Nat, j: Nat, k: Nat) -> Real:
    return sum(vz(v, k, l) * VA(v, l, j) for l in range(nT))
def VH(v: Nat, i: Nat, j: Nat) -> Real:
    return vp(v, 0) * QQ(v, 0, i, j) + QQ(v, 1, i, j) + (0 if i < j else (1.0 if i == j else 2.0) * ((1 - 4 * ep) * VA(v, i, j) - (1 + vp(v, 0)) * VV(v, i, j) - (1 + vp(v, 1)) * MU(v, i, j) - (1 + vp(v, 2)) * (ME(v, i, j) - sum(FA(v, i, k) * FA(v, j, k) for k in range(wk(v)))) + vp(v, 1) * sum(DA(v, i, k) * DA(v, j, k) for k in range(vk(v))) + sum(ZA(v, i, k) * ZA(v, j, k) for k in range(nZ))))
def vbud(v: Nat) -> Real:
    return 1 - 4 * ep - thX - (1 + 1 / vp(v, 1)) * trho(vt(v)) * (bth(1) + btr(1)) - (1 + 1 / vp(v, 0)) * (bth(0) + btr(0)) - (1 + 1 / vp(v, 2)) * tmax(vt(v))
assert all(v < 3 or (3 <= vt(v) and all(0 < vp(v, k) for k in range(3)) and vk(v) <= 400 and all(vd(v, k) < nT for k in range(vk(v))) and 0 <= vbud(v)) for v in range(nV))
assert all(v < 3 or psd(vk(v), lambda i, j: (1.0 if i == j else 0.0) - sum(DT(v, i, k) * DG(v, j, k) for k in range(vk(v)))) for v in range(nV))
assert all(v < 3 or (all(wd(v, k) < nT for k in range(wk(v))) and psd(wk(v), lambda i, j: (1.0 if i == j else 0.0) - sum(FTT(v, i, k) * FG(v, j, k) for k in range(wk(v))))) for v in range(nV))
assert all(v < 3 or psd(nT, lambda i, j: VH(v, i, j)) for v in range(nV))
@table(nV)
def vE(v: Nat) -> Real:
    return -2 * sum(MAA(v, 3, 0, i, j) * sum(vz(v, k, i) * vz(v, k, j) for k in range(nZ)) for i in range(nT) for j in range(nT))
#SEC cell
def cv(i: Nat, j: Nat, k: Nat) -> Nat: ...
def cty(i: Nat) -> Nat: ...
def cy(i: Nat, j: Nat) -> Real: ...
def smu(j: Nat, a: Real, b: Real) -> Real:
    return 1 / (1 / a + 1 / b - 1 / ga(fK, j))
def sker(j: Nat, a: Real, b: Real) -> Real:
    return sqrt(smu(j, a, b) * ga(fK, j) / (a * b)) ** 3 / gc(fK, j)
def crs(f: Nat, h: Nat, s: Real) -> Real:
    return sum(gc(f, g) * gc(h, k) * sker(gj(f, g), ga(f, g), ga(h, k)) * exp(-(smu(gj(f, g), ga(f, g), ga(h, k)) * s)) if gj(f, g) == gj(h, k) else 0 for g in range(gn(f)) for k in range(gn(h)))
@table(nTy)
def tbase(t: Nat) -> Real:
    return c2 - 6 * gv(fK, 0) - 66 * w0 + (28 / 3.033 + 7 / 5.532 + 4 / 2.499) + 12 * (sum(tk(c) for c in range(3)) + tk(t) - dl - lam) - (sum(crs(tf(c, 4), tf(e, 4), (nz(e) - nz(c)) ** 2) for c in range(3) for e in range(3)) + crs(tf(t, 4), tf(t, 4), 0)) / 2
def vr2(v: Nat, c: Nat) -> Real:
    return sum((vx(v, d) - zax(d, nz(c))) ** 2 for d in range(3))
def cval(i: Nat, v: Nat) -> Real:
    return tbase(cty(i)) + vE(v) + sum(nch(c) * (3 * cy(i, c) - vr2(v, c) * cy(i, c) ** 3) / 2 - crs(tf(c, 4), tf(cty(i), 4), vr2(v, c) - tvar(cty(i))) for c in range(3))
assert all(t < 4 or all(gn(tf(t, k)) == gn(tf(t, 5 + k)) + k and all(0 <= gc(tf(t, k), g) for g in range(gn(tf(t, k)))) and all(gs(tf(t, k), g) == gs(tf(t, 5 + k), g) and gc(tf(t, 5 + k), g) * exp(ga(tf(t, 5 + k), g) * tvar(t)) <= gc(tf(t, k), g) for g in range(gn(tf(t, 5 + k)))) for k in range(2)) for t in range(nTy))
assert rootP < nN and ntg(rootP) == 3 and 0 <= nh(rootP, 0) and all(nl(rootP, d) + rFar <= zax(d, zO) and (d == 0 or zax(d, zO) + rFar <= nh(rootP, d)) for d in range(3))
assert all(nk(i) < 3 or ntg(i) != 3 or rFar ** 2 <= nmd(i, zO) or (4 <= cty(i) and ((nh(i, 0) - nl(i, 0)) ** 2 + (nh(i, 2) - nl(i, 2)) ** 2) / 4 <= tvar(cty(i)) and all(0 <= cy(i, c) for c in range(3)) and all(3 <= cv(i, a, b) and cv(i, a, b) < nV and vt(cv(i, a, b)) == cty(i) and vx(cv(i, a, b), 0) == (nl(i, 0) if a == 0 else nh(i, 0)) and vx(cv(i, a, b), 1) == 0 and vx(cv(i, a, b), 2) == (nl(i, 2) if b == 0 else nh(i, 2)) and lowB <= cval(i, cv(i, a, b)) for a in range(2) for b in range(2))) for i in range(nN))
def fkap(i: Nat) -> Real: ...
assert all(crs(tf(c, 4), tf(3, 4), sv(2, i)) <= nch(c) * rlo(2, i) + fkap(c) for c in range(3) for i in range(2 * nG + 1))
assert all(t < 3 or 0 < tcap(t) for t in range(nTy))
assert all((k == 1 and gc(tf(3, 6), 0) <= tcap(3) * glo(tf(3, k), 10, i)) or gv(tf(3, 5 + k), 0 if i == 10 * nG else max(rFar - sqrt(sv(10, i + 1)), 0) ** 2) <= glo(tf(3, k), 10, i) for k in range(2) for i in range(10 * nG + 1))
assert 3 <= vFar and vFar < nV and vt(vFar) == 3 and all(vx(vFar, d) == zax(d, zO) for d in range(3)) and lowB <= show(tbase(3) + vE(vFar) - sum(fkap(c) for c in range(3)))
```

The certificate's arrays, by value or by size: blk: 82 × 82; bix: 82 × 82; bsz = [736, 432, 432, 224]; bp: 4 × 736; bq: 4 × 736; zr = [[297, 154, 174, 79], [332, 174, 188, 83], [27, 17, 8, 2]]; yb: 41; xj: 60; cC: 82 × 82; zF: 3 × 4 × 736 × 332; zD: 3 × 4 × 736; zM: 82 × 82; yY: 41 × 82 × 82; xA: 41 × 60; xR: 61 × 3; uD: 12 × 12 × 82 × 82; psy: 82 × 82; yB: 82 × 82; tri: 400 × 400; pa: 80200; pb: 80200; bs: 406; bl: 406 × 3; sl: 74; sz: 74; sm: 74; sg: 2 × 2402; ud: 12 × 50; fxu: 50 × 3; fsu: 31; flu = [0, 0, 0, 0, 0, 1, 0, 0, 1, 0, 1, 2, 0, 1, 0, 0, 0, 0, 0, 0, 1, 0, 1, 0, 1, 0, 0, 0, 0, 0, 0]; hxu: 496 × 5; hsu: 468; htu: 468; hnu: 468; edu = [31, 468]; fxc: 82 × 3; fsc = [0, 1, 1, 2, 2, 2, 3, 3, 3, 4, 4, 4, 5, 5, 5, 6, 7, 7, 8, 8, 8, 9, 9, 10, 10, 10, 11, 11, 12, 12]; flc = [0, 0, 1, 0, 1, 2, 0, 1, 2, 0, 1, 2, 0, 1, 2, 0, 0, 1, 0, 1, 2, 0, 1, 0, 1, 2, 0, 1, 0, 1]; hxc: 465 × 5; hsc: 329; htc: 329; hnc: 329; edc = [30, 329]; tf: 8 × 8; tk = [0.012, 0.012, 0.004, 0.0, 0.008, 0.008, 0.008, 0.008]; tvar = [0.0, 0.0, 0.0, 0.0, 0.32000000000010004, 0.08000000000010002, 0.020000000000100004, 0.005000000000100001]; trho = [0.0, 0.0, 0.0, 0.12389025650592236, 0.9999973443927256, 1.0000009899999902, 0.9999991106884941, 0.9999973446806832]; tcap = [0.0, 0.0, 0.0, 2.0, 1.0, 1.0, 1.0, 1.0]; tmax = [0.0, 0.0, 0.0, 0.4171991870225114, 0.20598409809001714, 0.15255000819111847, 0.0826277759427851, 0.05136112671887069]; bE = [[51, 52, 53], [54, 0, 0]]; gn: 55; gc: 55 × 50; gs: 55 × 50; gj: 55 × 15; il: 13125 × 3; ih: 13125 × 3; nk: 13125; n1: 13125; n2: 13125; ntg: 13125; bo = [0, 4095]; bn = [4095, 1844]; broot = [10108, 12001]; bR: 2 × 325 × 325; bout = [50.0, 50.0, 50.0]; blg: 5939; xT: 82 × 82; xDl: 82 × 82; fkap = [0.007043705346535372, 0.00021043156697928873, 5.007590179138567e-05]; nTc: 3 × 325 × 325; cv: 13125 × 2 × 2; cty: 13125; cy: 13125 × 3; cx: 303; bth = [0.12, 0.03]; btr = [0.19196094676811573, 0.17169600441271415]; jm: 1296 × 266; ex: 356 × 3 × 3; eo: 399; ….

The calls to `show` printed:

```text
[-69.72726970167015278535618 +/- 4.69e-24]
[-16.09082845967305995460073 +/- 2.73e-24]
[-74.66083379757420597672000 +/- 3.96e-24]
```

## Proof

Comments that start with `-->` or `/->` are Lean's own output: what is new in the first goal and its hypotheses before the next tactic, apart from very long entries. In them, … is a subterm that hasn't changed since that goal or hypothesis was last shown.

```lean
set_option maxHeartbeats 800000
section
open MeasureTheory Finset Real Numerics
noncomputable section
section
variable {α : Type*} [MeasureSpace α] {f g : α → ℝ}
@[fun_prop] structure Bd (f : α → ℝ) : Prop where
  m : Measurable f
  b : ∃ C, ∀ x, |f x| ≤ C
@[fun_prop] structure Ok (f : α → ℝ) : Prop where
  bd : Bd f
  i : Integrable f
@[fun_prop] lemma Bd.const (c : ℝ) : Bd (fun _ : α => c) := ⟨measurable_const, |c|, fun _ => le_rfl⟩
@[fun_prop] lemma Bd.add (h : Bd f) (k : Bd g) : Bd (fun x => f x + g x) := …  -- left out, as it's much like another proof
@[fun_prop] lemma Bd.mul (h : Bd f) (k : Bd g) : Bd (fun x => f x * g x) := …  -- left out, as it's much like another proof
@[fun_prop] lemma Bd.neg (h : Bd f) : Bd (fun x => -f x) := by simpa using (Bd.const (-1)).mul h
@[fun_prop] lemma Bd.sub (h : Bd f) (k : Bd g) : Bd (fun x => f x - g x) := h.add k.neg
@[fun_prop] lemma Bd.sum {ι} (s : Finset ι) {f : ι → α → ℝ} (h : ∀ i, Bd (f i)) : Bd (fun x => ∑ i ∈ s, f i x) := …  -- left out, as it's much like another proof
lemma Bd.prod {ι} (s : Finset ι) {f : ι → α → ℝ} (h : ∀ i, Bd (f i)) : Bd (fun x => ∏ i ∈ s, f i x) := …  -- left out, as it's much like another proof
lemma Bd.cmp {β} [MeasureSpace β] (h : Bd f) {u : β → α} (hu : Measurable u) : Bd (fun x => f (u x)) :=
  ⟨h.m.comp hu, h.b.imp fun _ k _ => k _⟩
lemma Bd.ok (h : Bd f) (k : Ok g) : Ok (fun x => f x * g x) :=
  ⟨h.mul k.bd, k.i.bdd_mul h.m.aestronglyMeasurable (ae_of_all _ h.b.choose_spec)⟩
lemma Ok.mb (k : Ok g) (h : Bd f) : Ok (fun x => g x * f x) := by simpa [mul_comm] using h.ok k
lemma Ok.mul (h : Ok f) (k : Ok g) : Ok (fun x => f x * g x) := h.bd.ok k
lemma Ok.cm (h : Ok f) (c : ℝ) : Ok (fun x => c * f x) := (Bd.const c).ok h
lemma Ok.add (h : Ok f) (k : Ok g) : Ok (fun x => f x + g x) := ⟨h.bd.add k.bd, h.i.add k.i⟩
lemma Ok.sub (h : Ok f) (k : Ok g) : Ok (fun x => f x - g x) := ⟨h.bd.sub k.bd, h.i.sub k.i⟩
lemma Ok.zero : Ok (fun _ : α => (0:ℝ)) := ⟨Bd.const 0, integrable_zero _ _ _⟩
lemma Ok.sum {ι} (s : Finset ι) {f : ι → α → ℝ} (h : ∀ i, Ok (f i)) : Ok (fun x => ∑ i ∈ s, f i x) :=
  ⟨Bd.sum s fun i => (h i).bd, integrable_finset_sum _ fun i _ => (h i).i⟩
def ip (f g : α → ℝ) := ∫ x, f x * g x
def Vf (w f g : α → ℝ) := ∫ x, w x * (f x * g x)
def lc (n : ℕ) (c : ℕ → ℝ) (φ : ℕ → α → ℝ) (x : α) := ∑ i ∈ range n, c i * φ i x
lemma Ok.lc {φ : ℕ → α → ℝ} (h : ∀ i, Ok (φ i)) (n c) : Ok (lc n c φ) := Ok.sum _ fun i => (h i).cm _
lemma ip_comm (f g : α → ℝ) : ip f g = ip g f := by simp [ip, mul_comm]
lemma ip_pos (f : α → ℝ) : 0 ≤ ip f f := integral_nonneg fun _ => mul_self_nonneg _
lemma ip_sum {ι} (s : Finset ι) {φ : ι → α → ℝ} (h : ∀ i, Ok (φ i)) (k : Ok g) : ip (fun x => ∑ i ∈ s, φ i x) g = ∑ i ∈ s, ip (φ i) g := by
  simp only [ip, sum_mul]; /-> ⊢ ∫ (x : α), ∑ i ∈ s, φ i x * g x = ∑ i ∈ s, ∫ (x : α), φ i x * g x -/ exact integral_finset_sum _ fun i _ => ((h i).mul k).i
lemma ip_cm (c : ℝ) : ip (fun x => c * f x) g = c * ip f g := by simp [ip, mul_assoc, integral_const_mul]
lemma ip_lc {φ : ℕ → α → ℝ} (h : ∀ i, Ok (φ i)) (k : Ok g) (n c) : ip (lc n c φ) g = ∑ i ∈ range n, c i * ip (φ i) g := by
  unfold lc; rw [ip_sum _ (fun i => (h i).cm _) k]; /-> ⊢ ∑ i ∈ range n, ip (fun x => c i * φ i x) g = ∑ i ∈ range n, c i * ip (φ i) g -/ simp only [ip_cm]
lemma Vf_const (c : ℝ) (f g : α → ℝ) : Vf (fun _ => c) f g = c * ip f g := integral_const_mul _ _
lemma Vf_cm (c : ℝ) (w f g : α → ℝ) : Vf (fun x => c * w x) f g = c * Vf w f g := by simp [Vf, mul_assoc, integral_const_mul]
lemma Vf_add {v w} (hv : Bd v) (hw : Bd w) (h : Ok f) : Vf (fun x => v x + w x) f f = Vf v f f + Vf w f f := by
  simp only [Vf, add_mul]; /-> ⊢ ∫ (x : α), v x * (f x * f x) + w x * (f x * f x) = (∫ (x : α), v x * (f x * f x)) + ∫ (x : α), w x * (f x * f x) -/ exact integral_add (hv.ok (h.mul h)).i (hw.ok (h.mul h)).i
lemma Vf_sum {ι} (s : Finset ι) {w : ι → α → ℝ} (hw : ∀ i, Bd (w i)) (h : Ok f) (k : Ok g) : Vf (fun x => ∑ i ∈ s, w i x) f g = ∑ i ∈ s, Vf (w i) f g := by
  simp only [Vf, sum_mul]; /-> ⊢ ∫ (x : α), ∑ i ∈ s, w i x * (f x * g x) = ∑ i ∈ s, ∫ (x : α), w i x * (f x * g x) -/ exact integral_finset_sum _ fun i _ => ((hw i).ok (h.mul k)).i
lemma Vf_mono {v w} (hv : Bd v) (hw : Bd w) (h : Ok f) (l : ∀ x, v x ≤ w x) : Vf v f f ≤ Vf w f f :=
  integral_mono (hv.ok (h.mul h)).i (hw.ok (h.mul h)).i fun x => mul_le_mul_of_nonneg_right (l x) (mul_self_nonneg _)
lemma Vf_pos {w} (l : ∀ x, 0 ≤ w x) (f : α → ℝ) : 0 ≤ Vf w f f := integral_nonneg fun x => mul_nonneg (l x) (mul_self_nonneg _)
end
notation "Fn" => Space → ℝ
def D (d : Fin 3) (f : Fn) (x : Space) := fderiv ℝ f x (EuclideanSpace.single d 1)
structure Nice (f : Fn) : Prop where
  df : Differentiable ℝ f
  ok : Ok f
  d : ∀ d, Ok (D d f)
def ax (f : Fn) (c : ℝ) (g : Fn) : Fn := fun x => f x + c * g x
lemma D_ax {f g} (h : Nice f) (k : Nice g) (c d) : D d (ax f c g) = ax (D d f) c (D d g) := by
  ext x; unfold D ax; rw [((h.df x).hasFDerivAt.fun_add ((k.df x).hasFDerivAt.const_mul c)).fderiv]; /-> x : Space  ⊢ (fderiv ℝ f x + c • fderiv ℝ g x) (EuclideanSpace.single d 1) = (fun x => (fderiv ℝ f x) (EuclideanSpace.single d 1)) x + c * (fun x => (fderiv ℝ g x) (EuclideanSpace.single d 1)) x -/ simp
lemma Nice.ax {f g} (h : Nice f) (c) (k : Nice g) : Nice (ax f c g) :=
  ⟨h.df.add (k.df.const_mul c), h.ok.add (k.ok.cm c), fun d => by rw [D_ax h k]; /-> ⊢ Ok (_root_.ax (D d f) c (D d g)) -/ exact (h.d d).add ((k.d d).cm c)⟩
lemma Nice.zero : Nice (fun _ => 0) := ⟨by fun_prop, Ok.zero, fun d => by unfold D; /-> ⊢ Ok fun x => (fderiv ℝ (fun x => 0) x) (EuclideanSpace.single d 1) -/ simpa using Ok.zero⟩
lemma lc_succ (n c) (φ : ℕ → Fn) : lc (n+1) c φ = ax (lc n c φ) (c n) (φ n) := by ext x; /-> x : Space  ⊢ lc (n + 1) c φ x = ax (lc n c φ) (c n) (φ n) x -/ simp [lc, ax, sum_range_succ]
lemma Nice.lc {φ : ℕ → Fn} (h : ∀ i, Nice (φ i)) (n c) : Nice (lc n c φ) := by
  induction n with
  --> ⊢ Nice (_root_.lc 0 c φ)
  | zero => exact Nice.zero
  --> ih : Nice (_root_.lc n c φ)  ⊢ Nice (_root_.lc (n + 1) c φ)
  | succ n ih => rw [lc_succ]; /-> ⊢ Nice (_root_.ax (_root_.lc n c φ) (c n) (φ n)) -/ exact ih.ax _ (h n)
structure Form (B : Fn → Fn → ℝ) : Prop where
  s : ∀ f g, B f g = B g f
  l : ∀ {f g h} c, Nice f → Nice g → Nice h → B (ax f c g) h = B f h + c * B g h
def qf (n : ℕ) (m : ℕ → ℕ → ℝ) (x : ℕ → ℝ) := ∑ i ∈ range n, ∑ j ∈ range n, x i * m i j * x j
section
variable {B C : Fn → Fn → ℝ} {f g : Fn} {φ : ℕ → Fn}
lemma Form.lc (b : Form B) (h : ∀ i, Nice (φ i)) (k : Nice g) (n c) : B (lc n c φ) g = ∑ i ∈ range n, c i * B (φ i) g := by
  induction n with
  --> ⊢ B (_root_.lc 0 c φ) g = ∑ i ∈ range 0, c i * B (φ i) g
  | zero => have := b.l 1 Nice.zero Nice.zero k; unfold ax at this; unfold _root_.lc; /-> this : B (fun x => (fun x => 0) x + 1 * (fun x => 0) x) g = B (fun x => 0) g + 1 * B (fun x => 0) g  ⊢ B (fun x => ∑ i ∈ range 0, c i * φ i x) g = ∑ i ∈ range 0, c i * B (φ i) g -/ simpa using this
  --> ih : B (_root_.lc n c φ) g = ∑ i ∈ range n, c i * B (φ i) g
  --> ⊢ B (_root_.lc (n + 1) c φ) g = ∑ i ∈ range (n + 1), c i * B (φ i) g
  | succ n ih => rw [lc_succ, b.l _ (Nice.lc h _ _) (h n) k, ih, sum_range_succ]
lemma Form.qf (b : Form B) (h : ∀ i, Nice (φ i)) (n c) : B (_root_.lc n c φ) (_root_.lc n c φ) = qf n (fun i j => B (φ i) (φ j)) c := by
  rw [b.lc h (Nice.lc h _ _)]; refine sum_congr rfl fun i _ => ?_
  --> i : ℕ;  x✝ : i ∈ range n
  --> ⊢ c i * B (φ i) (_root_.lc n c φ) = ∑ j ∈ range n, c i * (fun i j => B (φ i) (φ j)) i j * c j
  rw [b.s, b.lc h (h i), mul_sum]; refine sum_congr rfl fun j _ => ?_
  --> j : ℕ;  x✝ : j ∈ range n  ⊢ c i * (c j * B (φ j) (φ i)) = c i * (fun i j => B (φ i) (φ j)) i j * c j
  rw [b.s]; /-> ⊢ c i * (c j * B (φ i) (φ j)) = c i * (fun i j => B (φ i) (φ j)) i j * c j -/ ring
lemma Form.sq (b : Form B) (h : Nice f) (k : Nice g) (c) : B (ax f c g) (ax f c g) = B f f + 2*c*B f g + c^2*B g g := by
  rw [b.l _ h k (h.ax c k), b.s f, b.s g, b.l _ h k h, b.l _ h k k, b.s g f]; /-> ⊢ B f f + c * B f g + c * (B f g + c * B g g) = B f f + 2 * c * B f g + c ^ 2 * B g g -/ ring
lemma Form.add (b : Form B) (c : Form C) : Form (fun f g => B f g + C f g) :=
  ⟨fun f g => by rw [b.s, c.s], fun t h k l => by rw [b.l t h k l, c.l t h k l]; /-> ⊢ B f✝ h✝ + t * B g✝ h✝ + (C f✝ h✝ + t * C g✝ h✝) = B f✝ h✝ + C f✝ h✝ + t * (B g✝ h✝ + C g✝ h✝) -/ ring⟩
lemma Form.cm (b : Form B) (c : ℝ) : Form (fun f g => c * B f g) :=
  ⟨fun f g => by rw [b.s], fun t h k l => by rw [b.l t h k l]; /-> ⊢ c * (B f✝ h✝ + t * B g✝ h✝) = c * B f✝ h✝ + t * (c * B g✝ h✝) -/ ring⟩
lemma Form.proj (b : Form B) (p : ∀ f, 0 ≤ B f f) (h : ∀ i, Nice (φ i)) (n) : ∀ f, Nice f → ∃ c, ∀ i < n, B (_root_.lc n c φ) (φ i) = B f (φ i) := by
  induction n with
  --> ⊢ ∀ (f : Space → ℝ), Nice f → ∃ c, ∀ i < 0, B (_root_.lc 0 c φ) (φ i) = B f (φ i)
  | zero => simp
  | succ n ih =>
    --> ih : ∀ (f : Space → ℝ), Nice f → ∃ c, ∀ i < n, B (_root_.lc n c φ) (φ i) = B f (φ i)
    --> ⊢ ∀ (f : Space → ℝ), Nice f → ∃ c, ∀ i < n + 1, B (_root_.lc (n + 1) c φ) (φ i) = B f (φ i)
    intro f hf
    --> f : Space → ℝ;  hf : Nice f
    obtain ⟨c, hc⟩ := ih f hf
    --> c : ℕ → ℝ;  hc : ∀ i < n, B (_root_.lc n c φ) (φ i) = B f (φ i)
    obtain ⟨e, he⟩ := ih _ (h n)
    --> e : ℕ → ℝ;  he : ∀ i < n, B (_root_.lc n e φ) (φ i) = B (φ n) (φ i)
    have nc := Nice.lc h n c; have ne := Nice.lc h n e
    --> nc : Nice (_root_.lc n c φ);  ne : Nice (_root_.lc n e φ)
    have nr := hf.ax (-1) nc; have ns := (h n).ax (-1) ne
    --> nr : Nice (ax f (-1) (_root_.lc n c φ));  ns : Nice (ax (φ n) (-1) (_root_.lc n e φ))
    have r0 : ∀ i < n, B (ax f (-1) (_root_.lc n c φ)) (φ i) = 0 := fun i hi => by rw [b.l _ hf nc (h i), hc i hi]; /-> i : ℕ;  hi : i < n  ⊢ B f (φ i) + -1 * B f (φ i) = 0 -/ ring
    have s0 : ∀ i < n, B (ax (φ n) (-1) (_root_.lc n e φ)) (φ i) = 0 := fun i hi => by rw [b.l _ (h n) ne (h i), he i hi]; /-> i : ℕ;  hi : i < n  ⊢ B (φ n) (φ i) + -1 * B (φ n) (φ i) = 0 -/ ring
    have key : ∀ r, Nice r → (∀ i < n, B r (φ i) = 0) → B r (ax (φ n) (-1) (_root_.lc n e φ)) = B r (φ n) := fun r hr z => by
      --> r : Space → ℝ;  hr : Nice r;  z : ∀ i < n, B r (φ i) = 0
      --> ⊢ B r (ax (φ n) (-1) (_root_.lc n e φ)) = B r (φ n)
      rw [b.s, b.l _ (h n) ne hr, b.lc h hr, sum_eq_zero fun i hi => by rw [b.s, z i (mem_range.1 hi), mul_zero], b.s]; /-> ⊢ B r (φ n) + -1 * 0 = B r (φ n) -/ ring
    have rn := b.l (-1) hf nc (h n)
    --> rn : B (ax f (-1) (_root_.lc n c φ)) (φ n) = B f (φ n) + -1 * B (_root_.lc n c φ) (φ n)
    set r := ax f (-1) (_root_.lc n c φ)
    set s := ax (φ n) (-1) (_root_.lc n e φ) with hs
    obtain ⟨t, ht⟩ : ∃ t, t * B s s = B r s := by
      by_cases z : B s s = 0
      --> z : B s s = 0
      · have := discrim_le_zero (a := B s s) (b := 2*B r s) (c := B r r) fun t => by have := p (ax r t s); rw [b.sq nr ns] at this; /-> t : ℝ;  this : 0 ≤ B r r + 2 * t * B r s + t ^ 2 * B s s  ⊢ 0 ≤ B s s * (t * t) + 2 * B r s * t + B r r -/ linarith
        --> this : discrim (B s s) (2 * B r s) (B r r) ≤ 0
        rw [discrim, z] at this; /-> this : (2 * B r s) ^ 2 - 4 * 0 * B r r ≤ 0 -/ exact ⟨0, by nlinarith⟩
      --> z : ¬B s s = 0
      · exact ⟨_, div_mul_cancel₀ _ z⟩
    refine ⟨fun i => if i < n then c i - t * e i else t, fun i hi => ?_⟩
    --> i : ℕ;  hi : i < n + 1
    --> ⊢ B (_root_.lc (n + 1) (fun i => if i < n then c i - t * e i else t) φ) (φ i) = B f (φ i)
    have : _root_.lc (n+1) (fun i => if i < n then c i - t * e i else t) φ = ax (_root_.lc n c φ) t s := by
      ext x; simp only [hs, _root_.lc, ax, sum_range_succ]
      --> x : Space
      --> ⊢ ∑ x_1 ∈ range n, (if x_1 < n then c x_1 - t * e x_1 else t) * φ x_1 x + (if n < n then c n - t * e n else t) * φ n x = ∑ i ∈ range n, c i * φ i x + t * (φ n x + -1 * ∑ i ∈ range n, e i * φ i x)
      rw [sum_congr rfl fun i hi => by rw [if_pos (mem_range.1 hi)]]
      --> ⊢ ∑ i ∈ range n, (c i - t * e i) * φ i x + … = …
      simp [sub_mul, mul_assoc, ← mul_sum]; /-> ⊢ ∑ x_1 ∈ range n, c x_1 * φ x_1 x - t * ∑ i ∈ range n, e i * φ i x + t * φ n x = ∑ i ∈ range n, c i * φ i x + t * (φ n x + -∑ i ∈ range n, e i * φ i x) -/ ring
    rw [this, b.l _ nc ns (h i)]
    --> ⊢ B (_root_.lc n c φ) (φ i) + t * B s (φ i) = B f (φ i)
    rcases Nat.lt_succ_iff_lt_or_eq.1 hi with hi | rfl
    --> hi : i < n
    · simp [hc i hi, s0 i hi]
    --> ih : ∀ (f : Space → ℝ), Nice f → ∃ c, ∀ i_1 < i, B (_root_.lc i c φ) (φ i_1) = B f (φ i_1)
    --> hc : ∀ i_1 < i, B (_root_.lc i c φ) (φ i_1) = B f (φ i_1)
    --> he : ∀ i_1 < i, B (_root_.lc i e φ) (φ i_1) = B (φ i) (φ i_1);  nc : Nice (_root_.lc i c φ)
    --> ne : Nice (_root_.lc i e φ);  r0 : ∀ i_1 < i, B r (φ i_1) = 0
    --> rn : B r (φ i) = B f (φ i) + -1 * B (_root_.lc i c φ) (φ i);  s0 : ∀ i_1 < i, B s (φ i_1) = 0
    --> key : ∀ (r : Space → ℝ), Nice r → (∀ i_1 < i, B r (φ i_1) = 0) → B r s = B r (φ i)
    --> hs : s = ax (φ i) (-1) (_root_.lc i e φ);  hi : i < i + 1
    --> this : _root_.lc (i + 1) (fun i_1 => if i_1 < i then c i_1 - t * e i_1 else t) φ = ax (_root_.lc i c φ) t s
    --> ⊢ B (_root_.lc i c φ) (φ i) + t * B s (φ i) = B f (φ i)
    · rw [key s ns s0, key r nr r0] at ht; /-> ht : t * B s (φ i) = B r (φ i) -/ linarith
end
def Tf (w f g : Fn) := (1/2) * ∑ d, Vf w (D d f) (D d g)
def Aw (δ : ℝ) (w f g : Fn) := Tf w f g + δ * Vf w f g
def Kin (f : Fn) := Tf (fun _ => 1) f f
def Af (δ : ℝ) := Aw δ (fun _ => 1)
lemma Vf_ax {w f g h : Fn} (hw : Bd w) (c) (a : Ok f) (b : Ok g) (k : Ok h) : Vf w (ax f c g) h = Vf w f h + c * Vf w g h := by
  unfold Vf ax; rw [← integral_const_mul, ← integral_add (hw.ok (a.mul k)).i ((hw.ok (b.mul k)).cm c).i]; congr 1; ext x; /-> x : Space  ⊢ w x * ((f x + c * g x) * h x) = w x * (f x * h x) + c * (w x * (g x * h x)) -/ ring
lemma Vf_comm (w f g : Fn) : Vf w f g = Vf w g f := by simp [Vf, mul_comm]
lemma Bd.V {w : Fn} (h : Bd w) : Form (Vf w) := ⟨Vf_comm w, fun c a b k => Vf_ax h c a.ok b.ok k.ok⟩
lemma Bd.A {w : Fn} (h : Bd w) (δ) : Form (Aw δ w) := by
  refine Form.add (Form.cm ⟨fun f g => sum_congr rfl fun _ _ => Vf_comm .., fun c a b k => ?_⟩ _) (h.V.cm δ)
  --> c : ℝ;  a : Nice f✝;  b : Nice g✝;  k : Nice h✝
  --> ⊢ ∑ x, Vf w (D x (ax f✝ c g✝)) (D x h✝) = ∑ x, Vf w (D x f✝) (D x h✝) + c * ∑ x, Vf w (D x g✝) (D x h✝)
  simp only [D_ax a b, Vf_ax h c (a.d _) (b.d _) (k.d _), sum_add_distrib, mul_sum]
lemma formA (δ) : Form (Af δ) := (Bd.const 1).A δ
lemma Tf_pos {w : Fn} (l : ∀ x, 0 ≤ w x) (f) : 0 ≤ Tf w f f := mul_nonneg (by norm_num) (sum_nonneg fun _ _ => Vf_pos l _)
lemma Aw_pos {w : Fn} {δ} (h : 0 ≤ δ) (l : ∀ x, 0 ≤ w x) (f) : 0 ≤ Aw δ w f f := add_nonneg (Tf_pos l f) (mul_nonneg h (Vf_pos l _))
lemma Af_pos {δ} (h : 0 ≤ δ) (f) : 0 ≤ Af δ f f := Aw_pos h (by simp) f
lemma Af_eq (δ f) : Af δ f f = Kin f + δ * ip f f := by simp [Af, Aw, Kin, Vf_const]
lemma Aw_mono {v w f δ} (hv : Bd v) (hw : Bd w) (h : Nice f) (hd : 0 ≤ δ) (l : ∀ x, v x ≤ w x) : Aw δ v f f ≤ Aw δ w f f := by
  unfold Aw Tf; gcongr with d; /-> d : Fin 3;  a✝ : d ∈ univ  ⊢ Vf v (D d f) (D d f) ≤ Vf w (D d f) (D d f) -/ exacts [Vf_mono hv hw (h.d d) l, Vf_mono hv hw h.ok l]
lemma Aw_cm (δ c w f g) : Aw δ (fun x => c * w x) f g = c * Aw δ w f g := by simp only [Aw, Tf, Vf_cm, ← mul_sum]; /-> ⊢ 1 / 2 * (c * ∑ i, Vf w (D i f) (D i g)) + δ * (c * Vf w f g) = c * (1 / 2 * ∑ i, Vf w (D i f) (D i g) + δ * Vf w f g) -/ ring
lemma Aw_sum {ι f g} (δ) (s : Finset ι) {w : ι → Fn} (hw : ∀ i, Bd (w i)) (h : Nice f) (k : Nice g) : Aw δ (fun x => ∑ i ∈ s, w i x) f g = ∑ i ∈ s, Aw δ (w i) f g := by
  simp only [Aw, Tf, Vf_sum s hw (h.d _) (k.d _), Vf_sum s hw h.ok k.ok, sum_add_distrib, ← mul_sum]; /-> ⊢ 1 / 2 * ∑ x, ∑ i ∈ s, Vf (w i) (D x f) (D x g) + δ * ∑ i ∈ s, Vf (w i) f g = 1 / 2 * ∑ i ∈ s, ∑ d, Vf (w i) (D d f) (D d g) + δ * ∑ i ∈ s, Vf (w i) f g -/ rw [sum_comm]
lemma ibp {f g : Fn} (d) (a : Differentiable ℝ f) (b : Bd f) (c : Bd (D d f)) (k : Nice g) : ip f (D d g) = - ip (D d f) g :=
  integral_mul_fderiv_eq_neg_fderiv_mul_of_integrable (c.ok k.ok).i (b.ok (k.d d)).i (b.ok k.ok).i (fun x _ => a x) (fun x _ => k.df x)
lemma D_mul {f g : Fn} (a : Differentiable ℝ f) (b : Differentiable ℝ g) (d) : D d (fun x => f x * g x) = fun x => f x * D d g x + g x * D d f x := by
  ext x; unfold D; rw [fderiv_fun_mul (a x) (b x)]; simp
def r2 (p x : Space) := ∑ d, (x d - p d)^2
lemma r2_pos (p x) : 0 ≤ r2 p x := by unfold r2; positivity
lemma r2_eq (p x) : r2 p x = ‖x - p‖^2 := by simp [r2, EuclideanSpace.norm_sq_eq]
lemma r2_comm (p x) : r2 p x = r2 x p := by simp [r2_eq, norm_sub_rev]
lemma r2_le (p x : Space) (d) : (x d - p d)^2 ≤ r2 p x := single_le_sum (f := fun d => (x d - p d)^2) (fun _ _ => sq_nonneg _) (mem_univ d)
@[fun_prop] lemma r2_cont {α} [TopologicalSpace α] {f g : α → Space} (h : Continuous f) (k : Continuous g) : Continuous (fun x => r2 (f x) (g x)) := by unfold r2; /-> ⊢ Continuous fun x => ∑ d, ((g x).ofLp d - (f x).ofLp d) ^ 2 -/ fun_prop
@[fun_prop] lemma r2_meas (p) : Measurable (r2 p) := by unfold r2; /-> ⊢ Measurable fun x => ∑ d, (x.ofLp d - p.ofLp d) ^ 2 -/ fun_prop
lemma crd (d : Fin 3) (x : Space) : HasFDerivAt (fun x : Space => x d) (EuclideanSpace.proj d : Space →L[ℝ] ℝ) x := (EuclideanSpace.proj d : Space →L[ℝ] ℝ).hasFDerivAt
structure Dk (g : ℝ → ℝ) : Prop where
  m : Measurable g
  b : ∃ C, ∀ s, 0 ≤ s → (1+s) * |g s| ≤ C
lemma Dk.bd {g} (h : Dk g) (p) {u : Fn} (m : Measurable u) (l : ∀ x, |u x| ≤ 1 + r2 p x) : Bd (fun x => u x * g (r2 p x)) :=
  ⟨m.mul (h.m.comp (r2_meas p)), h.b.imp fun C k x => le_trans (by rw [abs_mul]; gcongr; exact l x) (k _ (r2_pos p x))⟩
lemma vfield {g g' : ℝ → ℝ} {w f ψ : Fn} (p) (hd : ∀ s, 0 ≤ s → HasDerivAt g (g' s) s) (a : Dk g) (a' : Dk g') (bw : Bd w) (bf : Bd f) (w0 : ∀ x, 0 ≤ w x)
    (e : ∀ x, g (r2 p x) = w x * f x) (h : Nice ψ) {v} (bv : Bd v) (l : ∀ x, v x ≤ 3*g (r2 p x) + 2*r2 p x*(g' (r2 p x) - g (r2 p x) * f x)) : Vf v ψ ψ ≤ Tf w ψ ψ := by
  have b0 : Bd fun x => g (r2 p x) := by simpa using a.bd p (u := fun _ => 1) (by fun_prop) (by simp [r2_pos])
  have b1 (d) : Bd fun x : Space => (x d - p d) * g (r2 p x) := a.bd p (by fun_prop) fun x => abs_le.2 (by have := r2_le p x d; /-> d : Fin 3;  x : Space;  this : (x.ofLp d - p.ofLp d) ^ 2 ≤ r2 p x  ⊢ -(1 + r2 p x) ≤ x.ofLp d - p.ofLp d ∧ x.ofLp d - p.ofLp d ≤ 1 + r2 p x -/ constructor <;> nlinarith)
  have b2 {g} (a : Dk g) (d) : Bd fun x : Space => (x d - p d)^2 * g (r2 p x) := a.bd p (by fun_prop) fun x => by have := r2_le p x d; rw [abs_sq]; /-> hd : ∀ (s : ℝ), 0 ≤ s → HasDerivAt g✝ (g' s) s;  a✝ : Dk g✝;  e : ∀ (x : Space), g✝ (r2 p x) = w x * f x;  l : ∀ (x : Space), v x ≤ 3 * g✝ (r2 p x) + 2 * r2 p x * (g' (r2 p x) - g✝ (r2 p x) * f x);  b0 : Bd fun x => g✝ (r2 p x);  b1 : ∀ (d : Fin 3), Bd fun x => (x.ofLp d - p.ofLp d) * g✝ (r2 p x);  d : Fin 3;  x : Space;  this : (x.ofLp d - p.ofLp d) ^ 2 ≤ r2 p x  ⊢ (x.ofLp d - p.ofLp d) ^ 2 ≤ 1 + r2 p x -/ linarith
  let u (d) : Fn := fun x => g (r2 p x) + 2 * ((x d - p d)^2 * g' (r2 p x))
  have bu (d) : Bd (u d) := b0.add ((Bd.const 2).mul (b2 a' d))
  let z (d) : Fn := fun x => u d x - 2 * ((x d - p d)^2 * g (r2 p x) * f x)
  have bz (d) : Bd (z d) := (bu d).sub ((Bd.const 2).mul ((b2 a d).mul bf))
  refine (Vf_mono bv (Bd.sum univ bz) h.ok fun x => (l x).trans (le_of_eq ?_)).trans ?_
  --> x : Space  ⊢ 3 * g (r2 p x) + 2 * r2 p x * (g' (r2 p x) - g (r2 p x) * f x) = ∑ i, z i x
  · simp only [z, u]; generalize g (r2 p x) = A; generalize g' (r2 p x) = B; simp only [r2, Fin.sum_univ_three]; /-> A B : ℝ  ⊢ 3 * A + 2 * ((x.ofLp 0 - p.ofLp 0) ^ 2 + (x.ofLp 1 - p.ofLp 1) ^ 2 + (x.ofLp 2 - p.ofLp 2) ^ 2) * (B - A * f x) = A + 2 * ((x.ofLp 0 - p.ofLp 0) ^ 2 * B) - 2 * ((x.ofLp 0 - p.ofLp 0) ^ 2 * A * f x) + (A + 2 * ((x.ofLp 1 - p.ofLp 1) ^ 2 * B) - 2 * ((x.ofLp 1 - p.ofLp 1) ^ 2 * A * f x)) + (A + 2 * ((x.ofLp 2 - p.ofLp 2) ^ 2 * B) - 2 * ((x.ofLp 2 - p.ofLp 2) ^ 2 * A * f x)) -/ ring
  --> ⊢ Vf (fun x => ∑ i, z i x) ψ ψ ≤ Tf w ψ ψ
  rw [Vf_sum _ bz h.ok h.ok, Tf, mul_sum]; refine sum_le_sum fun d _ => ?_
  --> d : Fin 3;  x✝ : d ∈ univ  ⊢ Vf (z d) ψ ψ ≤ 1 / 2 * Vf w (D d ψ) (D d ψ)
  have hF (x) := ((crd d x).sub_const (p d)).fun_mul ((hd _ (r2_pos p x)).comp_hasFDerivAt x (f := r2 p) (HasFDerivAt.fun_sum fun k _ => ((crd k x).sub_const (p k)).pow 2))
  --> hF : ∀ (x : Space), HasFDerivAt (fun i => (i.ofLp d - p.ofLp d) * (g ∘ r2 p) i) ((x.ofLp d - p.ofLp d) • g' (r2 p x) • ∑ i, (2 • (x.ofLp i - p.ofLp i) ^ (2 - 1)) • EuclideanSpace.proj i + (g ∘ r2 p) x • EuclideanSpace.proj d) x
  simp only [Function.comp] at hF
  --> hF : ∀ (x : Space), HasFDerivAt (fun i => (i.ofLp d - p.ofLp d) * g (r2 p i)) ((x.ofLp d - p.ofLp d) • g' (r2 p x) • ∑ x_1, (2 • (x.ofLp x_1 - p.ofLp x_1) ^ (2 - 1)) • EuclideanSpace.proj x_1 + g (r2 p x) • EuclideanSpace.proj d) x
  have dF : D d (fun x => (x d - p d) * g (r2 p x)) = u d := by
    ext x; rw [D, (hF x).fderiv]; simp [u]; /-> x : Space  ⊢ (x.ofLp d - p.ofLp d) * (g' (r2 p x) * (2 * (x.ofLp d - p.ofLp d))) + g (r2 p x) = g (r2 p x) + 2 * ((x.ofLp d - p.ofLp d) ^ 2 * g' (r2 p x)) -/ ring
  have n2 : Nice fun x => ψ x * ψ x := ⟨h.df.mul h.df, h.ok.mul h.ok, fun d => by rw [D_mul h.df h.df]; /-> x✝ : d✝ ∈ univ;  hF : ∀ (x : Space), HasFDerivAt (fun i => (i.ofLp d✝ - p.ofLp d✝) * g (r2 p i)) ((x.ofLp d✝ - p.ofLp d✝) • … + g (r2 p x) • EuclideanSpace.proj d✝) x;  dF : (D d✝ fun x => (x.ofLp d✝ - p.ofLp d✝) * g (r2 p x)) = u d✝  ⊢ Ok fun x => ψ x * D d ψ x + ψ x * D d ψ x -/ exact (h.ok.mul (h.d d)).add (h.ok.mul (h.d d))⟩
  have I := ibp d (fun x => (hF x).differentiableAt) (b1 d) (dF ▸ bu d) n2
  --> I : ip (fun i => (i.ofLp d - p.ofLp d) * g (r2 p i)) (D d fun x => ψ x * ψ x) = -ip (D d fun i => (i.ofLp d - p.ofLp d) * g (r2 p i)) fun x => ψ x * ψ x
  rw [dF] at I
  --> I : ip (fun i => (i.ofLp d - p.ofLp d) * g (r2 p i)) (D d fun x => ψ x * ψ x) = -ip (u d) fun x => ψ x * ψ x
  have o1 := (b1 d).ok (n2.d d); have o2 := (bu d).ok n2.ok; have o3 := (bw.ok ((h.d d).mul (h.d d))).cm (1/2)
  --> o1 : Ok fun x => (x.ofLp d - p.ofLp d) * g (r2 p x) * D d (fun x => ψ x * ψ x) x
  --> o2 : Ok fun x => u d x * (ψ x * ψ x);  o3 : Ok fun x => 1 / 2 * (w x * (D d ψ x * D d ψ x))
  have := integral_mono ((bz d).ok n2.ok).i ((o1.add o2).add o3).i fun x => by
    --> x : Space
    --> ⊢ z d x * (ψ x * ψ x) ≤ (x.ofLp d - p.ofLp d) * g (r2 p x) * D d (fun x => ψ x * ψ x) x + u d x * (ψ x * ψ x) + 1 / 2 * (w x * (D d ψ x * D d ψ x))
    simp only [D_mul h.df h.df, z, e]; /-> ⊢ (u d x - 2 * ((x.ofLp d - p.ofLp d) ^ 2 * (w x * f x) * f x)) * (ψ x * ψ x) ≤ (x.ofLp d - p.ofLp d) * (w x * f x) * (ψ x * D d ψ x + ψ x * D d ψ x) + u d x * (ψ x * ψ x) + 1 / 2 * (w x * (D d ψ x * D d ψ x)) -/ nlinarith [mul_nonneg (w0 x) (sq_nonneg (D d ψ x + 2*(x d - p d)*f x*ψ x))]
  --> this : ∫ (x : Space), z d x * (ψ x * ψ x) ≤ ∫ (x : Space), (x.ofLp d - p.ofLp d) * g (r2 p x) * D d (fun x => ψ x * ψ x) x + u d x * (ψ x * ψ x) + 1 / 2 * (w x * (D d ψ x * D d ψ x))
  rw [integral_add (o1.add o2).i o3.i, integral_add o1.i o2.i, integral_const_mul] at this
  --> this : ∫ (x : Space), z d x * (ψ x * ψ x) ≤ ((∫ (a : Space), (a.ofLp d - p.ofLp d) * g (r2 p a) * D d (fun x => ψ x * ψ x) a) + ∫ (a : Space), u d a * (ψ a * ψ a)) + 1 / 2 * ∫ (a : Space), w a * (D d ψ a * D d ψ a)
  unfold ip at I; unfold Vf; /-> I : ∫ (x : Space), … x * D d (fun x => ψ x * ψ x) x = -∫ (x : Space), u d x * (fun x => ψ x * ψ x) x  ⊢ ∫ (x : Space), z d x * (ψ x * ψ x) ≤ 1 / 2 * ∫ (x : Space), w x * (D d ψ x * D d ψ x) -/ linarith
lemma hardy0 {ψ} (h : Nice ψ) (p) {e : ℝ} (he : 0 < e) : Bd (fun x => (r2 p x + e)⁻¹) ∧ Vf (fun x => (r2 p x + e)⁻¹) ψ ψ ≤ 8 * Kin ψ := by
  have le (s) (hs : 0 ≤ s) : (s+e)⁻¹ ≤ e⁻¹ := by gcongr; /-> ⊢ e ≤ s + e -/ linarith
  have l1 (s) (hs : 0 ≤ s) : s * (s+e)⁻¹ ≤ 1 := by rw [mul_inv_le_iff₀ (by positivity)]; /-> ⊢ s ≤ 1 * (s + e) -/ linarith
  have b : Bd (fun x => (r2 p x + e)⁻¹) := ⟨by fun_prop, e⁻¹, fun x => by have := r2_pos p x; rw [abs_of_pos (by positivity)]; /-> x : Space;  this : 0 ≤ r2 p x  ⊢ (r2 p x + e)⁻¹ ≤ e⁻¹ -/ exact le _ this⟩
  refine ⟨b, ?_⟩
  --> ⊢ Vf (fun x => (r2 p x + e)⁻¹) ψ ψ ≤ 8 * Kin ψ
  have := vfield (g := fun s => 1/4*(s+e)⁻¹) (g' := fun s => -(1/4*(s+e)⁻¹^2)) (w := fun _ => 1) p
    (fun s hs => ((((hasDerivAt_id' s).add_const e).fun_inv (by positivity)).const_mul (1/4)).congr_deriv (by field_simp))
    ⟨by fun_prop, (1+e⁻¹)/4, fun s hs => by rw [abs_of_pos (by positivity)]; /-> s : ℝ;  hs : 0 ≤ s  ⊢ (1 + s) * (1 / 4 * (s + e)⁻¹) ≤ (1 + e⁻¹) / 4 -/ linarith [le s hs, l1 s hs]⟩
    ⟨by fun_prop, (e⁻¹+1)*e⁻¹/4, fun s hs => by rw [abs_neg, abs_of_pos (by positivity)]; /-> s : ℝ;  hs : 0 ≤ s  ⊢ (1 + s) * (1 / 4 * (s + e)⁻¹ ^ 2) ≤ (e⁻¹ + 1) * e⁻¹ / 4 -/ linarith [mul_le_mul (add_le_add (le s hs) (l1 s hs)) (le s hs) (by positivity) (by positivity)]⟩
    (Bd.const 1) ((Bd.const (1/4)).mul b) (by simp) (by simp) h ((Bd.const (1/8)).mul b) fun x => by
      --> x : Space
      --> ⊢ 1 / 8 * (r2 p x + e)⁻¹ ≤ 3 * (1 / 4 * (r2 p x + e)⁻¹) + 2 * r2 p x * (-(1 / 4 * (r2 p x + e)⁻¹ ^ 2) - 1 / 4 * (r2 p x + e)⁻¹ * (1 / 4 * (r2 p x + e)⁻¹))
      have := r2_pos p x; /-> this : 0 ≤ r2 p x -/ linarith [mul_le_mul_of_nonneg_right (l1 _ this) (show 0 ≤ (r2 p x + e)⁻¹ by positivity)]
  --> this : Vf (fun x => 1 / 8 * (r2 p x + e)⁻¹) ψ ψ ≤ Tf (fun x => 1) ψ ψ
  rw [Vf_cm] at this; unfold Kin; /-> this : 1 / 8 * Vf (fun x => (r2 p x + e)⁻¹) ψ ψ ≤ Tf (fun x => 1) ψ ψ  ⊢ Vf (fun x => (r2 p x + e)⁻¹) ψ ψ ≤ 8 * Tf (fun x => 1) ψ ψ -/ linarith
lemma r2_ae (p : Space) : ∀ᵐ x : Space, 0 < ‖x - p‖ := by
  filter_upwards [(Set.countable_singleton p).ae_notMem volume] with x hx; simpa [sub_eq_zero] using hx
lemma hardy {ψ} (h : Nice ψ) (p) : Integrable (fun x => (r2 p x)⁻¹ * (ψ x * ψ x)) ∧ Vf (fun x => (r2 p x)⁻¹) ψ ψ ≤ 8 * Kin ψ := by
  have m := h.ok.bd.m
  --> m : Measurable ψ
  have nn {e} (he : 0 ≤ e) : 0 ≤ᵐ[volume] fun x => (r2 p x + e)⁻¹ * (ψ x * ψ x) := ae_of_all _ fun x => mul_nonneg (by have := r2_pos p x; positivity) (mul_self_nonneg _)
  have n0 := nn le_rfl; simp only [add_zero] at n0
  --> n0 : 0 ≤ᵐ[volume] fun x => (r2 p x)⁻¹ * (ψ x * ψ x)
  have : ∫⁻ x, ENNReal.ofReal ((r2 p x)⁻¹ * (ψ x * ψ x)) ≤ ENNReal.ofReal (8 * Kin ψ) := by
    refine le_of_tendsto' (lintegral_tendsto_of_tendsto_of_monotone (f := fun n x => ENNReal.ofReal ((r2 p x + 1/(n+1))⁻¹ * (ψ x * ψ x))) (fun n => by fun_prop) (ae_of_all _ fun x a b hab => ?_) ?_) fun n => ?_
    --> x : Space;  a b : ℕ;  hab : a ≤ b
    --> ⊢ (fun n => ENNReal.ofReal ((r2 p x + 1 / (↑n + 1))⁻¹ * (ψ x * ψ x))) a ≤ (fun n => ENNReal.ofReal ((r2 p x + 1 / (↑n + 1))⁻¹ * (ψ x * ψ x))) b
    · have := r2_pos p x; have := mul_self_nonneg (ψ x); dsimp only; /-> this✝ : 0 ≤ r2 p x;  this : 0 ≤ ψ x * ψ x  ⊢ ENNReal.ofReal ((r2 p x + 1 / (↑a + 1))⁻¹ * (ψ x * ψ x)) ≤ ENNReal.ofReal ((r2 p x + 1 / (↑b + 1))⁻¹ * (ψ x * ψ x)) -/ gcongr
    --> ⊢ ∀ᵐ (x : Space), Filter.Tendsto (fun n => ENNReal.ofReal ((r2 p x + 1 / (↑n + 1))⁻¹ * (ψ x * ψ x))) Filter.atTop (nhds (ENNReal.ofReal ((r2 p x)⁻¹ * (ψ x * ψ x))))
    · filter_upwards [r2_ae p] with x hx
      --> x : Space;  hx : 0 < ‖x - p‖
      refine ENNReal.tendsto_ofReal (Filter.Tendsto.mul_const _ (Filter.Tendsto.inv₀ ?_ (by rw [r2_eq]; /-> ⊢ ‖x - p‖ ^ 2 ≠ 0 -/ positivity)))
      --> ⊢ Filter.Tendsto (fun n => r2 p x + 1 / (↑n + 1)) Filter.atTop (nhds (r2 p x))
      simpa using (tendsto_one_div_add_atTop_nhds_zero_nat (𝕜 := ℝ)).const_add (r2 p x)
    --> n : ℕ
    --> ⊢ ∫⁻ (x : Space), ENNReal.ofReal ((r2 p x + 1 / (↑n + 1))⁻¹ * (ψ x * ψ x)) ≤ ENNReal.ofReal (8 * Kin ψ)
    · obtain ⟨b, l⟩ := hardy0 h p (e := 1/(n+1)) (by positivity)
      --> b : Bd fun x => (r2 p x + 1 / (↑n + 1))⁻¹
      --> l : Vf (fun x => (r2 p x + 1 / (↑n + 1))⁻¹) ψ ψ ≤ 8 * Kin ψ
      rw [← ofReal_integral_eq_lintegral_ofReal (b.ok (h.ok.mul h.ok)).i (nn (by positivity))]; /-> ⊢ ENNReal.ofReal (∫ (x : Space), (r2 p x + 1 / (↑n + 1))⁻¹ * (ψ x * ψ x)) ≤ ENNReal.ofReal (8 * Kin ψ) -/ exact ENNReal.ofReal_le_ofReal l
  have i : Integrable (fun x => (r2 p x)⁻¹ * (ψ x * ψ x)) := ⟨Measurable.aestronglyMeasurable (by fun_prop), (hasFiniteIntegral_iff_ofReal n0).2 (this.trans_lt ENNReal.ofReal_lt_top)⟩
  rw [← ofReal_integral_eq_lintegral_ofReal i n0, ENNReal.ofReal_le_ofReal_iff (mul_nonneg (by norm_num) (show 0 ≤ Kin ψ from Tf_pos (by simp) _))] at this
  --> this : ∫ (x : Space), (r2 p x)⁻¹ * (ψ x * ψ x) ≤ 8 * Kin ψ
  exact ⟨i, this⟩
def Cl (p x : Space) := 1 / ‖x - p‖
lemma Cl_int {ψ} (h : Nice ψ) (p) : Integrable fun x => Cl p x * (ψ x * ψ x) := by
  have m := h.ok.bd.m
  --> m : Measurable ψ
  refine ((hardy h p).1.add (h.ok.mul h.ok).i).mono' (Measurable.aestronglyMeasurable (by unfold Cl; fun_prop)) (ae_of_all _ fun x => ?_)
  --> x : Space  ⊢ ‖Cl p x * (ψ x * ψ x)‖ ≤ ((fun x => (r2 p x)⁻¹ * (ψ x * ψ x)) + fun x => ψ x * ψ x) x
  rw [Real.norm_of_nonneg (mul_nonneg (by unfold Cl; positivity) (mul_self_nonneg _))]
  --> ⊢ Cl p x * (ψ x * ψ x) ≤ ((fun x => (r2 p x)⁻¹ * (ψ x * ψ x)) + fun x => ψ x * ψ x) x
  simp only [Pi.add_apply, r2_eq, Cl, one_div, ← inv_pow]; /-> ⊢ ‖x - p‖⁻¹ * (ψ x * ψ x) ≤ ‖x - p‖⁻¹ ^ 2 * (ψ x * ψ x) + ψ x * ψ x -/ nlinarith [sq_nonneg ((‖x-p‖⁻¹ - 1/2) * ψ x), mul_self_nonneg (ψ x)]
lemma Cl_le {ψ v : Fn} {Z ε : ℝ} (h : Nice ψ) (p) (b : Bd v) (he : 0 ≤ ε) (l : ∀ x, 0 < ‖x-p‖ → Z / ‖x-p‖ - ε / (8*‖x-p‖^2) ≤ v x) : Z * Vf (Cl p) ψ ψ ≤ Vf v ψ ψ + ε * Kin ψ := by
  obtain ⟨i, k⟩ := hardy h p
  --> i : Integrable (fun x => (r2 p x)⁻¹ * (ψ x * ψ x)) volume
  --> k : Vf (fun x => (r2 p x)⁻¹) ψ ψ ≤ 8 * Kin ψ
  have j := (b.ok (h.ok.mul h.ok)).i
  --> j : Integrable (fun x => v x * (ψ x * ψ x)) volume
  have := integral_mono_ae ((Cl_int h p).const_mul Z) (j.add (i.const_mul (ε/8))) (by
    --> ⊢ (fun x => Z * (Cl p x * (ψ x * ψ x))) ≤ᵐ[volume] (fun x => v x * (ψ x * ψ x)) + fun x => ε / 8 * ((r2 p x)⁻¹ * (ψ x * ψ x))
    filter_upwards [r2_ae p] with x hx
    --> x : Space;  hx : 0 < ‖x - p‖
    --> ⊢ Z * (Cl p x * (ψ x * ψ x)) ≤ ((fun x => v x * (ψ x * ψ x)) + fun x => ε / 8 * ((r2 p x)⁻¹ * (ψ x * ψ x))) x
    have := mul_le_mul_of_nonneg_right (l x hx) (mul_self_nonneg (ψ x))
    --> this : (Z / ‖x - p‖ - ε / (8 * ‖x - p‖ ^ 2)) * (ψ x * ψ x) ≤ v x * (ψ x * ψ x)
    simp only [Pi.add_apply, r2_eq, Cl]; /-> ⊢ Z * (1 / ‖x - p‖ * (ψ x * ψ x)) ≤ v x * (ψ x * ψ x) + ε / 8 * ((‖x - p‖ ^ 2)⁻¹ * (ψ x * ψ x)) -/ linear_combination this)
  --> this : ∫ (x : Space), Z * (Cl p x * (ψ x * ψ x)) ≤ ∫ (x : Space), ((fun x => v x * (ψ x * ψ x)) + fun x => ε / 8 * ((r2 p x)⁻¹ * (ψ x * ψ x))) x
  rw [integral_add' j (i.const_mul _), integral_const_mul, integral_const_mul] at this
  --> this : Z * ∫ (a : Space), Cl p a * (ψ a * ψ a) ≤ (∫ (a : Space), v a * (ψ a * ψ a)) + ε / 8 * ∫ (a : Space), (r2 p a)⁻¹ * (ψ a * ψ a)
  unfold Vf at *; /-> k : ∫ (x : Space), (fun x => (r2 p x)⁻¹) x * (ψ x * ψ x) ≤ 8 * Kin ψ  ⊢ Z * ∫ (x : Space), Cl p x * (ψ x * ψ x) ≤ (∫ (x : Space), v x * (ψ x * ψ x)) + ε * Kin ψ -/ nlinarith
lemma Ok.cs {E} [NormedAddCommGroup E] [MeasureSpace E] [BorelSpace E] [IsFiniteMeasureOnCompacts (volume : Measure E)] {f : E → ℝ} (c : Continuous f) (s : HasCompactSupport f) : Ok f :=
  ⟨⟨c.measurable, c.bounded_above_of_compact_support s⟩, c.integrable_of_hasCompactSupport s⟩
lemma Nice.cs {f : Fn} (c : ContDiff ℝ 1 f) (s : HasCompactSupport f) : Nice f :=
  ⟨c.differentiable (by simp), Ok.cs c.continuous s, fun d => Ok.cs ((c.continuous_fderiv (by simp)).clm_apply continuous_const) (s.fderiv_apply ℝ _)⟩
end

end
section
open MeasureTheory Finset Real Numerics
noncomputable section
def g1 (a A : ℝ) (l : ℕ) (x : ℝ) := (x-A)^l * exp (-(a*(x-A)^2))
def e1 (a A x : ℝ) := exp (-(a*(x-A)^2))
lemma e1_bd {a} (h : 0 ≤ a) (A) : Bd (e1 a A) := ⟨by unfold e1; fun_prop, 1, fun x => by simp [e1]; /-> ⊢ 0 ≤ a * (x - A) ^ 2 -/ positivity⟩
lemma g1_ok {a} (h : 0 < a) (A l) : Ok (g1 a A l) := by
  refine ⟨⟨by unfold g1; fun_prop, exp (l^2/(4*a)), fun x => ?_⟩, ?_⟩
  --> x : ℝ  ⊢ |g1 a A l x| ≤ rexp (↑l ^ 2 / (4 * a))
  · rw [g1, abs_mul, abs_pow, abs_exp, ← sq_abs]
    --> ⊢ |x - A| ^ l * rexp (-(a * |x - A| ^ 2)) ≤ rexp (↑l ^ 2 / (4 * a))
    have p := abs_nonneg (x-A); generalize |x-A| = y at *
    --> y : ℝ;  p : 0 ≤ y  ⊢ y ^ l * rexp (-(a * y ^ 2)) ≤ rexp (↑l ^ 2 / (4 * a))
    calc _ ≤ exp y ^ l * exp (-(a*y^2)) := by gcongr; /-> ⊢ y ≤ rexp y -/ linarith [add_one_le_exp y]
      _ ≤ _ := by rw [← exp_nat_mul, ← exp_add, exp_le_exp, le_div_iff₀ (by positivity)]; /-> ⊢ (↑l * y + -(a * y ^ 2)) * (4 * a) ≤ ↑l ^ 2 -/ nlinarith [sq_nonneg (l - 2*a*y)]
  --> ⊢ Integrable (g1 a A l) volume
  · have := (integrable_rpow_mul_exp_neg_mul_sq h (s := l) (by linarith [l.cast_nonneg (α := ℝ)])).comp_sub_right A
    --> this : Integrable (fun t => (t - A) ^ ↑l * rexp (-a * (t - A) ^ 2)) volume
    unfold g1; /-> ⊢ Integrable (fun x => (x - A) ^ l * rexp (-(a * (x - A) ^ 2))) volume -/ simpa using this
lemma g1_d (a A l x) : HasDerivAt (g1 a A l) (l * g1 a A (l-1) x - 2*a*g1 a A (l+1) x) x := by
  have h := (hasDerivAt_id' x).sub_const A
  exact ((h.fun_pow l).fun_mul ((h.fun_pow 2).const_mul a).fun_neg.exp).congr_deriv (by simp [g1]; ring)
lemma mom_ss (n h) : mom (n+2) h = (n+1) * h * mom n h := by
  unfold mom; rw [mu]; simp; /-> ⊢ (↑n + 2 - 1) * mu n * h ^ (n / 2 + 1) = (↑n + 1) * h * (mu n * h ^ (n / 2)) -/ ring
lemma mom_odd (h) : ∀ n, n % 2 = 1 → mom n h = 0
  | 0 => by simp
  | 1 => by unfold mom; rw [mu]; /-> ⊢ 1 % 2 = 1 → (if 1 = 0 then 1 else if 1 = 1 then 0 else (↑1 - 1) * mu (1 - 2)) * h ^ (1 / 2) = 0 -/ simp
  | n+2 => fun k => by rw [mom_ss, mom_odd h n (by omega), mul_zero]
lemma g1_int {a} (h : 0 < a) (A) (l) : ∫ x, g1 a A l x = √(π * (1/a)) * mom l (1/a/2) := by
  have R (l : ℕ) : ∫ x, g1 a A (l+1) x = l / (2*a) * ∫ x, g1 a A (l-1) x := by
    have i := (g1_ok h A (l-1)).cm l; have j := (g1_ok h A (l+1)).cm (2*a)
    --> i : Ok fun x => ↑l * g1 a A (l - 1) x;  j : Ok fun x => 2 * a * g1 a A (l + 1) x
    have := integral_eq_zero_of_hasDerivAt_of_integrable (g1_d a A l) (i.sub j).i (g1_ok h A l).i
    --> this : ∫ (x : ℝ), ↑l * g1 a A (l - 1) x - 2 * a * g1 a A (l + 1) x = 0
    rw [integral_sub i.i j.i, integral_const_mul, integral_const_mul] at this; field_simp; /-> this : (↑l * ∫ (a_1 : ℝ), g1 a A (l - 1) a_1) - 2 * a * ∫ (a_1 : ℝ), g1 a A (l + 1) a_1 = 0  ⊢ (∫ (x : ℝ), g1 a A (l + 1) x) * 2 * a = ↑l * ∫ (x : ℝ), g1 a A (l - 1) x -/ linarith
  induction l using Nat.twoStepInduction with
  --> ⊢ ∫ (x : ℝ), g1 a A 0 x = √(π * (1 / a)) * mom 0 (1 / a / 2)
  | zero => unfold mom; rw [mu]; /-> ⊢ ∫ (x : ℝ), g1 a A 0 x = √(π * (1 / a)) * ((if 0 = 0 then 1 else if 0 = 1 then 0 else (↑0 - 1) * mu (0 - 2)) * (1 / a / 2) ^ (0 / 2)) -/ simpa [g1, div_eq_mul_inv] using (integral_sub_right_eq_self _ A).trans (integral_gaussian a)
  --> ⊢ ∫ (x : ℝ), g1 a A 1 x = √(π * (1 / a)) * mom 1 (1 / a / 2)
  | one => simp [R 0, mom_odd]
  --> n : ℕ;  i : ∫ (x : ℝ), g1 a A n x = √(π * (1 / a)) * mom n (1 / a / 2)
  --> a✝ : ∫ (x : ℝ), g1 a A (n + 1) x = √(π * (1 / a)) * mom (n + 1) (1 / a / 2)
  --> ⊢ ∫ (x : ℝ), g1 a A (n + 2) x = √(π * (1 / a)) * mom (n + 2) (1 / a / 2)
  | more n i _ => rw [R, mom_ss]; simp only [Nat.add_sub_cancel, i]; push_cast; /-> ⊢ (↑n + 1) / (2 * a) * (√(π * (1 / a)) * mom n (1 / a / 2)) = √(π * (1 / a)) * ((↑n + 1) * (1 / a / 2) * mom n (1 / a / 2)) -/ ring
lemma I1_eq {a b c : ℝ} (h : 0 < a+b+c) (A l B m C) : Vf (e1 c C) (g1 a A l) (g1 b B m) = I1 a A l b B m c C := by
  have ms (i j : ℕ) (u v : ℝ) : (if (i+j) % 2 = 1 then 0 else u * mom (i+j) v) = u * mom (i+j) v := by split_ifs with k <;> simp [mom_odd, k]
  simp only [I1, ms]
  --> ⊢ Vf (e1 c C) (g1 a A l) (g1 b B m) = rexp (-((a * b * (A - B) ^ 2 + c * (a * (A - C) ^ 2 + b * (B - C) ^ 2)) * (1 / (a + b + c)))) * √(π * (1 / (a + b + c))) * ∑ x ∈ range (l + 1), bino l x * ((b * (B - A) + c * (C - A)) * (1 / (a + b + c))) ^ (l - x) * ∑ x_1 ∈ range (m + 1), bino m x_1 * ((a * (A - B) + c * (C - B)) * (1 / (a + b + c))) ^ (m - x_1) * mom (x + x_1) (1 / (a + b + c) / 2)
  set PA := (b * (B - A) + c * (C - A)) * (1/(a+b+c)) with hA
  --> ⊢ Vf (e1 c C) (g1 a A l) (g1 b B m) = … * ∑ x ∈ range (l + 1), bino l x * PA ^ (l - x) * …
  set PB := (a * (A - B) + c * (C - B)) * (1/(a+b+c)) with hB
  --> ⊢ Vf (e1 c C) (g1 a A l) (g1 b B m) = … * ∑ x ∈ range (l + 1), bino l x * PA ^ (l - x) * ∑ x_1 ∈ range (m + 1), bino m x_1 * PB ^ (m - x_1) * mom (x + x_1) (1 / (a + b + c) / 2)
  set E := exp _ with hE
  --> ⊢ Vf (e1 c C) (g1 a A l) (g1 b B m) = E * √(π * (1 / (a + b + c))) * …
  have this (x) : e1 c C x * (g1 a A l x * g1 b B m x) = ∑ i ∈ range (l+1), ∑ j ∈ range (m+1), (E * bino l i * PA^(l-i) * bino m j * PB^(m-j)) * g1 (a+b+c) (A+PA) (i+j) x := by
    have e : e1 c C x * (e1 a A x * e1 b B x) = E * e1 (a+b+c) (A+PA) x := by
      simp only [e1, hE, hA, ← exp_add]; congr 1; field_simp; /-> ⊢ (-(c * (x - C) ^ 2) + (-(a * (x - A) ^ 2) + -(b * (x - B) ^ 2))) * (a + b + c) = -(a * b * (A - B) ^ 2 + c * (a * (A - C) ^ 2 + b * (B - C) ^ 2)) + -(x * (a + b + c) - (A * (a + b + c) + (b * (B - A) + c * (C - A)))) ^ 2 -/ ring
    have k : x - (A+PA) + PB = x - B := by rw [hA, hB]; field_simp; /-> ⊢ x * (a + b + c) - (A * (a + b + c) + (b * (B - A) + c * (C - A))) + (a * (A - B) + c * (C - B)) = (a + b + c) * (x - B) -/ ring
    calc _ = (x - (A+PA) + PA)^l * (x - (A+PA) + PB)^m * (E * e1 (a+b+c) (A+PA) x) := by rw [← e, k]; simp only [g1, e1]; /-> ⊢ rexp (-(c * (x - C) ^ 2)) * ((x - A) ^ l * rexp (-(a * (x - A) ^ 2)) * ((x - B) ^ m * rexp (-(b * (x - B) ^ 2)))) = (x - (A + PA) + PA) ^ l * (x - B) ^ m * (rexp (-(c * (x - C) ^ 2)) * (rexp (-(a * (x - A) ^ 2)) * rexp (-(b * (x - B) ^ 2)))) -/ ring
      _ = _ := by
        rw [add_pow, add_pow, sum_mul_sum]; simp only [sum_mul]
        --> ⊢ ∑ x_1 ∈ range (l + 1), ∑ i ∈ range (m + 1), (x - (A + PA)) ^ x_1 * PA ^ (l - x_1) * ↑(l.choose x_1) * ((x - (A + PA)) ^ i * PB ^ (m - i) * ↑(m.choose i)) * (E * e1 (a + b + c) (A + PA) x) = …
        refine sum_congr rfl fun i _ => sum_congr rfl fun j _ => ?_
        --> i : ℕ;  x✝¹ : i ∈ range (l + 1);  j : ℕ;  x✝ : j ∈ range (m + 1)
        --> ⊢ (x - (A + PA)) ^ i * PA ^ (l - i) * ↑(l.choose i) * ((x - (A + PA)) ^ j * PB ^ (m - j) * ↑(m.choose j)) * (E * e1 (a + b + c) (A + PA) x) = …
        simp only [bino, g1, e1]; /-> ⊢ … * (E * rexp (-((a + b + c) * (x - (A + PA)) ^ 2))) = E * ↑(l.choose i) * PA ^ (l - i) * ↑(m.choose j) * PB ^ (m - j) * ((x - (A + PA)) ^ (i + j) * rexp (-((a + b + c) * (x - (A + PA)) ^ 2))) -/ ring
  simp only [Vf, this]
  --> ⊢ ∫ (x : ℝ), ∑ i ∈ range (l + 1), ∑ j ∈ range (m + 1), E * bino l i * PA ^ (l - i) * bino m j * PB ^ (m - j) * g1 (a + b + c) (A + PA) (i + j) x = …
  rw [integral_finset_sum _ fun i _ => (Ok.sum _ fun j => (g1_ok h _ _).cm _).i, mul_sum]; refine sum_congr rfl fun i _ => ?_
  --> i : ℕ;  x✝ : i ∈ range (l + 1)
  --> ⊢ ∫ (a_1 : ℝ), ∑ i_1 ∈ range (m + 1), E * bino l i * PA ^ (l - i) * bino m i_1 * PB ^ (m - i_1) * g1 (a + b + c) (A + PA) (i + i_1) a_1 = E * √(π * (1 / (a + b + c))) * (bino l i * PA ^ (l - i) * ∑ x ∈ range (m + 1), bino m x * PB ^ (m - x) * mom (i + x) (1 / (a + b + c) / 2))
  rw [integral_finset_sum _ fun i _ => ((g1_ok h _ _).cm _).i, mul_sum, mul_sum]; refine sum_congr rfl fun j _ => ?_
  --> j : ℕ;  x✝ : j ∈ range (m + 1)
  --> ⊢ ∫ (a_1 : ℝ), E * bino l i * PA ^ (l - i) * bino m j * PB ^ (m - j) * g1 (a + b + c) (A + PA) (i + j) a_1 = E * √(π * (1 / (a + b + c))) * (bino l i * PA ^ (l - i) * (bino m j * PB ^ (m - j) * mom (i + j) (1 / (a + b + c) / 2)))
  rw [integral_const_mul, g1_int h]; /-> ⊢ … * (√(π * (1 / (a + b + c))) * mom (i + j) (1 / (a + b + c) / 2)) = … -/ ring
def o1 (δ : ℝ) (o : ℕ) (a A : ℝ) (l : ℕ) : ℝ → ℝ := lc (o+1) (fun i => if l + o < 2*i then 0 else cf δ o a l i) fun i => g1 a A (l+o-2*i)
lemma o1_ok {a} (h : 0 < a) (δ o A l) : Ok (o1 δ o a A l) := Ok.lc (fun _ => g1_ok h _ _) _ _
lemma Vf_sum2 {α ι κ} [MeasureSpace α] {w : α → ℝ} {f : ι → α → ℝ} {g : κ → α → ℝ} (b : Bd w) (h : ∀ i, Ok (f i)) (k : ∀ i, Ok (g i)) (s t) :
    Vf w (fun x => ∑ i ∈ s, f i x) (fun x => ∑ i ∈ t, g i x) = ∑ i ∈ s, ∑ j ∈ t, Vf w (f i) (g j) := by
  simp only [Vf, sum_mul_sum]; simp only [mul_sum]
  --> ⊢ ∫ (x : α), ∑ x_1 ∈ s, ∑ i ∈ t, w x * (f x_1 x * g i x) = ∑ i ∈ s, ∑ j ∈ t, ∫ (x : α), w x * (f i x * g j x)
  rw [integral_finset_sum _ fun i _ => (Ok.sum _ fun j => b.ok ((h i).mul (k j))).i]
  --> ⊢ ∑ i ∈ s, ∫ (a : α), ∑ i_1 ∈ t, w a * (f i a * g i_1 a) = ∑ i ∈ s, ∑ j ∈ t, ∫ (x : α), w x * (f i x * g j x)
  exact sum_congr rfl fun i _ => integral_finset_sum _ fun j _ => (b.ok ((h i).mul (k j))).i
lemma Vf_lc {α} [MeasureSpace α] {w : α → ℝ} {f g : ℕ → α → ℝ} (b : Bd w) (h : ∀ i, Ok (f i)) (k : ∀ i, Ok (g i)) (n m c e) :
    Vf w (lc n c f) (lc m e g) = ∑ i ∈ range n, ∑ j ∈ range m, c i * Vf w (f i) (g j) * e j := by
  unfold lc; rw [Vf_sum2 b (fun i => (h i).cm _) (fun i => (k i).cm _)]
  --> ⊢ (∑ i ∈ range n, ∑ j ∈ range m, Vf w (fun x => c i * f i x) fun x => e j * g j x) = …
  refine sum_congr rfl fun i _ => sum_congr rfl fun j _ => ?_
  --> i : ℕ;  x✝¹ : i ∈ range n;  j : ℕ;  x✝ : j ∈ range m
  --> ⊢ (Vf w (fun x => c i * f i x) fun x => e j * g j x) = c i * Vf w (f i) (g j) * e j
  unfold Vf; rw [← integral_const_mul, ← integral_mul_const]; congr 1; ext x; /-> x : α  ⊢ w x * ((fun x => c i * f i x) x * (fun x => e j * g j x) x) = c i * (w x * (f i x * g j x)) * e j -/ ring
lemma J1_eq {a b c : ℝ} (ha : 0 < a) (hb : 0 < b) (hc : 0 ≤ c) (δ o u A l B m C) : Vf (e1 c C) (o1 δ o a A l) (o1 δ u b B m) = J1 δ o a A l u b B m c C := by
  rw [o1, o1, Vf_lc (e1_bd hc C) (fun _ => g1_ok ha _ _) (fun _ => g1_ok hb _ _)]
  --> ⊢ (∑ i ∈ range (o + 1), ∑ j ∈ range (u + 1), (if l + o < 2 * i then 0 else cf δ o a l i) * Vf (e1 c C) (g1 a A (l + o - 2 * i)) (g1 b B (m + u - 2 * j)) * if m + u < 2 * j then 0 else cf δ u b m j) = J1 δ o a A l u b B m c C
  refine sum_congr rfl fun i _ => sum_congr rfl fun j _ => ?_
  --> i : ℕ;  x✝¹ : i ∈ range (o + 1);  j : ℕ;  x✝ : j ∈ range (u + 1)
  --> ⊢ (… * …) = if l + o < 2 * i ∨ m + u < 2 * j then 0 else cf δ o a l i * cf δ u b m j * I1 a A (l + o - 2 * i) b B (m + u - 2 * j) c C
  rw [I1_eq (by positivity)]
  --> ⊢ (… * … * if m + u < 2 * j then 0 else cf δ u b m j) = if l + o < 2 * i ∨ m + u < 2 * j then 0 else cf δ o a l i * cf δ u b m j * I1 a A (l + o - 2 * i) b B (m + u - 2 * j) c C
  by_cases p : l + o < 2*i <;> by_cases q : m + u < 2*j <;> simp only [p, q, if_true, if_false, or_self, or_true, true_or] <;> ring
lemma o1_0 (δ a A l) : o1 δ 0 a A l = g1 a A l := by ext x; /-> x : ℝ  ⊢ o1 δ 0 a A l x = g1 a A l x -/ simp [o1, lc, cf]
lemma o1_1 (δ a A l) : o1 δ 1 a A l = fun x => l * g1 a A (l-1) x - 2*a*g1 a A (l+1) x := by
  ext x; rcases l with _ | l <;> simp [o1, lc, cf, sum_range_succ]; /-> x : ℝ  ⊢ -(2 * a * g1 a A (l + 1 + 1) x) + (↑l + 1) * g1 a A l x = (↑l + 1) * g1 a A l x - 2 * a * g1 a A (l + 1 + 1) x -/ ring
lemma o1_d0 (δ a A l x) : HasDerivAt (o1 δ 0 a A l) (o1 δ 1 a A l x) x := by rw [o1_0, o1_1]; /-> ⊢ HasDerivAt (g1 a A l) ((fun x => ↑l * g1 a A (l - 1) x - 2 * a * g1 a A (l + 1) x) x) x -/ exact g1_d ..
lemma o1_d1 (δ a A l x) : HasDerivAt (o1 δ 1 a A l) (2*δ/3 * o1 δ 0 a A l x - 2 * o1 δ 2 a A l x) x := by
  rw [o1_0, o1_1]; refine (((g1_d ..).const_mul _).fun_sub ((g1_d ..).const_mul _)).congr_deriv ?_
  --> ⊢ ↑l * (↑(l - 1) * g1 a A (l - 1 - 1) x - 2 * a * g1 a A (l - 1 + 1) x) - 2 * a * (↑(l + 1) * g1 a A (l + 1 - 1) x - 2 * a * g1 a A (l + 1 + 1) x) = 2 * δ / 3 * g1 a A l x - 2 * o1 δ 2 a A l x
  rcases l with _ | _ | l
  --> ⊢ ↑0 * (↑(0 - 1) * g1 a A (0 - 1 - 1) x - 2 * a * g1 a A (0 - 1 + 1) x) - 2 * a * (↑(0 + 1) * g1 a A (0 + 1 - 1) x - 2 * a * g1 a A (0 + 1 + 1) x) = 2 * δ / 3 * g1 a A 0 x - 2 * o1 δ 2 a A 0 x
  · simp [o1, lc, cf, sum_range_succ]; /-> ⊢ -(2 * a * (g1 a A 0 x - 2 * a * g1 a A 2 x)) = 2 * δ / 3 * g1 a A 0 x - 2 * (-(2 * a * a * g1 a A 2 x) + (δ / 3 + a) * g1 a A 0 x) -/ ring
  --> ⊢ ↑(0 + 1) * (↑(0 + 1 - 1) * g1 a A (0 + 1 - 1 - 1) x - 2 * a * g1 a A (0 + 1 - 1 + 1) x) - 2 * a * (↑(0 + 1 + 1) * g1 a A (0 + 1 + 1 - 1) x - 2 * a * g1 a A (0 + 1 + 1 + 1) x) = 2 * δ / 3 * g1 a A (0 + 1) x - 2 * o1 δ 2 a A (0 + 1) x
  · simp [o1, lc, cf, sum_range_succ]; /-> ⊢ -(2 * a * g1 a A 1 x) - 2 * a * (2 * g1 a A 1 x - 2 * a * g1 a A 3 x) = 2 * δ / 3 * g1 a A 1 x - 2 * (-(2 * a * a * g1 a A 3 x) + (δ / 3 + a * (2 + 1)) * g1 a A 1 x) -/ ring
  --> ⊢ ↑(l + 1 + 1) * (↑(l + 1 + 1 - 1) * g1 a A (l + 1 + 1 - 1 - 1) x - 2 * a * g1 a A (l + 1 + 1 - 1 + 1) x) - 2 * a * (↑(l + 1 + 1 + 1) * g1 a A (l + 1 + 1 + 1 - 1) x - 2 * a * g1 a A (l + 1 + 1 + 1 + 1) x) = 2 * δ / 3 * g1 a A (l + 1 + 1) x - 2 * o1 δ 2 a A (l + 1 + 1) x
  · simp [o1, lc, cf, sum_range_succ, show ¬ l+1+1+2 < 4 by omega]; /-> ⊢ (↑l + 1 + 1) * ((↑l + 1) * g1 a A l x - 2 * a * g1 a A (l + 1 + 1) x) - 2 * a * ((↑l + 1 + 1 + 1) * g1 a A (l + 1 + 1) x - …) = 2 * δ / 3 * g1 a A (l + 1 + 1) x - 2 * (-(2 * a * a * g1 a A (l + 1 + 1 + 2) x) + (δ / 3 + a * (2 * (↑l + 1 + 1) + 1)) * g1 a A (l + 1 + 1) x + (-1 + (-1 + -↑l)) * (↑l + 1) / 2 * g1 a A l x) -/ ring
def p3 (f : Fin 3 → ℝ → ℝ) : Fn := fun x => ∏ d, f d (x d)
lemma p3_int (f) : ∫ x, p3 f x = ∏ d, ∫ x, f d x := by
  rw [← (PiLp.volume_preserving_toLp (Fin 3)).integral_comp (MeasurableEquiv.toLp 2 _).measurableEmbedding]
  exact integral_fintype_prod_volume_eq_prod f
lemma p3_bd {f} (h : ∀ d, Bd (f d)) : Bd (p3 f) := Bd.prod _ fun d => (h d).cmp (by fun_prop)
lemma p3_ok {f} (h : ∀ d, Ok (f d)) : Ok (p3 f) := ⟨p3_bd fun d => (h d).bd,
  ((PiLp.volume_preserving_toLp (Fin 3)).integrable_comp_emb (MeasurableEquiv.toLp 2 _).measurableEmbedding).1 (Integrable.fintype_prod (f := f) fun d => (h d).i)⟩
lemma p3_V (w f g) : Vf (p3 w) (p3 f) (p3 g) = ∏ d, Vf (w d) (f d) (g d) := by
  unfold Vf; rw [← p3_int]; /-> ⊢ ∫ (x : Space), p3 w x * (p3 f x * p3 g x) = ∫ (x : Space), p3 (fun d x => w d x * (f d x * g d x)) x -/ simp only [p3, prod_mul_distrib]
lemma p3_ip (f g) : ip (p3 f) (p3 g) = ∏ d, ip (f d) (g d) := by
  unfold ip; rw [← p3_int]; /-> ⊢ ∫ (x : Space), p3 f x * p3 g x = ∫ (x : Space), p3 (fun d x => f d x * g d x) x -/ simp only [p3, prod_mul_distrib]
lemma p3_D {f : Fin 3 → ℝ → ℝ} (h : ∀ d, Differentiable ℝ (f d)) : Differentiable ℝ (p3 f) ∧ ∀ d, D d (p3 f) = p3 fun k => if k = d then deriv (f k) else f k := by
  have k (d) (x : Space) := (h d (x d)).hasDerivAt.comp_hasFDerivAt x (crd d x)
  --> k : ∀ (d : Fin 3) (x : Space), HasFDerivAt (f d ∘ fun x => x.ofLp d) (deriv (f d) (x.ofLp d) • EuclideanSpace.proj d) x
  have K (x) := ((k 0 x).fun_mul (k 1 x)).fun_mul (k 2 x)
  simp only [Function.comp] at K
  --> K : ∀ (x : Space), HasFDerivAt (fun i => f 0 (i.ofLp 0) * f 1 (i.ofLp 1) * f 2 (i.ofLp 2)) ((f 0 (x.ofLp 0) * f 1 (x.ofLp 1)) • deriv (f 2) (x.ofLp 2) • EuclideanSpace.proj 2 + f 2 (x.ofLp 2) • (f 0 (x.ofLp 0) • deriv (f 1) (x.ofLp 1) • EuclideanSpace.proj 1 + f 1 (x.ofLp 1) • deriv (f 0) (x.ofLp 0) • EuclideanSpace.proj 0)) x
  unfold p3; simp only [Fin.prod_univ_three]
  --> ⊢ (Differentiable ℝ fun x => f 0 (x.ofLp 0) * f 1 (x.ofLp 1) * f 2 (x.ofLp 2)) ∧ ∀ (d : Fin 3), (D d fun x => f 0 (x.ofLp 0) * f 1 (x.ofLp 1) * f 2 (x.ofLp 2)) = fun x => (if 0 = d then deriv (f 0) else f 0) (x.ofLp 0) * (if 1 = d then deriv (f 1) else f 1) (x.ofLp 1) * (if 2 = d then deriv (f 2) else f 2) (x.ofLp 2)
  refine ⟨fun x => (K x).differentiableAt, fun d => ?_⟩
  --> d : Fin 3
  ext x; rw [D, (K x).fderiv]; /-> x : Space  ⊢ ((f 0 (x.ofLp 0) * f 1 (x.ofLp 1)) • deriv (f 2) (x.ofLp 2) • EuclideanSpace.proj 2 + f 2 (x.ofLp 2) • (f 0 (x.ofLp 0) • deriv (f 1) (x.ofLp 1) • EuclideanSpace.proj 1 + f 1 (x.ofLp 1) • deriv (f 0) (x.ofLp 0) • EuclideanSpace.proj 0)) (EuclideanSpace.single d 1) = … -/ fin_cases d <;> simp <;> ring
def e3 (a : ℝ) (p x : Space) := exp (-(a * r2 p x))
lemma e3_p3 (a p) : e3 a p = p3 fun d => e1 a (p d) := by ext x; /-> x : Space  ⊢ e3 a p x = p3 (fun d => e1 a (p.ofLp d)) x -/ simp [e3, p3, e1, r2, ← exp_sum, mul_sum]
lemma e3_bd {a} (h : 0 ≤ a) (p) : Bd (e3 a p) := by rw [e3_p3]; /-> ⊢ Bd (p3 fun d => e1 a (p.ofLp d)) -/ exact p3_bd fun _ => e1_bd h _
lemma e3_zero (p) : e3 0 p = fun _ => 1 := by ext; /-> ⊢ e3 0 p x✝ = 1 -/ simp [e3]
structure P1 where
  a : ℝ
  A : ℝ
  l : ℕ
  h : 0 < a
abbrev P3 := Fin 3 → P1
def og (δ : ℝ) (o : Fin 3 → ℕ) (P : P3) : Fn := p3 fun d => o1 δ (o d) (P d).a (P d).A (P d).l
def gg (P : P3) : Fn := p3 fun d => g1 (P d).a (P d).A (P d).l
def JJ (δ : ℝ) (o u : ℕ) (P Q : P1) (c C : ℝ) := J1 δ o P.a P.A P.l u Q.a Q.A Q.l c C
lemma JJ_comm {c} (h : 0 ≤ c) (δ o u P Q C) : JJ δ o u P Q c C = JJ δ u o Q P c C := by
  unfold JJ; rw [← J1_eq P.h Q.h h, ← J1_eq Q.h P.h h]; /-> ⊢ Vf (e1 c C) (o1 δ o P.a P.A P.l) (o1 δ u Q.a Q.A Q.l) = Vf (e1 c C) (o1 δ u Q.a Q.A Q.l) (o1 δ o P.a P.A P.l) -/ simp [Vf, mul_comm]
lemma og_ok (δ o P) : Ok (og δ o P) := p3_ok fun d => o1_ok (P d).h ..
lemma gg_og (δ P) : gg P = og δ (fun _ => 0) P := by simp [gg, og, o1_0]
lemma og_V {c} (h : 0 ≤ c) (δ o u P Q p) : Vf (e3 c p) (og δ o P) (og δ u Q) = ∏ d, JJ δ (o d) (u d) (P d) (Q d) c (p d) := by
  rw [e3_p3, og, og, p3_V]; /-> ⊢ ∏ d, Vf (e1 c (p.ofLp d)) (o1 δ (o d) (P d).a (P d).A (P d).l) (o1 δ (u d) (Q d).a (Q d).A (Q d).l) = … -/ exact prod_congr rfl fun d _ => J1_eq (P d).h (Q d).h h ..
lemma gg_D (δ P d) : D d (gg P) = og δ (fun k => if k = d then 1 else 0) P := by
  rw [gg_og δ, og, (p3_D fun d x => (o1_d0 ..).differentiableAt).2, og]; congr 1; ext k x
  --> k : Fin 3;  x : ℝ
  --> ⊢ (if k = d then deriv (o1 δ 0 (P k).a (P k).A (P k).l) else o1 δ 0 (P k).a (P k).A (P k).l) x = o1 δ (if k = d then 1 else 0) (P k).a (P k).A (P k).l x
  split_ifs; /-> h✝ : k = d  ⊢ deriv (o1 δ 0 (P k).a (P k).A (P k).l) x = o1 δ 1 (P k).a (P k).A (P k).l x -/ exacts [(o1_d0 ..).deriv, rfl]
lemma gg_nice (P) : Nice (gg P) := ⟨(p3_D fun d x => (g1_d ..).differentiableAt).1, by rw [gg_og 0]; apply og_ok, fun d => by rw [gg_D 0]; /-> ⊢ Ok (og 0 (fun k => if k = d then 1 else 0) P) -/ apply og_ok⟩
def Ag (δ : ℝ) (P : P3) : Fn := fun x => ∑ d, og δ (fun k => if k = d then 2 else 0) P x
lemma Ag_ok (δ P) : Ok (Ag δ P) := Ok.sum _ fun _ => og_ok ..
lemma Ag_ip (δ P) {ψ} (h : Nice ψ) : ip (Ag δ P) ψ = Af δ (gg P) ψ := by
  have this (d) : ip (og δ (fun k => if k = d then 2 else 0) P) ψ = δ/3 * ip (gg P) ψ + ip (D d (gg P)) (D d ψ) / 2 := by
    have K := p3_D (f := fun k => o1 δ (if k = d then 1 else 0) (P k).a (P k).A (P k).l) fun k x => by
      --> k : Fin 3;  x : ℝ  ⊢ DifferentiableAt ℝ (o1 δ (if k = d then 1 else 0) (P k).a (P k).A (P k).l) x
      split_ifs; /-> h✝ : k = d  ⊢ DifferentiableAt ℝ (o1 δ 1 (P k).a (P k).A (P k).l) x -/ exacts [(o1_d1 ..).differentiableAt, (o1_d0 ..).differentiableAt]
    --> K : Differentiable ℝ (p3 fun k => o1 δ (if k = d then 1 else 0) (P k).a (P k).A (P k).l) ∧ ∀ (d_1 : Fin 3), D d_1 (p3 fun k => o1 δ (if k = d then 1 else 0) (P k).a (P k).A (P k).l) = p3 fun k => if k = d_1 then deriv (o1 δ (if k = d then 1 else 0) (P k).a (P k).A (P k).l) else o1 δ (if k = d then 1 else 0) (P k).a (P k).A (P k).l
    have E : D d (D d (gg P)) = fun x => 2*δ/3 * gg P x - 2 * og δ (fun k => if k = d then 2 else 0) P x := by
      rw [gg_D δ, og, K.2, gg_og δ]; ext x
      --> x : Space
      --> ⊢ p3 (fun k => if k = d then deriv (o1 δ (if k = d then 1 else 0) (P k).a (P k).A (P k).l) else o1 δ (if k = d then 1 else 0) (P k).a (P k).A (P k).l) x = 2 * δ / 3 * og δ (fun x => 0) P x - …
      fin_cases d <;> simp [og, p3, Fin.prod_univ_three, (o1_d1 ..).deriv] <;> ring
    have a := (gg_nice P).ok.cm (2*δ/3); have b := (og_ok δ (fun k => if k = d then 2 else 0) P).cm 2
    --> a : Ok fun x => 2 * δ / 3 * gg P x;  b : Ok fun x => 2 * og δ (fun k => if k = d then 2 else 0) P x
    rw [ibp d (by rw [gg_D δ]; exact K.1) ((gg_nice P).d d).bd (E ▸ (a.sub b).bd) h, E]
    --> ⊢ … = δ / 3 * ip (gg P) ψ + -ip (fun x => 2 * δ / 3 * gg P x - 2 * og δ (fun k => if k = d then 2 else 0) P x) ψ / 2
    simp only [ip, sub_mul]; rw [integral_sub (a.mul h.ok).i (b.mul h.ok).i]; simp only [mul_assoc, integral_const_mul]; /-> ⊢ ∫ (x : Space), … * ψ x = (δ / 3 * ∫ (x : Space), gg P x * ψ x) + -((2 * δ / 3 * ∫ (a : Space), gg P a * ψ a) - 2 * ∫ (a : Space), og δ (fun k => if k = d then 2 else 0) P a * ψ a) / 2 -/ ring
  unfold Ag; rw [ip_sum _ (fun _ => og_ok ..) h.ok]; simp only [this, Af, Aw, Tf, Vf_const, Fin.sum_univ_three]; /-> ⊢ δ / 3 * ip (gg P) ψ + ip (D 0 (gg P)) (D 0 ψ) / 2 + (δ / 3 * ip (gg P) ψ + ip (D 1 (gg P)) (D 1 ψ) / 2) + (δ / 3 * ip (gg P) ψ + ip (D 2 (gg P)) (D 2 ψ) / 2) = 1 / 2 * (1 * ip (D 0 (gg P)) (D 0 ψ) + 1 * ip (D 1 (gg P)) (D 1 ψ) + 1 * ip (D 2 (gg P)) (D 2 ψ)) + δ * (1 * ip (gg P) ψ) -/ ring
lemma gg_V {c} (h : 0 ≤ c) (δ P Q p) : Vf (e3 c p) (gg P) (gg Q) = JJ δ 0 0 (P 0) (Q 0) c (p 0) * JJ δ 0 0 (P 1) (Q 1) c (p 1) * JJ δ 0 0 (P 2) (Q 2) c (p 2) := by
  rw [gg_og δ, gg_og δ, og_V h, Fin.prod_univ_three]
/-- two-body kernels -/
def Kf (k : Space → Fn) (f g : Fn) := ∫ z : Space × Space, k z.1 z.2 * (f z.1 * g z.2)
lemma Ok.ten {f g : Fn} (h : Ok f) (k : Ok g) : Ok fun z : Space × Space => f z.1 * g z.2 :=
  ⟨(h.bd.cmp measurable_fst).mul (k.bd.cmp measurable_snd), h.i.mul_prod k.i⟩
abbrev Bd2 (k : Space → Fn) := Bd fun z : Space × Space => k z.1 z.2
lemma e3_bd2 {a} (h : 0 ≤ a) : Bd2 (e3 a) := ⟨Continuous.measurable (by unfold e3; fun_prop), 1, fun z => by simpa [e3] using mul_nonneg h (r2_pos _ _)⟩
lemma Kf_it {k f g} (b : Bd2 k) (h : Ok f) (l : Ok g) : Kf k f g = ∫ x, f x * ip (k x) g := by
  rw [Kf, Measure.volume_eq_prod, integral_prod _ (b.ok (h.ten l)).i]; congr 1; ext x; rw [ip, ← integral_const_mul]; congr 1; ext y; /-> x y : Space  ⊢ k (x, y).1 (x, y).2 * (f (x, y).1 * g (x, y).2) = f x * (k x y * g y) -/ ring
def K1 (w : ℝ) (f g : ℝ → ℝ) := ∫ x, f x * ip (e1 w x) g
lemma p3_K {w f g} (hw : 0 ≤ w) (h : ∀ d, Ok (f d)) (k : ∀ d, Ok (g d)) : Kf (e3 w) (p3 f) (p3 g) = ∏ d, K1 w (f d) (g d) := by
  rw [Kf_it (e3_bd2 hw) (p3_ok h) (p3_ok k)]; unfold K1; rw [← p3_int]; simp only [e3_p3, p3_ip]; /-> ⊢ ∫ (x : Space), p3 f x * ∏ d, ip (e1 w (x.ofLp d)) (g d) = ∫ (x : Space), p3 (fun d x => f d x * ip (e1 w x) (g d)) x -/ simp only [p3, prod_mul_distrib]
lemma Kf_lc {k} {f g : ℕ → Fn} (b : Bd2 k) (h : ∀ i, Ok (f i)) (l : ∀ i, Ok (g i)) (n m c e) :
    Kf k (lc n c f) (lc m e g) = ∑ i ∈ range n, ∑ j ∈ range m, c i * Kf k (f i) (g j) * e j := by
  simp only [Kf, lc, sum_mul_sum]; simp only [mul_sum]
  --> ⊢ ∫ (z : Space × Space), ∑ x ∈ range n, ∑ i ∈ range m, k z.1 z.2 * (c x * f x z.1 * (e i * g i z.2)) = ∑ i ∈ range n, ∑ j ∈ range m, (c i * ∫ (z : Space × Space), k z.1 z.2 * (f i z.1 * g j z.2)) * e j
  have o (i j) := b.ok (((h i).cm (c i)).ten ((l j).cm (e j)))
  --> o : ∀ (i j : ℕ), Ok fun x => k x.1 x.2 * (c i * f i x.1 * (e j * g j x.2))
  rw [integral_finset_sum _ fun i _ => (Ok.sum _ (o i)).i]; refine sum_congr rfl fun i _ => ?_
  --> i : ℕ;  x✝ : i ∈ range n
  --> ⊢ ∫ (a : Space × Space), ∑ i_1 ∈ range m, k a.1 a.2 * (c i * f i a.1 * (e i_1 * g i_1 a.2)) = …
  rw [integral_finset_sum _ fun j _ => (o i j).i]; refine sum_congr rfl fun j _ => ?_
  --> j : ℕ;  x✝ : j ∈ range m  ⊢ ∫ (a : Space × Space), k a.1 a.2 * (c i * f i a.1 * (e j * g j a.2)) = …
  rw [← integral_const_mul, ← integral_mul_const]; congr 1; ext x; /-> x : Space × Space  ⊢ k x.1 x.2 * (c i * f i x.1 * (e j * g j x.2)) = c i * (k x.1 x.2 * (f i x.1 * g j x.2)) * e j -/ ring
lemma conv1 {q w : ℝ} (h : 0 < q + w) (Q m) : (fun x => ip (e1 w x) (g1 q Q m)) = lc (m+1) (fun t => √(π*(1/(q+w))) * (bino m t * (w*(1/(q+w)))^(m-t) * mom t (1/(q+w)/2))) fun t => g1 (q*w*(1/(q+w))) Q (m-t) := by
  ext x
  --> x : ℝ  ⊢ ip (e1 w x) (g1 q Q m) = lc (m + 1) … (fun t => …) x
  have this (y) : e1 w x y * g1 q Q m y = ∑ t ∈ range (m+1), (bino m t * (w*(1/(q+w)))^(m-t) * g1 (q*w*(1/(q+w))) Q (m-t) x) * g1 (q+w) (Q + w*(1/(q+w))*(x-Q)) t y := by
    have e : e1 w x y * e1 q Q y = e1 (q*w*(1/(q+w))) Q x * e1 (q+w) (Q + w*(1/(q+w))*(x-Q)) y := by
      simp only [e1, ← exp_add]; congr 1; field_simp; /-> ⊢ (-(w * (y - x) ^ 2) + -(q * (y - Q) ^ 2)) * (q + w) = -(w * q * (x - Q) ^ 2) + -(y * (q + w) - (Q * (q + w) + w * (x - Q))) ^ 2 -/ ring
    calc _ = (y - (Q + w*(1/(q+w))*(x-Q)) + w*(1/(q+w))*(x-Q))^m * (e1 w x y * e1 q Q y) := by simp only [g1, e1]; /-> ⊢ rexp (-(w * (y - x) ^ 2)) * ((y - Q) ^ m * rexp (-(q * (y - Q) ^ 2))) = … * (rexp (-(w * (y - x) ^ 2)) * rexp (-(q * (y - Q) ^ 2))) -/ ring
      _ = _ := by rw [e, add_pow, sum_mul]; refine sum_congr rfl fun t _ => ?_; simp only [bino, g1, e1, mul_pow]; /-> t : ℕ;  x✝ : t ∈ range (m + 1)  ⊢ (long) -/ ring
  simp only [ip, this]; rw [integral_finset_sum _ fun t _ => ((g1_ok h _ _).cm _).i]
  --> ⊢ ∑ i ∈ range (m + 1), ∫ (a : ℝ), bino m i * (w * (1 / (q + w))) ^ (m - i) * g1 (q * w * (1 / (q + w))) Q (m - i) x * g1 (q + w) (Q + w * (1 / (q + w)) * (x - Q)) i a = …
  refine sum_congr rfl fun t _ => ?_; rw [integral_const_mul, g1_int h]; /-> t : ℕ;  x✝ : t ∈ range (m + 1)  ⊢ … * g1 (q * w * (1 / (q + w))) Q (m - t) x * (√(π * (1 / (q + w))) * mom t (1 / (q + w) / 2)) = (fun t => √(π * (1 / (q + w))) * (bino m t * (w * (1 / (q + w))) ^ (m - t) * mom t (1 / (q + w) / 2))) t * … t x -/ ring
lemma K2_eq {p q w : ℝ} (hp : 0 < p) (hq : 0 < q) (hw : 0 ≤ w) (P n Q m) : K1 w (g1 p P n) (g1 q Q m) = K2 p P n q Q m w ∧ Integrable (fun x => g1 p P n x * ip (e1 w x) (g1 q Q m)) := by
  have c := congrFun (conv1 (q := q) (w := w) (by positivity) Q m)
  --> c : ∀ (a : ℝ), ip (e1 w a) (g1 q Q m) = lc (m + 1) (fun t => √(π * (1 / (q + w))) * (bino m t * (w * (1 / (q + w))) ^ (m - t) * mom t (1 / (q + w) / 2))) (fun t => g1 (q * w * (1 / (q + w))) Q (m - t)) a
  have o (t) : Integrable fun x => g1 p P n x * (√(π*(1/(q+w))) * (bino m t * (w*(1/(q+w)))^(m-t) * mom t (1/(q+w)/2)) * g1 (q*w*(1/(q+w))) Q (m-t) x) := by
    refine ((g1_ok hp P n).mb ?_).i
    --> ⊢ Bd fun x => … * …
    rcases hw.eq_or_lt with rfl | hw
    --> hw : 0 ≤ 0
    --> c : ∀ (a : ℝ), ip (e1 0 a) (g1 q Q m) = lc (m + 1) (fun t => √(π * (1 / (q + 0))) * (bino m t * (0 * (1 / (q + 0))) ^ (m - t) * mom t (1 / (q + 0) / 2))) (fun t => g1 (q * 0 * (1 / (q + 0))) Q (m - t)) a
    --> ⊢ Bd fun x => √(π * (1 / (q + 0))) * (bino m t * (0 * (1 / (q + 0))) ^ (m - t) * mom t (1 / (q + 0) / 2)) * g1 (q * 0 * (1 / (q + 0))) Q (m - t) x
    · cases m - t <;> simp [g1, Bd.const]
    --> hw : 0 < w
    · exact ((g1_ok (by positivity) _ _).cm _).bd
  simp only [K1, c, lc, K2, mul_sum]
  refine ⟨?_, integrable_finset_sum _ fun t _ => o t⟩
  --> ⊢ ∫ (x : ℝ), ∑ i ∈ range (m + 1), g1 p P n x * (√(π * (1 / (q + w))) * (bino m i * (w * (1 / (q + w))) ^ (m - i) * mom i (1 / (q + w) / 2)) * g1 (q * w * (1 / (q + w))) Q (m - i) x) = ∑ i ∈ range (m + 1), √(π * (1 / (q + w))) * if i % 2 = 1 then 0 else bino m i * (w * (1 / (q + w))) ^ (m - i) * mom i (1 / (q + w) / 2) * I1 p P n (q * w * (1 / (q + w))) Q (m - i) 0 0
  rw [integral_finset_sum _ fun t _ => o t]; refine sum_congr rfl fun t _ => ?_
  --> t : ℕ;  x✝ : t ∈ range (m + 1)
  --> ⊢ ∫ (a : ℝ), g1 p P n a * (√(π * (1 / (q + w))) * (bino m t * (w * (1 / (q + w))) ^ (m - t) * mom t (1 / (q + w) / 2)) * g1 (q * w * (1 / (q + w))) Q (m - t) a) = √(π * (1 / (q + w))) * if t % 2 = 1 then 0 else bino m t * (w * (1 / (q + w))) ^ (m - t) * mom t (1 / (q + w) / 2) * I1 p P n (q * w * (1 / (q + w))) Q (m - t) 0 0
  split_ifs with k
  --> k : t % 2 = 1  ⊢ … = √(π * (1 / (q + w))) * 0
  · simp [mom_odd, k]
  --> k : ¬t % 2 = 1  ⊢ … = √(π * (1 / (q + w))) * (… * …)
  rw [← I1_eq (by positivity), Vf, ← integral_const_mul, ← integral_const_mul]; congr 1; ext x; simp only [e1, zero_mul, neg_zero, exp_zero]; /-> x : ℝ  ⊢ g1 p P n x * (… * g1 (q * w * (1 / (q + w))) Q (m - t) x) = √(π * (1 / (q + w))) * (… * (1 * (g1 p P n x * g1 (q * w * (1 / (q + w))) Q (m - t) x))) -/ ring
lemma Ec_eq {a b : ℝ} (h : 0 < a + b) (A l B m) : (fun x => g1 a A l x * g1 b B m x) = lc (l+m+1) (Ec a A l b B m) (g1 (a+b) ((a*A+b*B)/(a+b))) := by
  ext x
  --> x : ℝ
  --> ⊢ g1 a A l x * g1 b B m x = lc (l + m + 1) (Ec a A l b B m) (g1 (a + b) ((a * A + b * B) / (a + b))) x
  have e : e1 a A x * e1 b B x = exp (-(a*b*(A-B)^2/(a+b))) * e1 (a+b) ((a*A+b*B)/(a+b)) x := by
    simp only [e1, ← exp_add]; congr 1; field_simp; /-> ⊢ (-(a * (x - A) ^ 2) + -(b * (x - B) ^ 2)) * (a + b) = -(a * b * (A - B) ^ 2) + -(x * (a + b) - (a * A + b * B)) ^ 2 -/ ring
  calc _ = (x-A)^l * (x-B)^m * (e1 a A x * e1 b B x) := by simp only [g1, e1]; /-> ⊢ (x - A) ^ l * rexp (-(a * (x - A) ^ 2)) * ((x - B) ^ m * rexp (-(b * (x - B) ^ 2))) = (x - A) ^ l * (x - B) ^ m * (rexp (-(a * (x - A) ^ 2)) * rexp (-(b * (x - B) ^ 2))) -/ ring
    _ = _ := by
      rw [e, show x-A = x - (a*A+b*B)/(a+b) + b*(B-A)/(a+b) by field_simp; ring, show x-B = x - (a*A+b*B)/(a+b) + a*(A-B)/(a+b) by field_simp; ring, add_pow, add_pow, sum_mul_sum]
      --> ⊢ (∑ i ∈ range (l + 1), ∑ j ∈ range (m + 1), (x - (a * A + b * B) / (a + b)) ^ i * (b * (B - A) / (a + b)) ^ (l - i) * ↑(l.choose i) * ((x - (a * A + b * B) / (a + b)) ^ j * (a * (A - B) / (a + b)) ^ (m - j) * ↑(m.choose j))) * (rexp (-(a * b * (A - B) ^ 2 / (a + b))) * e1 (a + b) ((a * A + b * B) / (a + b)) x) = …
      simp only [lc, Ec, mul_sum, sum_mul]; symm
      rw [sum_comm]; refine sum_congr rfl fun i hi => ?_
      --> i : ℕ;  hi : i ∈ range (l + 1)  ⊢ (long)
      rw [sum_comm]; refine sum_congr rfl fun j hj => ?_
      --> j : ℕ;  hj : j ∈ range (m + 1)  ⊢ (long)
      rw [sum_eq_single_of_mem (i+j) (by simp at *; omega) fun n _ k => by simp [k.symm]]
      --> ⊢ (… * if i + j = i + j then bino l i * (b * (B - A) / (a + b)) ^ (l - i) * bino m j * (a * (A - B) / (a + b)) ^ (m - j) else 0) * g1 (a + b) ((a * A + b * B) / (a + b)) (i + j) x = (x - (a * A + b * B) / (a + b)) ^ i * (b * (B - A) / (a + b)) ^ (l - i) * ↑(l.choose i) * ((x - (a * A + b * B) / (a + b)) ^ j * (a * (A - B) / (a + b)) ^ (m - j) * ↑(m.choose j)) * (rexp (-(a * b * (A - B) ^ 2 / (a + b))) * …)
      simp only [if_true, bino, g1, e1]; /-> ⊢ … * (↑(l.choose i) * (b * (B - A) / (a + b)) ^ (l - i) * ↑(m.choose j) * (a * (A - B) / (a + b)) ^ (m - j)) * ((x - (a * A + b * B) / (a + b)) ^ (i + j) * rexp (-((a + b) * (x - (a * A + b * B) / (a + b)) ^ 2))) = … * (… * rexp (-((a + b) * (x - (a * A + b * B) / (a + b)) ^ 2))) -/ ring
lemma K1_pair {w} (hw : 0 ≤ w) (P Q R S : P1) : K1 w (fun x => g1 P.a P.A P.l x * g1 Q.a Q.A Q.l x) (fun x => g1 R.a R.A R.l x * g1 S.a S.A S.l x) =
    ∑ i ∈ range (P.l+Q.l+1), Ec P.a P.A P.l Q.a Q.A Q.l i * ∑ j ∈ range (R.l+S.l+1), Ec R.a R.A R.l S.a S.A S.l j * K2 (P.a+Q.a) ((P.a*P.A+Q.a*Q.A)/(P.a+Q.a)) i (R.a+S.a) ((R.a*R.A+S.a*S.A)/(R.a+S.a)) j w := by
  have p := add_pos P.h Q.h; have q := add_pos R.h S.h
  --> p : 0 < P.a + Q.a;  q : 0 < R.a + S.a
  rw [Ec_eq p, Ec_eq q, K1]; simp only [ip_comm (e1 w _) (lc _ _ _)]
  --> ⊢ ∫ (x : ℝ), lc (P.l + Q.l + 1) (Ec P.a P.A P.l Q.a Q.A Q.l) (g1 (P.a + Q.a) …) x * ip (lc (R.l + S.l + 1) (Ec R.a R.A R.l S.a S.A S.l) (g1 (R.a + S.a) …)) (e1 w x) = ∑ i ∈ range (P.l + Q.l + 1), Ec P.a P.A P.l Q.a Q.A Q.l i * ∑ j ∈ range (R.l + S.l + 1), Ec R.a R.A R.l S.a S.A S.l j * K2 (P.a + Q.a) ((P.a * P.A + Q.a * Q.A) / (P.a + Q.a)) i (R.a + S.a) ((R.a * R.A + S.a * S.A) / (R.a + S.a)) j w
  have this (n c A x) : ip (lc n c (g1 (R.a+S.a) A)) (e1 w x) = ∑ j ∈ range n, c j * ip (e1 w x) (g1 (R.a+S.a) A j) := by
    simp only [ip, lc, sum_mul]; rw [integral_finset_sum _ fun j _ => (((g1_ok q _ _).cm _).mb (e1_bd hw _)).i]
    --> ⊢ ∑ i ∈ range n, ∫ (a : ℝ), c i * g1 (R.a + S.a) A i a * e1 w x a = ∑ j ∈ range n, c j * ∫ (x_1 : ℝ), e1 w x x_1 * g1 (R.a + S.a) A j x_1
    simp only [mul_assoc, integral_const_mul, mul_comm (e1 _ _ _)]
  simp only [this]; simp only [lc, sum_mul_sum, mul_mul_mul_comm _ (g1 _ _ _ _)]
  --> ⊢ ∫ (x : ℝ), ∑ x_1 ∈ range (P.l + Q.l + 1), ∑ x_2 ∈ range (R.l + S.l + 1), Ec P.a P.A P.l Q.a Q.A Q.l x_1 * Ec R.a R.A R.l S.a S.A S.l x_2 * (g1 (P.a + Q.a) … x_1 x * ip (e1 w x) (g1 (R.a + S.a) … x_2)) = …
  rw [integral_finset_sum _ fun i _ => integrable_finset_sum _ fun j _ => (K2_eq p q hw ..).2.const_mul _]; refine sum_congr rfl fun i _ => ?_
  --> i : ℕ;  x✝ : i ∈ range (P.l + Q.l + 1)
  --> ⊢ ∫ (a : ℝ), ∑ i_1 ∈ range (R.l + S.l + 1), Ec P.a P.A P.l Q.a Q.A Q.l i * Ec R.a R.A R.l S.a S.A S.l i_1 * (g1 (P.a + Q.a) … i a * ip (e1 w a) (g1 (R.a + S.a) … i_1)) = …
  rw [integral_finset_sum _ fun j _ => (K2_eq p q hw ..).2.const_mul _, mul_sum]; refine sum_congr rfl fun j _ => ?_
  --> j : ℕ;  x✝ : j ∈ range (R.l + S.l + 1)
  --> ⊢ ∫ (a : ℝ), Ec P.a P.A P.l Q.a Q.A Q.l i * Ec R.a R.A R.l S.a S.A S.l j * (… * ip (e1 w a) (g1 (R.a + S.a) … j)) = Ec P.a P.A P.l Q.a Q.A Q.l i * (Ec R.a R.A R.l S.a S.A S.l j * …)
  rw [integral_const_mul, ← (K2_eq p q hw ..).1, K1]; /-> ⊢ … * ∫ (a : ℝ), … * … = Ec P.a P.A P.l Q.a Q.A Q.l i * (Ec R.a R.A R.l S.a S.A S.l j * ∫ (x : ℝ), g1 (P.a + Q.a) … i x * ip (e1 w x) (g1 (R.a + S.a) … j)) -/ ring
end

end
section
open MeasureTheory Finset Real Numerics
noncomputable section
structure GS where
  n : ℕ
  c : ℕ → ℝ
  a : ℕ → ℝ
  h : ∀ g, 0 ≤ a g
def GS.v (G : GS) (s : ℝ) := ∑ g ∈ range G.n, G.c g * exp (-(G.a g * s))
def GS.at (G : GS) (p x : Space) := G.v (r2 p x)
lemma GS.at_eq (G : GS) (p) : G.at p = fun x => ∑ g ∈ range G.n, G.c g * e3 (G.a g) p x := rfl
lemma GS.bd (G : GS) (p) : Bd (G.at p) := Bd.sum (range G.n) fun g => (Bd.const (G.c g)).mul (e3_bd (G.h g) p)
lemma GS.bd2 (G : GS) : Bd2 G.at := Bd.sum (range G.n) fun g => (Bd.const (G.c g)).mul (e3_bd2 (G.h g))
lemma GS.V (G : GS) (p) {f g : Fn} (h : Ok f) (k : Ok g) : Vf (G.at p) f g = ∑ i ∈ range G.n, G.c i * Vf (e3 (G.a i) p) f g := by
  rw [G.at_eq, Vf_sum _ (fun g => (Bd.const _).mul (e3_bd (G.h g) p)) h k]; /-> ⊢ ∑ i ∈ range G.n, Vf (fun x => G.c i * e3 (G.a i) p x) f g = ∑ i ∈ range G.n, G.c i * Vf (e3 (G.a i) p) f g -/ simp only [Vf_cm]
lemma GS.A (G : GS) (δ p) {f g : Fn} (h : Nice f) (k : Nice g) : Aw δ (G.at p) f g = ∑ i ∈ range G.n, G.c i * Aw δ (e3 (G.a i) p) f g := by
  rw [G.at_eq, Aw_sum _ _ (fun g => (Bd.const _).mul (e3_bd (G.h g) p)) h k]; /-> ⊢ ∑ i ∈ range G.n, Aw δ (fun x => G.c i * e3 (G.a i) p x) f g = ∑ i ∈ range G.n, G.c i * Aw δ (e3 (G.a i) p) f g -/ simp only [Aw_cm]
lemma GS.K (G : GS) {f g : Fn} (h : Ok f) (k : Ok g) : Kf G.at f g = ∑ i ∈ range G.n, G.c i * Kf (e3 (G.a i)) f g := by
  simp only [Kf, G.at_eq, sum_mul, mul_assoc]
  --> ⊢ ∫ (z : Space × Space), ∑ x ∈ range G.n, G.c x * (e3 (G.a x) z.1 z.2 * (f z.1 * g z.2)) = ∑ i ∈ range G.n, G.c i * ∫ (z : Space × Space), e3 (G.a i) z.1 z.2 * (f z.1 * g z.2)
  rw [integral_finset_sum _ fun i _ => (((e3_bd2 (G.h i)).ok (h.ten k)).cm _).i]; /-> ⊢ ∑ i ∈ range G.n, ∫ (a : Space × Space), G.c i * (e3 (G.a i) a.1 a.2 * (f a.1 * g a.2)) = … -/ simp only [integral_const_mul]
def GS.Pos (G : GS) := ∀ g < G.n, 0 ≤ G.c g
lemma GS.Pos.nn {G : GS} (h : G.Pos) (s) : 0 ≤ G.v s := sum_nonneg fun g k => mul_nonneg (h g (mem_range.1 k)) (exp_pos _).le
lemma GS.Pos.anti {G : GS} (h : G.Pos) {s t} (l : s ≤ t) : G.v t ≤ G.v s := sum_le_sum fun g k => by
  --> ⊢ G.c g * rexp (-(G.a g * t)) ≤ G.c g * rexp (-(G.a g * s))
  have := h g (mem_range.1 k); have := G.h g; /-> this✝ : 0 ≤ G.c g;  this : 0 ≤ G.a g -/ gcongr
lemma seg {a b x : ℝ} (h : a ≤ x) (k : x ≤ b) : ∃ t, 0 ≤ t ∧ t ≤ 1 ∧ x = a + t*(b-a) := by
  rcases (h.trans k).eq_or_lt with e | e
  --> e : a = b
  · exact ⟨0, by simp; /-> ⊢ x = a -/ linarith⟩
  --> e : a < b
  · have := sub_pos.2 e; /-> this : 0 < b - a -/ exact ⟨(x-a)/(b-a), div_nonneg (by linarith) this.le, by rw [div_le_one this]; linarith, by field_simp; /-> ⊢ x = a + (x - a) -/ ring⟩
lemma exp_tan (x y : ℝ) : exp x * (1 + (y - x)) ≤ exp y := by
  have := add_one_le_exp (y-x); rw [exp_sub, le_div_iff₀ (exp_pos _)] at this; linarith
lemma GS.enc (G : GS) {a b s : ℝ} (h : a ≤ s) (k : s ≤ b) :
    min (G.v a) (G.v b) - ∑ g ∈ range G.n, |G.c g| * (exp (-(G.a g * a)) * (G.a g * (b-a))^2) ≤ G.v s ∧
    G.v s ≤ max (G.v a) (G.v b) + ∑ g ∈ range G.n, |G.c g| * (exp (-(G.a g * a)) * (G.a g * (b-a))^2) := by
  obtain ⟨t, t0, t1, e⟩ := seg h k
  --> t : ℝ;  t0 : 0 ≤ t;  t1 : t ≤ 1;  e : s = a + t * (b - a)
  have : |(1-t) * G.v a + t * G.v b - G.v s| ≤ ∑ g ∈ range G.n, |G.c g| * (exp (-(G.a g * a)) * (G.a g * (b-a))^2) := by
    simp only [GS.v, mul_sum, ← sum_add_distrib, ← sum_sub_distrib]
    --> ⊢ |∑ x ∈ range G.n, ((1 - t) * (G.c x * rexp (-(G.a x * a))) + t * (G.c x * rexp (-(G.a x * b))) - G.c x * rexp (-(G.a x * s)))| ≤ …
    refine (abs_sum_le_sum_abs _ _).trans (sum_le_sum fun g _ => ?_)
    --> g : ℕ;  x✝ : g ∈ range G.n
    --> ⊢ |(1 - t) * (G.c g * rexp (-(G.a g * a))) + t * (G.c g * rexp (-(G.a g * b))) - G.c g * rexp (-(G.a g * s))| ≤ …
    have w0 := G.h g; generalize G.a g = w at *
    --> w : ℝ;  w0 : 0 ≤ w
    --> ⊢ |(1 - t) * (G.c g * rexp (-(w * a))) + t * (G.c g * rexp (-(w * b))) - G.c g * rexp (-(w * s))| ≤ |G.c g| * (rexp (-(w * a)) * (w * (b - a)) ^ 2)
    rw [mul_left_comm, mul_left_comm t, ← mul_add, ← mul_sub, abs_mul]; gcongr
    --> ⊢ |(1 - t) * rexp (-(w * a)) + t * rexp (-(w * b)) - rexp (-(w * s))| ≤ rexp (-(w * a)) * (w * (b - a)) ^ 2
    have c := convexOn_exp.2 (Set.mem_univ (-(w*a))) (Set.mem_univ (-(w*b))) (sub_nonneg.2 t1) t0 (by ring)
    --> c : rexp ((1 - t) • -(w * a) + t • -(w * b)) ≤ (1 - t) • rexp (-(w * a)) + t • rexp (-(w * b))
    simp only [smul_eq_mul] at c; rw [show (1-t) * -(w*a) + t * -(w*b) = -(w*s) by rw [e]; ring] at c
    --> c : rexp (-(w * s)) ≤ (1 - t) * rexp (-(w * a)) + t * rexp (-(w * b))
    rw [abs_of_nonneg (by linarith)]
    --> ⊢ (1 - t) * rexp (-(w * a)) + t * rexp (-(w * b)) - rexp (-(w * s)) ≤ rexp (-(w * a)) * (w * (b - a)) ^ 2
    have d0 : 0 ≤ w*(b-a) := mul_nonneg w0 (by linarith)
    have u : exp (-(w*b)) ≤ exp (-(w*a)) * (1 - w*(b-a) + (w*(b-a))^2) := by
      linarith [exp_tan (-(w*b)) (-(w*a)), mul_le_mul_of_nonneg_left (exp_tan (-(w*a)) (-(w*b))) d0]
    subst e
    --> h : a ≤ a + t * (b - a);  k : a + t * (b - a) ≤ b
    --> c : rexp (-(w * (a + t * (b - a)))) ≤ (1 - t) * rexp (-(w * a)) + t * rexp (-(w * b))
    --> ⊢ … - rexp (-(w * (a + t * (b - a)))) ≤ rexp (-(w * a)) * (w * (b - a)) ^ 2
    linarith [mul_le_mul_of_nonneg_left u t0, exp_tan (-(w*a)) (-(w*(a+t*(b-a)))), mul_le_mul_of_nonneg_left t1 (show 0 ≤ exp (-(w*a)) * (w*(b-a))^2 by positivity)]
  rw [abs_le] at this
  --> this : -… ≤ (1 - t) * G.v a + t * G.v b - G.v s ∧ (1 - t) * G.v a + t * G.v b - G.v s ≤ ∑ g ∈ range G.n, |G.c g| * (rexp (-(G.a g * a)) * (G.a g * (b - a)) ^ 2)
  constructor <;> nlinarith [min_le_left (G.v a) (G.v b), min_le_right (G.v a) (G.v b), le_max_left (G.v a) (G.v b), le_max_right (G.v a) (G.v b)]
lemma GS.tail (G : GS) {a s : ℝ} (h : a ≤ s) : |G.v s - G.v a| ≤ ∑ g ∈ range G.n, if G.a g = 0 then 0 else |G.c g| * exp (-(G.a g * a)) := by
  simp only [GS.v, ← sum_sub_distrib]
  --> ⊢ |∑ x ∈ range G.n, (G.c x * rexp (-(G.a x * s)) - G.c x * rexp (-(G.a x * a)))| ≤ …
  refine (abs_sum_le_sum_abs _ _).trans (sum_le_sum fun g _ => ?_)
  --> g : ℕ;  x✝ : g ∈ range G.n  ⊢ |G.c g * rexp (-(G.a g * s)) - G.c g * rexp (-(G.a g * a))| ≤ …
  split_ifs with k; /-> k : G.a g = 0  ⊢ |G.c g * rexp (-(G.a g * s)) - G.c g * rexp (-(G.a g * a))| ≤ 0 -/ · simp [k]
  --> k : ¬G.a g = 0
  --> ⊢ |G.c g * rexp (-(G.a g * s)) - G.c g * rexp (-(G.a g * a))| ≤ |G.c g| * rexp (-(G.a g * a))
  have := G.h g
  --> this : 0 ≤ G.a g
  rw [← mul_sub, abs_mul]; gcongr; rw [abs_of_nonpos (sub_nonpos.2 (by gcongr))]; /-> ⊢ -(rexp (-(G.a g * s)) - rexp (-(G.a g * a))) ≤ rexp (-(G.a g * a)) -/ linarith [exp_pos (-(G.a g*s))]
def GS.sh (G : GS) (c b : ℝ) (h : 0 ≤ b) : GS := ⟨G.n, fun g => c * G.c g, fun g => b + G.a g, fun g => add_nonneg h (G.h g)⟩
def GS.dv (G : GS) : GS := ⟨G.n, fun g => G.c g * G.a g, G.a, G.h⟩
lemma GS.dk (G : GS) (h : ∀ g, 0 < G.a g) : Dk G.v := by
  refine ⟨by unfold GS.v; fun_prop, ∑ g ∈ range G.n, |G.c g| * (1 + 1/G.a g), fun s hs => ?_⟩
  --> s : ℝ;  hs : 0 ≤ s  ⊢ (1 + s) * |G.v s| ≤ ∑ g ∈ range G.n, |G.c g| * (1 + 1 / G.a g)
  refine (mul_le_mul_of_nonneg_left (abs_sum_le_sum_abs _ _) (by positivity)).trans ?_
  --> ⊢ (1 + s) * ∑ i ∈ range G.n, |G.c i * rexp (-(G.a i * s))| ≤ ∑ g ∈ range G.n, |G.c g| * (1 + 1 / G.a g)
  rw [mul_sum]; refine sum_le_sum fun g _ => ?_
  --> g : ℕ;  x✝ : g ∈ range G.n  ⊢ (1 + s) * |G.c g * rexp (-(G.a g * s))| ≤ |G.c g| * (1 + 1 / G.a g)
  have := h g
  --> this : 0 < G.a g
  rw [abs_mul, abs_exp, mul_left_comm]; refine mul_le_mul_of_nonneg_left ?_ (abs_nonneg _); rw [exp_neg, mul_inv_le_iff₀ (exp_pos _)]
  --> ⊢ 1 + s ≤ (1 + 1 / G.a g) * rexp (G.a g * s)
  refine le_trans ?_ (mul_le_mul_of_nonneg_left (add_one_le_exp _) (by positivity)); field_simp; /-> ⊢ (1 + s) * G.a g ≤ (G.a g + 1) * (s * G.a g + 1) -/ nlinarith [mul_nonneg (sq_nonneg (G.a g)) hs]
/-- the potential that the local kinetic energy pays for -/
lemma GS.field (F : GS) {c b : ℝ} (hc : 0 ≤ c) (hb : 0 < b) (δ p) : ∃ v, Bd v ∧ (∀ x, v x = c * e3 b p x * (3*F.at p x + δ - 2*r2 p x*(F.dv.at p x + F.at p x * (b + F.at p x)))) ∧
    ∀ ψ, Nice ψ → Vf v ψ ψ ≤ Aw δ (fun x => c * e3 b p x) ψ ψ := by
  let G := F.sh c b hb.le
  have ps (g) : 0 < G.a g := add_pos_of_pos_of_nonneg hb (F.h g)
  have k := G.dk ps; have k1 := G.dv.dk ps
  --> k : Dk G.v;  k1 : Dk G.dv.v
  have k' : Dk fun s => -G.dv.v s := ⟨k1.m.neg, by simpa using k1.b⟩
  have e (s) : G.v s = c * exp (-(b*s)) * F.v s := by
    simp only [GS.v, G, GS.sh, mul_sum, add_mul, neg_add, exp_add]; /-> ⊢ ∑ x ∈ range F.n, c * F.c x * (rexp (-(b * s)) * rexp (-(F.a x * s))) = ∑ i ∈ range F.n, c * rexp (-(b * s)) * (F.c i * rexp (-(F.a i * s))) -/ exact sum_congr rfl fun _ _ => by ring
  have e' (s) : G.dv.v s = c * exp (-(b*s)) * (F.dv.v s + b * F.v s) := by
    simp only [GS.v, G, GS.sh, GS.dv, mul_sum, add_mul, neg_add, exp_add, ← sum_add_distrib]; /-> ⊢ ∑ x ∈ range F.n, c * F.c x * (b + F.a x) * (rexp (-(b * s)) * rexp (-(F.a x * s))) = ∑ i ∈ range F.n, c * rexp (-(b * s)) * (F.c i * F.a i * rexp (-(F.a i * s)) + b * (F.c i * rexp (-(F.a i * s)))) -/ exact sum_congr rfl fun _ _ => by ring
  have bw := (Bd.const c).mul (e3_bd hb.le p)
  --> bw : Bd fun x => c * e3 b p x
  have rr (x) : |r2 p x| ≤ 1 + r2 p x := by rw [abs_of_nonneg (r2_pos _ _)]; /-> ⊢ r2 p x ≤ 1 + r2 p x -/ linarith
  have bv := ((Bd.const 3).mul (G.bd p)).add ((Bd.const 2).mul ((k'.bd p (r2_meas p) rr).sub ((k.bd p (r2_meas p) rr).mul (F.bd p))))
  --> bv : Bd fun x => 3 * G.at p x + 2 * (r2 p x * -G.dv.v (r2 p x) - r2 p x * G.v (r2 p x) * F.at p x)
  refine ⟨_, bv.add ((Bd.const δ).mul bw), fun x => by simp only [GS.at, e, e', e3]; ring, fun ψ h => ?_⟩
  --> ψ : Space → ℝ;  h : Nice ψ
  --> ⊢ Vf (fun x => 3 * G.at p x + 2 * (r2 p x * -G.dv.v (r2 p x) - r2 p x * G.v (r2 p x) * F.at p x) + δ * (c * e3 b p x)) ψ ψ ≤ Aw δ (fun x => c * e3 b p x) ψ ψ
  rw [Vf_add bv ((Bd.const δ).mul bw) h.ok, Vf_cm, Aw, add_le_add_iff_right]
  --> ⊢ Vf (fun x => …) ψ ψ ≤ Tf (fun x => c * e3 b p x) ψ ψ
  refine vfield p (fun s _ => ?_) k k' bw (F.bd p) (fun x => by unfold e3; positivity) (fun x => e _) h bv fun x => by simp only [GS.at]; /-> x : Space  ⊢ 3 * G.v (r2 p x) + 2 * (r2 p x * -G.dv.v (r2 p x) - r2 p x * G.v (r2 p x) * F.v (r2 p x)) ≤ 3 * G.v (r2 p x) + 2 * r2 p x * (-G.dv.v (r2 p x) - G.v (r2 p x) * F.v (r2 p x)) -/ linarith
  --> s : ℝ;  x✝ : 0 ≤ s  ⊢ HasDerivAt G.v (-G.dv.v s) s
  refine (HasDerivAt.fun_sum fun g _ => (((hasDerivAt_id' s).const_mul (G.a g)).fun_neg.exp.const_mul (G.c g))).congr_deriv ?_
  --> ⊢ ∑ i ∈ range G.n, G.c i * (rexp (-(G.a i * s)) * -(G.a i * 1)) = -G.dv.v s
  simp only [GS.v, GS.dv, ← sum_neg_distrib]; /-> ⊢ … = ∑ x ∈ range G.n, -(G.c x * G.a x * rexp (-(G.a x * s))) -/ exact sum_congr rfl fun _ _ => by ring
lemma se_tail {b a s : ℝ} (hb : 0 < b) (h : a ≤ s) (k : 1 ≤ b*a) : s * exp (-(b*s)) ≤ a * exp (-(b*a)) := by
  have a0 : 0 ≤ a := by nlinarith
  nlinarith [mul_le_mul_of_nonneg_left (exp_tan (-(b*s)) (-(b*a))) a0, mul_nonneg (mul_nonneg (sub_nonneg.2 h) (sub_nonneg.2 k)) (exp_pos (-(b*s))).le]
/-- matrices -/
def dot (n : ℕ) (x y : ℕ → ℝ) := ∑ i ∈ range n, x i * y i
def nq (m n : ℕ) (T : ℕ → ℕ → ℝ) (x : ℕ → ℝ) := ∑ k ∈ range m, dot n (T k) x ^ 2
lemma dot_comm (n x y) : dot n x y = dot n y x := by simp [dot, mul_comm]
lemma dot_swap (m n) (T : ℕ → ℕ → ℝ) (x y) : dot m y (fun k => dot n (T k) x) = dot n (fun j => dot m y fun k => T k j) x := by
  simp only [dot, mul_sum, sum_mul, mul_assoc]; /-> ⊢ ∑ i ∈ range m, ∑ i_1 ∈ range n, y i * (T i i_1 * x i_1) = ∑ x_1 ∈ range n, ∑ x_2 ∈ range m, y x_2 * (T x_2 x_1 * x x_1) -/ exact sum_comm
lemma qf_dot (n M x) : qf n M x = dot n x fun i => dot n (M i) x := by simp [qf, dot, mul_sum, mul_assoc]
lemma dot_congr {n x y u v} (h : ∀ i < n, x i = u i) (k : ∀ i < n, y i = v i) : dot n x y = dot n u v := sum_congr rfl fun i l => by rw [h i (mem_range.1 l), k i (mem_range.1 l)]
lemma qf_congr {n M N} (x) (h : ∀ i < n, ∀ j < n, M i j = N i j) : qf n M x = qf n N x :=
  sum_congr rfl fun i a => sum_congr rfl fun j b => by rw [h i (mem_range.1 a) j (mem_range.1 b)]
lemma qf_congr' {n x y} (M) (h : ∀ i < n, x i = y i) : qf n M x = qf n M y :=
  sum_congr rfl fun i a => sum_congr rfl fun j b => by rw [h i (mem_range.1 a), h j (mem_range.1 b)]
lemma qf_add (n) (M N : ℕ → ℕ → ℝ) (x) : qf n (fun i j => M i j + N i j) x = qf n M x + qf n N x := by simp [qf, mul_add, add_mul, sum_add_distrib]
lemma qf_sub (n) (M N : ℕ → ℕ → ℝ) (x) : qf n (fun i j => M i j - N i j) x = qf n M x - qf n N x := by simp [qf, mul_sub, sub_mul]
lemma qf_cm (n c) (M : ℕ → ℕ → ℝ) (x) : qf n (fun i j => c * M i j) x = c * qf n M x := by simp only [qf, mul_sum]; exact sum_congr rfl fun _ _ => sum_congr rfl fun _ _ => by ring
lemma qf_sum {ι} (s : Finset ι) (n) (M : ι → ℕ → ℕ → ℝ) (x) : qf n (fun i j => ∑ k ∈ s, M k i j) x = ∑ k ∈ s, qf n (M k) x := by
  simp only [qf, mul_sum, sum_mul]; rw [sum_comm (s := s)]; exact sum_congr rfl fun _ _ => sum_comm
lemma qf_diag (n) (w x : ℕ → ℝ) : qf n (fun i j => if i = j then w i else 0) x = ∑ i ∈ range n, w i * x i^2 := sum_congr rfl fun i h => by simp [mem_range.1 h]; ring
lemma qf_nq (m n) (T : ℕ → ℕ → ℝ) (x) : qf n (fun i j => ∑ k ∈ range m, T k i * T k j) x = nq m n T x := by
  rw [qf_sum]; simp only [nq, qf, dot, sq, sum_mul_sum]; /-> ⊢ ∑ k ∈ range m, ∑ x_1 ∈ range n, ∑ x_2 ∈ range n, x x_1 * (T k x_1 * T k x_2) * x x_2 = ∑ k ∈ range m, ∑ i ∈ range n, ∑ j ∈ range n, T k i * x i * (T k j * x j) -/ exact sum_congr rfl fun _ _ => sum_congr rfl fun _ _ => sum_congr rfl fun _ _ => by ring
lemma qf_comp (m n G) (T : ℕ → ℕ → ℝ) (x) : qf m G (fun k => dot n (T k) x) = qf n (fun i j => dot m (fun k => T k i) fun k => dot m (G k) fun l => T l j) x := by
  simp only [qf_dot, dot_swap m n T]; rw [dot_comm, dot_swap m n T, dot_comm]; congr 1; ext i; /-> i : ℕ  ⊢ (dot m (fun i => dot n (fun j => dot m (G i) fun k => T k j) x) fun k => T k i) = dot n (fun j => …) x -/ rw [dot_comm, dot_swap]
lemma nq_comp (r m n R) (T : ℕ → ℕ → ℝ) (x) : nq r m R (fun k => dot n (T k) x) = nq r n (fun k j => dot m (R k) fun l => T l j) x := by simp only [nq, dot_swap m n T]
lemma qf_tri {n} {M : ℕ → ℕ → ℝ} (h : ∀ i j, M i j = M j i) (x) : qf n (fun i j => if i < j then 0 else (if i = j then 1 else 2) * M i j) x = qf n M x := by
  have t (N : ℕ → ℕ → ℝ) : qf n N x = (1/2) * qf n (fun i j => N i j + N j i) x := by
    have : qf n (fun i j => N j i) x = qf n N x := by rw [qf, sum_comm]; exact sum_congr rfl fun _ _ => sum_congr rfl fun _ _ => by ring
    rw [qf_add, this]; ring
  rw [t, ← qf_cm]; refine qf_congr _ fun i _ j _ => ?_; rw [h j i]; split_ifs <;> first | omega | ring1
lemma psd_qf {n M} (h : psd n M) (x) : 0 ≤ qf n M x := h x
def Sub1 (m n : ℕ) (T G : ℕ → ℕ → ℝ) := psd m fun i j => (if i = j then 1 else 0) - dot n (T i) fun k => dot n (G k) (T j)
lemma Sub1.use {m n T G} (h : Sub1 m n T G) {a E} (l : ∀ b, 2 * dot n b a ≤ E + qf n G b) : nq m n T a ≤ E := by
  have p := psd_qf h fun k => dot n (T k) a
  --> p : 0 ≤ qf m (fun i j => (if i = j then 1 else 0) - dot n (T i) fun k => dot n (G k) (T j)) fun k => dot n (T k) a
  have q := l fun i => dot m (fun k => T k i) fun k => dot n (T k) a
  --> q : 2 * dot n (fun i => dot m (fun k => T k i) fun k => dot n (T k) a) a ≤ E + qf n G fun i => dot m (fun k => T k i) fun k => dot n (T k) a
  rw [qf_comp, dot_comm, dot_swap] at q; rw [qf_sub, qf_diag _ fun _ => 1] at p
  --> p : 0 ≤ ∑ i ∈ range m, 1 * dot n (T i) a ^ 2 - qf m (fun i j => …) fun k => dot n (T k) a
  --> q : (2 * dot m (fun j => dot n a fun k => T j k) fun k => dot n (T k) a) ≤ E + qf m (fun i j => dot n (fun k => T i k) fun k => dot n (G k) fun l => T j l) fun k => dot n (T k) a
  simp only [one_mul, dot_comm n a] at p q; rw [dot] at q; simp only [← sq] at q; unfold nq; /-> p : 0 ≤ ∑ x ∈ range m, dot n (T x) a ^ 2 - …;  q : 2 * ∑ x ∈ range m, dot n (fun k => T x k) a ^ 2 ≤ …  ⊢ ∑ k ∈ range m, dot n (T k) a ^ 2 ≤ E -/ linarith
lemma dual {m n T} {P : ℕ → P3} {V W : Fn} {δ t} (bv : Bd V) (bw : Bd W) (l : ∀ x, 0 < V x ∧ 1 ≤ V x * W x) (h : Sub1 m n T fun i j => Vf W (Ag δ (P i)) (Ag δ (P j)))
    {u r} (nu : Nice u) (nr : Nice r) (ht : 0 < t) (o : ∀ i < n, Af δ (gg (P i)) r = 0) :
    Vf V (ax u 1 r) (ax u 1 r) ≤ (1+t) * Vf V u u - t * nq m n T (fun i => Af δ (gg (P i)) u) + (1+1/t) * Vf V r r := by
  have np := nu.ax (-1/t) nr
  --> np : Nice (ax u (-1 / t) r)
  have : nq m n T (fun i => Af δ (gg (P i)) u) ≤ Vf V (ax u (-1/t) r) (ax u (-1/t) r) := h.use fun b => by
    --> b : ℕ → ℝ
    --> ⊢ (2 * dot n b fun i => Af δ (gg (P i)) u) ≤ Vf V (ax u (-1 / t) r) (ax u (-1 / t) r) + qf n (fun i j => Vf W (Ag δ (P i)) (Ag δ (P j))) b
    have ob := Ok.lc (fun i => Ag_ok δ (P i)) n b
    --> ob : Ok (lc n b fun i => Ag δ (P i))
    have e : dot n b (fun i => Af δ (gg (P i)) u) = ip (lc n b fun i => Ag δ (P i)) (ax u (-1/t) r) := by
      rw [ip_lc (fun i => Ag_ok ..) np.ok]; refine dot_congr (fun _ _ => rfl) fun i hi => ?_
      --> i : ℕ;  hi : i < n  ⊢ Af δ (gg (P i)) u = ip (Ag δ (P i)) (ax u (-1 / t) r)
      rw [Ag_ip _ _ np, (formA δ).s _ (ax _ _ _), (formA δ).l _ nu nr (gg_nice _), (formA δ).s r, o i hi, (formA δ).s]; /-> ⊢ Af δ u (gg (P i)) = Af δ u (gg (P i)) + -1 / t * 0 -/ ring
    rw [e, qf, ← Vf_lc bw (fun i => Ag_ok ..) (fun i => Ag_ok ..), ip, Vf, Vf, ← integral_const_mul, ← integral_add (bv.ok (np.ok.mul np.ok)).i (bw.ok (ob.mul ob)).i]
    --> ⊢ ∫ (a : Space), 2 * (lc n b (fun i => Ag δ (P i)) a * ax u (-1 / t) r a) ≤ ∫ (a : Space), V a * (ax u (-1 / t) r a * ax u (-1 / t) r a) + W a * (lc n b (fun i => Ag δ (P i)) a * lc n b (fun i => Ag δ (P i)) a)
    refine integral_mono ((ob.mul np.ok).cm 2).i ((bv.ok (np.ok.mul np.ok)).add (bw.ok (ob.mul ob))).i fun x => ?_
    --> x : Space
    --> ⊢ 2 * (lc n b (fun i => Ag δ (P i)) x * ax u (-1 / t) r x) ≤ V x * (ax u (-1 / t) r x * ax u (-1 / t) r x) + W x * (lc n b (fun i => Ag δ (P i)) x * lc n b (fun i => Ag δ (P i)) x)
    dsimp only; generalize lc n b _ x = f; generalize ax u _ r x = g
    --> f g : ℝ  ⊢ 2 * (f * g) ≤ V x * (g * g) + W x * (f * f)
    refine le_of_mul_le_mul_left ?_ (l x).1; /-> ⊢ V x * (2 * (f * g)) ≤ V x * (V x * (g * g) + W x * (f * f)) -/ nlinarith [sq_nonneg (f - V x * g), mul_le_mul_of_nonneg_right (l x).2 (mul_self_nonneg f)]
  rw [bv.V.sq nu nr] at this ⊢
  --> this : (nq m n T fun i => Af δ (gg (P i)) u) ≤ Vf V u u + 2 * (-1 / t) * Vf V u r + (-1 / t) ^ 2 * Vf V r r
  --> ⊢ Vf V u u + 2 * 1 * Vf V u r + 1 ^ 2 * Vf V r r ≤ …
  have := mul_le_mul_of_nonneg_left this ht.le
  --> this : (t * nq m n T fun i => Af δ (gg (P i)) u) ≤ t * (Vf V u u + 2 * (-1 / t) * Vf V u r + (-1 / t) ^ 2 * Vf V r r)
  rw [show t * (Vf V u u + 2*(-1/t)*Vf V u r + (-1/t)^2*Vf V r r) = t*Vf V u u - 2*Vf V u r + 1/t*Vf V r r by field_simp; ring] at this
  --> this : (t * nq m n T fun i => Af δ (gg (P i)) u) ≤ t * Vf V u u - 2 * Vf V u r + 1 / t * Vf V r r
  linarith
lemma Form.crude {B u r t} (b : Form B) (p : ∀ f, 0 ≤ B f f) (nu : Nice u) (nr : Nice r) (ht : 0 < t) : B (ax u 1 r) (ax u 1 r) ≤ (1+t) * B u u + (1+1/t) * B r r := by
  have := mul_nonneg ht.le (p (ax u (-1/t) r)); rw [b.sq nu nr] at this ⊢
  --> this : 0 ≤ t * (B u u + 2 * (-1 / t) * B u r + (-1 / t) ^ 2 * B r r)
  --> ⊢ B u u + 2 * 1 * B u r + 1 ^ 2 * B r r ≤ (1 + t) * B u u + (1 + 1 / t) * B r r
  rw [show t * (B u u + 2*(-1/t)*B u r + (-1/t)^2*B r r) = t*B u u - 2*B u r + 1/t*B r r by field_simp; ring] at this
  --> this : 0 ≤ t * B u u - 2 * B u r + 1 / t * B r r
  linarith
inductive Cert : (Fn → ℝ) → ℝ → Prop
  | nrm (c) : Cert (fun ψ => c * ip ψ ψ) (12*c)
  | pr {ζ : Fn} : Ok ζ → Cert (fun ψ => -ip ζ ψ^2) (-2 * ip ζ ζ)
  | add {q r e f} : Cert q e → Cert r f → Cert (fun ψ => q ψ + r ψ) (e+f)
  | cm {q e c} : Cert q e → 0 ≤ c → Cert (fun ψ => c * q ψ) (c*e)
  | mono {q r : Fn → ℝ} {e f} : Cert q e → (∀ ψ, Nice ψ → q ψ ≤ r ψ) → f ≤ e → Cert r f
lemma Cert.sum {ι} (s : Finset ι) {q : ι → Fn → ℝ} {e : ι → ℝ} (h : ∀ i, Cert (q i) (e i)) : Cert (fun ψ => ∑ i ∈ s, q i ψ) (∑ i ∈ s, e i) := by
  classical
  induction s using Finset.induction with
  --> ⊢ Cert (fun ψ => ∑ i ∈ ∅, q i ψ) (∑ i ∈ ∅, e i)
  | empty => simpa using Cert.nrm 0
  --> a : ι;  ha : a ∉ s;  ih : Cert (fun ψ => ∑ i ∈ s, q i ψ) (∑ i ∈ s, e i)
  --> ⊢ Cert (fun ψ => ∑ i ∈ insert a s, q i ψ) (∑ i ∈ insert a s, e i)
  | insert a s ha ih => simpa [sum_insert ha] using (h a).add ih
end

end
section
open MeasureTheory Finset Real Numerics
noncomputable section
open scoped FourierTransform
def FT (f : Fn) : Space → ℂ := 𝓕 (fun x => (f x : ℂ))
lemma FT_L2 {f : Fn} (h : Ok f) : ∃ F : Lp ℂ 2 (volume : Measure Space), (F =ᵐ[volume] fun x => (f x : ℂ)) ∧ ((𝓕 F : Lp ℂ 2 (volume : Measure Space)) =ᵐ[volume] FT f) := by
  have m : MemLp (fun x => (f x : ℂ)) 2 := ((memLp_two_iff_integrable_sq h.i.1).2 (by simpa [sq] using (h.mul h).i)).ofReal
  have i : Integrable (fun x => (f x : ℂ)) := h.i.ofReal
  refine ⟨m.toLp, m.coeFn_toLp, ?_⟩
  --> ⊢ ↑↑(𝓕 (MemLp.toLp (fun x => ↑(f x)) m)) =ᵐ[volume] FT f
  refine ae_eq_of_integral_contDiff_smul_eq ((Lp.memLp _).locallyIntegrable (by norm_num))
    (Continuous.locallyIntegrable (VectorFourier.fourierIntegral_continuous Real.continuous_fourierChar (by exact continuous_inner) i)) fun g c s => ?_
  --> g : Space → ℝ;  c : ContDiff ℝ (↑⊤) g;  s : HasCompactSupport g
  --> ⊢ ∫ (x : Space), g x • ↑↑(𝓕 (MemLp.toLp (fun x => ↑(f x)) m)) x = ∫ (x : Space), g x • FT f x
  let G : SchwartzMap Space ℂ := (s.comp_left (g := Complex.ofReal) rfl).toSchwartzMap (Complex.ofRealCLM.contDiff.comp c)
  have := congrArg (fun T => T G) (Lp.fourier_toTemperedDistribution_eq m.toLp)
  --> this : (𝓕 (Lp.toTemperedDistribution (MemLp.toLp (fun x => ↑(f x)) m))) G = (Lp.toTemperedDistribution (𝓕 (MemLp.toLp (fun x => ↑(f x)) m))) G
  simp only [TemperedDistribution.fourier_apply, Lp.toTemperedDistribution_apply] at this
  --> this : ∫ (x : Space), (𝓕 G) x • ↑↑(MemLp.toLp (fun x => ↑(f x)) m) x = ∫ (x : Space), G x • ↑↑… x
  refine this.symm.trans ?_
  --> ⊢ ∫ (x : Space), (𝓕 G) x • ↑↑(MemLp.toLp (fun x => ↑(f x)) m) x = ∫ (x : Space), g x • FT f x
  have k := VectorFourier.integral_fourierIntegral_smul_eq_flip (L := innerₗ Space) (μ := volume) Real.continuous_fourierChar continuous_inner G.integrable i
  --> k : ∫ (ξ : Space), VectorFourier.fourierIntegral 𝐞 volume (innerₗ Space) (⇑G) ξ • ↑(f ξ) ∂volume = ∫ (x : Space), G x • VectorFourier.fourierIntegral 𝐞 volume (innerₗ Space).flip (fun x => ↑(f x)) x
  rw [flip_innerₗ] at k
  --> k : … = ∫ (x : Space), G x • VectorFourier.fourierIntegral 𝐞 volume (innerₗ Space) (fun x => ↑(f x)) x
  refine Eq.trans (integral_congr_ae ?_) k
  --> ⊢ (fun x => …) =ᵐ[volume] fun a => VectorFourier.fourierIntegral 𝐞 volume (innerₗ Space) (⇑G) a • ↑(f a)
  filter_upwards [m.coeFn_toLp] with x hx; rw [hx]; /-> x : Space;  hx : ↑↑(MemLp.toLp (fun x => ↑(f x)) m) x = ↑(f x)  ⊢ (𝓕 G) x • ↑(f x) = VectorFourier.fourierIntegral 𝐞 volume (innerₗ Space) (⇑G) x • ↑(f x) -/ rfl
lemma planch {f g : Fn} (h : Ok f) (k : Ok g) : Integrable (fun x => inner ℝ (FT f x) (FT g x)) ∧ ∫ x, inner ℝ (FT f x) (FT g x) = ip f g := by
  obtain ⟨F, a, b⟩ := FT_L2 h; obtain ⟨G, c, d⟩ := FT_L2 k
  --> F : ↥(Lp ℂ 2 volume);  a : ↑↑F =ᵐ[volume] fun x => ↑(f x);  b : ↑↑(𝓕 F) =ᵐ[volume] FT f
  --> G : ↥(Lp ℂ 2 volume);  c : ↑↑G =ᵐ[volume] fun x => ↑(g x);  d : ↑↑(𝓕 G) =ᵐ[volume] FT g
  have e : (fun x => RCLike.re (inner ℂ ((𝓕 F : Lp ℂ 2 volume) x) ((𝓕 G : Lp ℂ 2 volume) x))) =ᵐ[volume] fun x => inner ℝ (FT f x) (FT g x) := by
    filter_upwards [b, d] with x p q; rw [p, q]; /-> x : Space;  p : ↑↑(𝓕 F) x = FT f x;  q : ↑↑(𝓕 G) x = FT g x  ⊢ RCLike.re (inner ℂ (FT f x) (FT g x)) = inner ℝ (FT f x) (FT g x) -/ rfl
  refine ⟨(L2.integrable_inner _ _).re.congr e, ?_⟩
  --> ⊢ ∫ (x : Space), inner ℝ (FT f x) (FT g x) = ip f g
  rw [← integral_congr_ae e, integral_re (L2.integrable_inner _ _), ← L2.inner_def, Lp.inner_fourier_eq, L2.inner_def, ← integral_re (L2.integrable_inner _ _)]
  --> ⊢ ∫ (x : Space), RCLike.re (inner ℂ (↑↑F x) (↑↑G x)) = ip f g
  refine integral_congr_ae ?_; filter_upwards [a, c] with x p q; /-> x : Space;  p : ↑↑F x = ↑(f x);  q : ↑↑G x = ↑(g x)  ⊢ RCLike.re (inner ℂ (↑↑F x) (↑↑G x)) = f x * g x -/ simp [p, q, mul_comm]
lemma smc {E} [NormedAddCommGroup E] [NormedSpace ℝ E] {f : Fn} (h : Integrable f) (c : E) : Integrable fun x => f x • c := h.smul_const c
lemma FT_D {f : Fn} (h : Nice f) (d w) : ‖FT (D d f) w‖^2 = 4*π^2*(w d)^2 * ‖FT f w‖^2 := by
  have hd (x) := Complex.ofRealCLM.hasFDerivAt.comp x (h.df x).hasFDerivAt
  --> hd : ∀ (x : Space), HasFDerivAt (⇑Complex.ofRealCLM ∘ f) (Complex.ofRealCLM ∘SL fderiv ℝ f x) x
  have e : fderiv ℝ (fun x => (f x : ℂ)) = fun x => ∑ d, D d f x • Complex.ofRealCLM.comp (EuclideanSpace.proj d) := by
    funext x; refine (hd x).fderiv.trans ?_; ext v
    --> x v : Space
    --> ⊢ (Complex.ofRealCLM ∘SL fderiv ℝ f x) v = (∑ d, D d f x • Complex.ofRealCLM ∘SL EuclideanSpace.proj d) v
    have : v = ∑ d, v d • EuclideanSpace.single d (1:ℝ) := by ext i; /-> i : Fin 3  ⊢ v.ofLp i = (∑ d, v.ofLp d • EuclideanSpace.single d 1).ofLp i -/ fin_cases i <;> simp [Fin.sum_univ_three]
    conv_lhs => rw [this]
    --> ⊢ … (∑ d, v.ofLp d • EuclideanSpace.single d 1) = …
    simp [D, mul_comm]
  have i : Integrable (fderiv ℝ (fun x => (f x : ℂ))) := by rw [e]; refine integrable_finset_sum (f := fun d x => D d f x • Complex.ofRealCLM.comp (EuclideanSpace.proj d)) _ fun d _ => ?_; /-> x✝ : d ∈ univ  ⊢ Integrable (fun x => D d f x • Complex.ofRealCLM ∘SL EuclideanSpace.proj d) volume -/ exact smc (h.d d).i _
  have := congrArg (fun T => T w (EuclideanSpace.single d 1)) (Real.fourier_fderiv (f := fun x => (f x : ℂ)) h.ok.i.ofReal (fun x => (hd x).differentiableAt) i)
  --> this : (𝓕 (fderiv ℝ fun x => ↑(f x)) w) (EuclideanSpace.single d 1) = (VectorFourier.fourierSMulRight (-innerSL ℝ) (𝓕 fun x => ↑(f x)) w) (EuclideanSpace.single d 1)
  beta_reduce at this; rw [Real.fourier_continuousLinearMap_apply i] at this
  --> this : 𝓕 (fun x => (fderiv ℝ (fun x => ↑(f x)) x) (EuclideanSpace.single d 1)) w = …
  have k : (fun x => fderiv ℝ (fun x => (f x : ℂ)) x (EuclideanSpace.single d 1)) = fun x => (D d f x : ℂ) := by ext x; /-> x : Space  ⊢ (fderiv ℝ (fun x => ↑(f x)) x) (EuclideanSpace.single d 1) = ↑(D d f x) -/ exact congrArg (fun T => T (EuclideanSpace.single d 1)) (hd x).fderiv
  rw [k] at this; rw [FT, this]
  --> this : 𝓕 (fun x => ↑(D d f x)) w = …
  --> ⊢ ‖(VectorFourier.fourierSMulRight (-innerSL ℝ) (𝓕 fun x => ↑(f x)) w) (EuclideanSpace.single d 1)‖ ^ 2 = …
  have z : (innerSL ℝ w) (EuclideanSpace.single d 1) = w d := by simp [EuclideanSpace.inner_single_right]
  rw [VectorFourier.fourierSMulRight_apply, ContinuousLinearMap.neg_apply, ContinuousLinearMap.neg_apply]; erw [z]
  --> ⊢ ‖-(2 * ↑π * Complex.I) • -w.ofLp d • 𝓕 (fun x => ↑(f x)) w‖ ^ 2 = 4 * π ^ 2 * w.ofLp d ^ 2 * ‖FT f w‖ ^ 2
  simp only [norm_smul, mul_pow, FT, norm_neg, norm_mul, Complex.norm_I, Complex.norm_real, Real.norm_eq_abs, sq_abs, Complex.norm_ofNat]; /-> ⊢ 2 ^ 2 * π ^ 2 * 1 ^ 2 * (w.ofLp d ^ 2 * ‖𝓕 (fun x => ↑(f x)) w‖ ^ 2) = 4 * π ^ 2 * w.ofLp d ^ 2 * ‖𝓕 (fun x => ↑(f x)) w‖ ^ 2 -/ ring
lemma e3_ok {a} (h : 0 < a) (p) : Ok (e3 a p) := by rw [e3_p3]; /-> ⊢ Ok (p3 fun d => e1 a (p.ofLp d)) -/ exact p3_ok fun d => by have := g1_ok h (p d) 0; unfold g1 at this; unfold e1; /-> d : Fin 3;  this : Ok fun x => (x - p.ofLp d) ^ 0 * rexp (-(a * (x - p.ofLp d) ^ 2))  ⊢ Ok fun x => rexp (-(a * (x - p.ofLp d) ^ 2)) -/ simpa using this
lemma FT_conv {f : Fn} (h : Ok f) {a} (ha : 0 < a) : Ok (fun x => ip (e3 a x) f) ∧ ∀ w, FT (fun x => ip (e3 a x) f) w = (√(π/a)^3 * exp (-π^2*‖w‖^2/a)) • FT f w := by
  have e (x) : ip (e3 a x) f = ∫ y, f y * e3 a 0 (x-y) := by simp [ip, e3, r2_eq, norm_sub_rev, mul_comm]
  refine ⟨⟨⟨(((e3_bd2 ha.le).mul (h.bd.cmp measurable_snd)).m.stronglyMeasurable.integral_prod_right').measurable, ∫ y, ‖f y‖, fun x => ?_⟩, ?_⟩, fun w => ?_⟩
  --> x : Space  ⊢ |ip (e3 a x) f| ≤ ∫ (y : Space), ‖f y‖
  · refine norm_integral_le_of_norm_le h.i.norm (ae_of_all _ fun y => ?_) (G := ℝ)
    --> y : Space  ⊢ ‖e3 a x y * f y‖ ≤ ‖f y‖
    rw [norm_mul]; /-> ⊢ ‖e3 a x y‖ * ‖f y‖ ≤ ‖f y‖ -/ exact mul_le_of_le_one_left (norm_nonneg _) (by simpa [e3] using mul_nonneg ha.le (r2_pos _ _))
  --> ⊢ Integrable (fun x => ip (e3 a x) f) volume
  · simp only [e]; /-> ⊢ Integrable (fun x => ∫ (y : Space), f y * e3 a 0 (x - y)) volume -/ exact h.i.integrable_convolution (ContinuousLinearMap.mul ℝ ℝ) (e3_ok ha 0).i
  --> w : Space
  · have k := Real.fourier_mul_convolution_eq (R := ℂ) (f₁ := fun x => (f x : ℂ)) (f₂ := fun x => (e3 a 0 x : ℂ)) h.i.ofReal (e3_ok ha 0).i.ofReal w
    --> k : 𝓕 (MeasureTheory.convolution (fun x => ↑(f x)) (fun x => ↑(e3 a 0 x)) (ContinuousLinearMap.mul ℂ ℂ) volume) w = 𝓕 (fun x => ↑(f x)) w * 𝓕 (fun x => ↑(e3 a 0 x)) w
    have g := fourier_gaussian_innerProductSpace (b := a) (by simpa) w
    --> g : 𝓕 (fun v => Complex.exp (-↑a * ↑‖v‖ ^ 2)) w = (↑π / ↑a) ^ (↑(Module.finrank ℝ Space) / 2) * Complex.exp (-↑π ^ 2 * ↑‖w‖ ^ 2 / ↑a)
    rw [show (fun v : Space => Complex.exp (-a * ‖v‖^2)) = fun x => (e3 a 0 x : ℂ) by ext; simp [e3, r2_eq]] at g
    --> g : 𝓕 (fun x => ↑(e3 a 0 x)) w = …
    rw [g] at k; refine Eq.trans ?_ (k.trans ?_)
    --> k : … = 𝓕 (fun x => ↑(f x)) w * ((↑π / ↑a) ^ (↑(Module.finrank ℝ Space) / 2) * Complex.exp (-↑π ^ 2 * ↑‖w‖ ^ 2 / ↑a))
    --> ⊢ FT (fun x => ip (e3 a x) f) w = 𝓕 (MeasureTheory.convolution (fun x => ↑(f x)) (fun x => ↑(e3 a 0 x)) (ContinuousLinearMap.mul ℂ ℂ) volume) w
    · unfold FT; refine congrArg (fun u : Space → ℂ => 𝓕 u w) ?_; funext x; simp only [e, convolution_def, ← integral_complex_ofReal]; /-> x : Space  ⊢ ∫ (x_1 : Space), ↑(f x_1 * e3 a 0 (x - x_1)) = ∫ (t : Space), ((ContinuousLinearMap.mul ℂ ℂ) ↑(f t)) ↑(e3 a 0 (x - t)) -/ simp
    --> k : … = 𝓕 (fun x => ↑(f x)) w * ((↑π / ↑a) ^ (↑(Module.finrank ℝ Space) / 2) * Complex.exp (-↑π ^ 2 * ↑‖w‖ ^ 2 / ↑a))
    --> ⊢ 𝓕 (fun x => ↑(f x)) w * ((↑π / ↑a) ^ (↑(Module.finrank ℝ Space) / 2) * Complex.exp (-↑π ^ 2 * ↑‖w‖ ^ 2 / ↑a)) = …
    · have : √(π/a)^3 = (π/a)^(3/2:ℝ) := by rw [sqrt_eq_rpow, ← rpow_natCast, ← rpow_mul (by positivity)]; /-> ⊢ (π / a) ^ (1 / 2 * ↑3) = (π / a) ^ (3 / 2) -/ norm_num
      rw [this, Complex.real_smul, Complex.ofReal_mul, Complex.ofReal_cpow (by positivity), mul_comm]; /-> ⊢ … * … * 𝓕 (fun x => ↑(f x)) w = ↑(π / a) ^ ↑(3 / 2) * ↑(rexp (-π ^ 2 * ‖w‖ ^ 2 / a)) * FT f w -/ simp [FT]
def Gram (ε : ℝ) (G : GS) (f g : Fn) := ε * ip f g + ∑ k ∈ range G.n, G.c k / √(π/(1/(4*G.a k)))^3 * Kf (e3 (1/(4*G.a k))) f g
structure Green (δ ε : ℝ) (G : GS) : Prop where
  d : 0 < δ
  a : ∀ k < G.n, 0 < G.a k
  l : ∀ s, 0 ≤ s → 1 ≤ (δ + s/2) * (ε + G.v s)
def HI {α} [MeasureSpace α] (f : α → ℝ) (v : ℝ) := Integrable f ∧ ∫ x, f x = v
section
variable {α : Type*} [MeasureSpace α] {f g : α → ℝ} {u v : ℝ}
lemma HI.add (h : HI f u) (k : HI g v) : HI (fun x => f x + g x) (u+v) := ⟨h.1.add k.1, by rw [integral_add h.1 k.1, h.2, k.2]⟩
lemma HI.sub (h : HI f u) (k : HI g v) : HI (fun x => f x - g x) (u-v) := ⟨h.1.sub k.1, by rw [integral_sub h.1 k.1, h.2, k.2]⟩
lemma HI.cm (h : HI f u) (c) : HI (fun x => c * f x) (c*u) := ⟨h.1.const_mul c, by rw [integral_const_mul, h.2]⟩
lemma HI.sum {ι} (s : Finset ι) {f : ι → α → ℝ} {u : ι → ℝ} (h : ∀ i ∈ s, HI (f i) (u i)) : HI (fun x => ∑ i ∈ s, f i x) (∑ i ∈ s, u i) := …  -- left out, as it's much like another proof
lemma HI.le (h : HI f u) (k : HI g v) (l : ∀ x, f x ≤ g x) : u ≤ v := h.2 ▸ k.2 ▸ integral_mono h.1 k.1 l
lemma Ok.hi (h : Ok f) : HI f (∫ x, f x) := ⟨h.i, rfl⟩
end
lemma Green.ineq {δ ε G} (H : Green δ ε G) {f ψ} (h : Ok f) (k : Nice ψ) : 2 * ip f ψ ≤ Af δ ψ ψ + Gram ε G f f := by
  have P {f g : Fn} (h : Ok f) (k : Ok g) : HI _ _ := planch h k
  --> P : ∀ {f g : Space → ℝ}, Ok f → Ok g → HI (fun x => inner ℝ (FT f x) (FT g x)) (ip f g)
  have K (g) (hg : g ∈ range G.n) : HI (fun w => G.c g * exp (-(G.a g * (4*π^2*‖w‖^2))) * ‖FT f w‖^2) (G.c g / √(π/(1/(4*G.a g)))^3 * Kf (e3 (1/(4*G.a g))) f f) := by
    have a0 := H.a g (mem_range.1 hg)
    --> a0 : 0 < G.a g
    obtain ⟨o, e⟩ := FT_conv h (a := 1/(4*G.a g)) (by positivity)
    --> o : Ok fun x => ip (e3 (1 / (4 * G.a g)) x) f
    --> e : ∀ (w : Space), FT (fun x => ip (e3 (1 / (4 * G.a g)) x) f) w = (√(π / (1 / (4 * G.a g))) ^ 3 * rexp (-π ^ 2 * ‖w‖ ^ 2 / (1 / (4 * G.a g)))) • FT f w
    rw [Kf_it (e3_bd2 (by positivity)) h h]
    --> ⊢ HI … (… * ∫ (x : Space), f x * ip (e3 (1 / (4 * G.a g)) x) f)
    have := (P h o).cm (G.c g / √(π/(1/(4*G.a g)))^3)
    --> this : HI (fun x => G.c g / √(π / (1 / (4 * G.a g))) ^ 3 * inner ℝ (FT f x) (FT (fun x => ip (e3 (1 / (4 * G.a g)) x) f) x)) (G.c g / √(π / (1 / (4 * G.a g))) ^ 3 * ip f fun x => ip (e3 (1 / (4 * G.a g)) x) f)
    refine cast (congrArg₂ HI ?_ rfl) this; ext w
    --> w : Space
    --> ⊢ … * inner ℝ (FT f w) (FT (fun x => ip (e3 (1 / (4 * G.a g)) x) f) w) = G.c g * rexp (-(G.a g * (4 * π ^ 2 * ‖w‖ ^ 2))) * ‖FT f w‖ ^ 2
    rw [e, real_inner_smul_right, real_inner_self_eq_norm_sq, show -π^2*‖w‖^2/(1/(4*G.a g)) = -(G.a g * (4*π^2*‖w‖^2)) by field_simp]
    --> ⊢ … * (√(π / (1 / (4 * G.a g))) ^ 3 * … * ‖FT f w‖ ^ 2) = G.c g * rexp (-(G.a g * (4 * π ^ 2 * ‖w‖ ^ 2))) * ‖FT f w‖ ^ 2
    have : 0 < √(π/(1/(4*G.a g))) := by positivity
    generalize √(π/(1/(4*G.a g))) = z at *; /-> z : ℝ;  e : ∀ (w : Space), … = (z ^ 3 * …) • FT f w;  this✝ : HI (fun x => G.c g / z ^ 3 * …) (G.c g / z ^ 3 * …);  this : 0 < z  ⊢ G.c g / z ^ 3 * (z ^ 3 * … * ‖FT f w‖ ^ 2) = … -/ field_simp
  simp only [Af, Aw, Tf, Vf_const, one_mul]
  --> ⊢ 2 * ip f ψ ≤ 1 / 2 * ∑ x, ip (D x ψ) (D x ψ) + δ * ip ψ ψ + Gram ε G f f
  refine ((P h k.ok).cm 2).le ((((HI.sum univ fun d _ => P (k.d d) (k.d d)).cm _).add ((P k.ok k.ok).cm δ)).add (((P h h).cm ε).add (HI.sum _ K))) fun w => ?_
  --> w : Space
  --> ⊢ 2 * inner ℝ (FT f w) (FT ψ w) ≤ 1 / 2 * ∑ i, inner ℝ (FT (D i ψ) w) (FT (D i ψ) w) + δ * inner ℝ (FT ψ w) (FT ψ w) + (ε * inner ℝ (FT f w) (FT f w) + ∑ i ∈ range G.n, G.c i * rexp (-(G.a i * (4 * π ^ 2 * ‖w‖ ^ 2))) * ‖FT f w‖ ^ 2)
  have n : ∑ d, w d ^ 2 = ‖w‖^2 := by simp [EuclideanSpace.norm_sq_eq]
  simp only [real_inner_self_eq_norm_sq, FT_D k, ← sum_mul, ← mul_sum, n]
  --> ⊢ 2 * inner ℝ (FT f w) (FT ψ w) ≤ 1 / 2 * (4 * π ^ 2 * ‖w‖ ^ 2 * ‖FT ψ w‖ ^ 2) + δ * ‖FT ψ w‖ ^ 2 + (ε * ‖FT f w‖ ^ 2 + (∑ i ∈ range G.n, …) * ‖FT f w‖ ^ 2)
  have l := H.l (4*π^2*‖w‖^2) (by positivity); have := H.d
  --> l : 1 ≤ (δ + 4 * π ^ 2 * ‖w‖ ^ 2 / 2) * (ε + G.v (4 * π ^ 2 * ‖w‖ ^ 2));  this : 0 < δ
  have p : 0 < δ + 4*π^2*‖w‖^2/2 := by positivity
  unfold GS.v at l; generalize 4*π^2*‖w‖^2 = s at *
  --> s : ℝ;  l : 1 ≤ (δ + s / 2) * (ε + ∑ g ∈ range G.n, G.c g * rexp (-(G.a g * s)));  p : 0 < δ + s / 2
  --> ⊢ 2 * inner ℝ (FT f w) (FT ψ w) ≤ 1 / 2 * (s * ‖FT ψ w‖ ^ 2) + δ * ‖FT ψ w‖ ^ 2 + (ε * ‖FT f w‖ ^ 2 + (∑ i ∈ range G.n, G.c i * rexp (-(G.a i * s))) * ‖FT f w‖ ^ 2)
  refine (mul_le_mul_of_nonneg_left (real_inner_le_norm _ _) (by norm_num)).trans (le_of_mul_le_mul_left ?_ p)
  --> ⊢ (δ + s / 2) * (2 * (‖FT f w‖ * ‖FT ψ w‖)) ≤ (δ + s / 2) * (… + …)
  linarith [sq_nonneg (‖FT f w‖ - (δ+s/2)*‖FT ψ w‖), mul_le_mul_of_nonneg_right l (sq_nonneg ‖FT f w‖)]
lemma Green.res {δ ε G} (H : Green δ ε G) {f φ : ℕ → Fn} (h : ∀ i, Ok (f i)) (np : ∀ i, Nice (φ i)) {k n R} (S : Sub1 k n R fun i j => Af δ (φ i) (φ j))
    {r} (nr : Nice r) (o : ∀ i < n, Af δ (φ i) r = 0) (m c) : 2 * dot m c (fun j => ip (f j) r) ≤ Af δ r r +
    qf m (fun i j => Gram ε G (f i) (f j) - ∑ l ∈ range k, dot n (R l) (fun a => ip (f i) (φ a)) * dot n (R l) (fun a => ip (f j) (φ a))) c := by
  have := S.use (a := fun a => dot m (fun j => ip (f j) (φ a)) c) (E := Af δ r r + qf m (fun i j => Gram ε G (f i) (f j)) c - 2 * dot m c (fun j => ip (f j) r)) fun b => by
    --> b : ℕ → ℝ
    --> ⊢ (2 * dot n b fun a => dot m (fun j => ip (f j) (φ a)) c) ≤ (Af δ r r + qf m (fun i j => Gram ε G (f i) (f j)) c - 2 * dot m c fun j => ip (f j) r) + qf n (fun i j => Af δ (φ i) (φ j)) b
    have nb := Nice.lc np n b; have oc := Ok.lc h m c
    --> nb : Nice (lc n b φ);  oc : Ok (lc m c f)
    have := H.ineq oc (nr.ax 1 nb)
    --> this : 2 * ip (lc m c f) (ax r 1 (lc n b φ)) ≤ Af δ (ax r 1 (lc n b φ)) (ax r 1 (lc n b φ)) + Gram ε G (lc m c f) (lc m c f)
    have F := (Bd.const (α := Space) 1).V
    --> F : Form (Vf fun x => 1)
    have e1 : Af δ r (lc n b φ) = 0 := by rw [(formA δ).s, (formA δ).lc np nr]; /-> ⊢ ∑ i ∈ range n, b i * Af δ (φ i) r = 0 -/ exact sum_eq_zero fun i hi => by simp [o i (mem_range.1 hi)]
    have e2 := Vf_ax (Bd.const 1) 1 nr.ok nb.ok oc; have e3 := Vf_lc (Bd.const 1) h h m m c c
    --> e2 : Vf (fun x => 1) (ax r 1 (lc n b φ)) (lc m c f) = Vf (fun x => 1) r (lc m c f) + 1 * Vf (fun x => 1) (lc n b φ) (lc m c f)
    --> e3 : Vf (fun x => 1) (lc m c f) (lc m c f) = ∑ i ∈ range m, ∑ j ∈ range m, c i * Vf (fun x => 1) (f i) (f j) * c j
    simp only [Vf_const, one_mul] at e2 e3
    --> e2 : ip (ax r 1 (lc n b φ)) (lc m c f) = ip r (lc m c f) + ip (lc n b φ) (lc m c f)
    --> e3 : ip (lc m c f) (lc m c f) = ∑ x ∈ range m, ∑ x_1 ∈ range m, c x * ip (f x) (f x_1) * c x_1
    have e4 : Gram ε G (lc m c f) (lc m c f) = qf m (fun i j => Gram ε G (f i) (f j)) c := by
      simp only [Gram, qf_add, qf_sum, qf_cm, e3]; congr 1; refine sum_congr rfl fun g _ => ?_
      --> g : ℕ;  x✝ : g ∈ range G.n
      --> ⊢ G.c g / √(π / (1 / (4 * G.a g))) ^ 3 * Kf (_root_.e3 (1 / (4 * G.a g))) (lc m c f) (lc m c f) = G.c g / √(π / (1 / (4 * G.a g))) ^ 3 * qf m (fun i j => Kf (_root_.e3 (1 / (4 * G.a g))) (f i) (f j)) c
      rw [Kf_lc (e3_bd2 (by have := G.h g; positivity)) h h, qf]
    have e5 : ip (lc n b φ) (lc m c f) = dot n b fun a => dot m (fun j => ip (f j) (φ a)) c := by
      rw [ip_lc (fun i => (np i).ok) oc]; refine dot_congr (fun _ _ => rfl) fun i _ => ?_; /-> i : ℕ;  x✝ : i < n  ⊢ ip (φ i) (lc m c f) = dot m (fun j => ip (f j) (φ i)) c -/ rw [ip_comm, ip_lc h (np i).ok, dot_comm, dot]
    rw [(formA δ).sq nr nb, e1, (formA δ).qf np, ip_comm, e2, e4, e5, ip_comm, ip_lc h nr.ok] at this
    --> this : 2 * (∑ i ∈ range m, c i * ip (f i) r + dot n b fun a => dot m (fun j => ip (f j) (φ a)) c) ≤ Af δ r r + 2 * 1 * 0 + 1 ^ 2 * qf n (fun i j => Af δ (φ i) (φ j)) b + qf m (fun i j => Gram ε G (f i) (f j)) c
    rw [dot.eq_1 m c]; /-> ⊢ … ≤ … - 2 * ∑ i ∈ range m, c i * ip (f i) r + … -/ linarith
  --> this : (nq k n R fun a => dot m (fun j => ip (f j) (φ a)) c) ≤ Af δ r r + qf m (fun i j => Gram ε G (f i) (f j)) c - 2 * dot m c fun j => ip (f j) r
  rw [nq_comp] at this; rw [qf_sub, qf_nq k m fun l i => dot n (R l) (fun a => ip (f i) (φ a))]; /-> this : nq k m (fun k j => dot n (R k) fun l => ip (f j) (φ l)) c ≤ …  ⊢ (2 * dot m c fun j => ip (f j) r) ≤ Af δ r r + (qf m (fun i j => Gram ε G (f i) (f j)) c - nq k m (fun l i => dot n (R l) fun a => ip (f i) (φ a)) c) -/ linarith
end

end
section
open MeasureTheory Finset Real Numerics
noncomputable section
lemma Bd.int {α} [MeasureSpace α] {f : α → ℝ} (h : Bd f) {μ : Measure α} [IsFiniteMeasure μ] : Integrable f μ :=
  Integrable.of_bound h.m.aestronglyMeasurable _ (ae_of_all _ h.b.choose_spec)
def PI {α} [MeasureSpace α] (μ : Measure α) (f G : α → ℝ) := ∫ x, f x * f x ∂μ ≤ (∫ x, f x ∂μ)^2 / μ.real Set.univ + ∫ x, G x ∂μ
lemma var_eq {α} [MeasureSpace α] {f : α → ℝ} (h : Bd f) (μ : Measure α) [IsFiniteMeasure μ] (m : ℝ) :
    ∫ x, (f x - m) * (f x - m) ∂μ = ∫ x, f x * f x ∂μ - 2*m*∫ x, f x ∂μ + μ.real Set.univ * m^2 := by
  simp only [show ∀ x, (f x - m) * (f x - m) = f x * f x - 2*m*f x + m^2 from fun x => by ring]
  --> ⊢ ∫ (x : α), f x * f x - 2 * m * f x + m ^ 2 ∂μ = …
  rw [integral_add (Bd.int (by fun_prop)) (by simp), integral_sub (Bd.int (by fun_prop)) (Bd.int (by fun_prop)), integral_const_mul]; /-> ⊢ ∫ (a : α), f a * f a ∂μ - 2 * m * ∫ (a : α), f a ∂μ + ∫ (a : α), m ^ 2 ∂μ = … -/ simp
lemma poin1 {f f' : ℝ → ℝ} {l h k : ℝ} (b : Bd f) (b' : Bd f') (d : ∀ x, HasDerivAt f (f' x) x) (lh : l < h) (k0 : 0 < k) (kh : k * (h-l) < π) :
    PI (volume.restrict (Set.Ioc l h)) f fun x => (k^2)⁻¹ * (f' x * f' x) := by
  have c : Continuous f := continuous_iff_continuousAt.2 fun x => (d x).continuousAt
  have M : (volume.restrict (Set.Ioc l h)).real Set.univ = h - l := by simp [lh.le]
  have hl := sub_pos.2 lh
  --> hl : 0 < h - l
  obtain ⟨m, hm⟩ : ∃ m, ∫ x in Set.Ioc l h, f x = m * (h-l) := ⟨_, (div_mul_cancel₀ _ hl.ne').symm⟩
  let g (x) := ∫ t in l..x, (f t - m)
  have dg (x) : HasDerivAt g (f x - m) x := ((c.sub continuous_const).integral_hasStrictDerivAt l x).hasDerivAt
  have g0 : g l = 0 := by simp [g]
  have g1 : g h = 0 := by simp only [g]; rw [intervalIntegral.integral_of_le lh.le, integral_sub b.int (Bd.const m).int, hm, integral_const, M]; /-> ⊢ m * (h - l) - (h - l) • m = 0 -/ simp [mul_comm]
  have cs (x) (hx : x ∈ Set.Icc l h) : cos (k*(x-(l+h)/2)) ≠ 0 := (cos_pos_of_mem_Ioo ⟨by nlinarith [hx.1], by nlinarith [hx.2]⟩).ne'
  have dd (x) (hx) := (((dg x).fun_mul ((d x).sub_const m)).const_mul (2*k^2)).fun_add ((((hasDerivAt_tan (cs x hx)).comp x (((hasDerivAt_id' x).sub_const ((l+h)/2)).const_mul k)).fun_mul ((dg x).fun_mul (dg x))).const_mul (k^3)) |>.fun_neg
  --> dd : ∀ x ∈ Set.Icc l h, HasDerivAt (fun i => -(2 * k ^ 2 * (g i * (f i - m)) + k ^ 3 * ((tan ∘ fun y => k * (y - (l + h) / 2)) i * (g i * g i)))) (-(2 * k ^ 2 * ((f x - m) * (f x - m) + g x * f' x) + k ^ 3 * (1 / cos (k * (x - (l + h) / 2)) ^ 2 * (k * 1) * (g x * g x) + (tan ∘ fun y => k * (y - (l + h) / 2)) x * ((f x - m) * g x + g x * (f x - m))))) x
  have := intervalIntegral.sub_le_integral_of_hasDeriv_right_of_le (φ := fun x => f' x * f' x - k^2 * ((f x - m) * (f x - m))) lh.le (fun x hx => (dd x hx).continuousAt.continuousWithinAt)
    (fun x hx => (dd x (Set.Ioo_subset_Icc_self hx)).hasDerivWithinAt) (Bd.int (by fun_prop)) fun x hx => by
      --> x : ℝ;  hx : x ∈ Set.Ioo l h
      --> ⊢ -(2 * k ^ 2 * ((f x - m) * (f x - m) + g x * f' x) + k ^ 3 * (1 / cos (k * (x - (l + h) / 2)) ^ 2 * (k * 1) * (g x * g x) + (tan ∘ fun y => k * (y - (l + h) / 2)) x * ((f x - m) * g x + g x * (f x - m)))) ≤ f' x * f' x - k ^ 2 * ((f x - m) * (f x - m))
      rw [← inv_one_add_tan_sq (cs x (Set.Ioo_subset_Icc_self hx))]; simp only [Function.comp, one_div, inv_inv]
      --> ⊢ -(… + k ^ 3 * ((1 + tan (k * (x - (l + h) / 2)) ^ 2) * (k * 1) * (g x * g x) + tan (k * (x - (l + h) / 2)) * ((f x - m) * g x + g x * (f x - m)))) ≤ …
      nlinarith [sq_nonneg (f' x + k^2*g x), sq_nonneg (k*(f x - m + k*tan (k*(x-(l+h)/2))*g x))]
  --> this : -(2 * k ^ 2 * (g h * (f h - m)) + k ^ 3 * ((tan ∘ fun y => k * (y - (l + h) / 2)) h * (g h * g h))) - -(2 * k ^ 2 * (g l * (f l - m)) + k ^ 3 * ((tan ∘ fun y => k * (y - (l + h) / 2)) l * (g l * g l))) ≤ ∫ (y : ℝ) in l..h, f' y * f' y - k ^ 2 * ((f y - m) * (f y - m))
  rw [intervalIntegral.integral_of_le lh.le, integral_sub (Bd.int (by fun_prop)) (Bd.int (by fun_prop)), integral_const_mul, var_eq b, hm, M, g0, g1] at this
  --> this : -(2 * k ^ 2 * (0 * (f h - m)) + k ^ 3 * (… * (0 * 0))) - -(2 * k ^ 2 * (0 * (f l - m)) + k ^ 3 * (… * (0 * 0))) ≤ ∫ (a : ℝ) in Set.Ioc l h, f' a * f' a ∂volume - k ^ 2 * (∫ (x : ℝ) in Set.Ioc l h, f x * f x ∂volume - 2 * m * (m * (h - l)) + (h - l) * m ^ 2)
  rw [PI, M, hm, integral_const_mul, show (m*(h-l))^2/(h-l) = m^2*(h-l) by field_simp, ← sub_le_iff_le_add', le_inv_mul_iff₀ (by positivity)]; /-> ⊢ k ^ 2 * ((∫ (x : ℝ) in Set.Ioc l h, f x * f x) - m ^ 2 * (h - l)) ≤ ∫ (a : ℝ) in Set.Ioc l h, f' a * f' a -/ linarith
lemma PI.prod {α β} [MeasureSpace α] [MeasureSpace β] {μ : Measure α} {ν : Measure β} [IsFiniteMeasure μ] [IsFiniteMeasure ν] (ha : 0 < μ.real Set.univ) (hb : 0 < ν.real Set.univ)
    {f G H : α × β → ℝ} (bf : Bd f) (bG : Bd G) (bH : Bd H) (p : ∀ y, PI μ (fun x => f (x,y)) fun x => G (x,y)) (q : ∀ x, PI ν (fun y => f (x,y)) fun y => H (x,y)) :
    PI (μ.prod ν) f fun z => G z + H z := by
  have M : (μ.prod ν).real Set.univ = μ.real Set.univ * ν.real Set.univ := by rw [← Set.univ_prod_univ, measureReal_prod_prod]
  unfold PI at *; rw [M]
  --> p : ∀ (y : β), ∫ (x : α), (fun x => f (x, y)) x * (fun x => f (x, y)) x ∂μ ≤ (∫ (x : α), (fun x => f (x, y)) x ∂μ) ^ 2 / μ.real Set.univ + ∫ (x : α), (fun x => G (x, y)) x ∂μ
  --> q : ∀ (x : α), ∫ (x_1 : β), (fun y => f (x, y)) x_1 * (fun y => f (x, y)) x_1 ∂ν ≤ (∫ (x_1 : β), (fun y => f (x, y)) x_1 ∂ν) ^ 2 / ν.real Set.univ + ∫ (x_1 : β), (fun y => H (x, y)) x_1 ∂ν
  --> ⊢ ∫ (x : α × β), f x * f x ∂μ.prod ν ≤ (∫ (x : α × β), f x ∂μ.prod ν) ^ 2 / (μ.real Set.univ * ν.real Set.univ) + ∫ (x : α × β), (fun z => G z + H z) x ∂μ.prod ν
  let F (x) := ∫ y, f (x,y) ∂ν
  have bF : Bd F := ⟨bf.m.stronglyMeasurable.integral_prod_right'.measurable, _, fun x => norm_integral_le_of_norm_le_const (f := fun y => f (x,y)) (ae_of_all _ fun y => bf.b.choose_spec _)⟩
  obtain ⟨m, hm⟩ : ∃ m, ∫ x, F x ∂μ = m * μ.real Set.univ := ⟨_, (div_mul_cancel₀ _ ha.ne').symm⟩
  have V := var_eq bF μ m
  --> V : ∫ (x : α), (F x - m) * (F x - m) ∂μ = ∫ (x : α), F x * F x ∂μ - 2 * m * ∫ (x : α), F x ∂μ + μ.real Set.univ * m ^ 2
  have z : ∫ x, F x - m ∂μ = 0 := by rw [integral_sub bF.int (by simp), hm]; /-> ⊢ m * μ.real Set.univ - ∫ (a : α), m ∂μ = 0 -/ simp [mul_comm]
  set a := μ.real Set.univ; set b := ν.real Set.univ with eb
  --> ⊢ ∫ (x : α × β), f x * f x ∂μ.prod ν ≤ (∫ (x : α × β), f x ∂μ.prod ν) ^ 2 / (a * b) + …
  have s1 (y) : 2*b*∫ x, (F x - m) * f (x,y) ∂μ ≤ ∫ x, (F x - m) * (F x - m) ∂μ + b^2 * ∫ x, G (x,y) ∂μ := by
    have bs : Bd fun x => f (x,y) := bf.cmp (by fun_prop)
    obtain ⟨n, hn⟩ : ∃ n, ∫ x, f (x,y) ∂μ = n * a := ⟨_, (div_mul_cancel₀ _ ha.ne').symm⟩
    have bm := bF.sub (Bd.const m); have bn := bs.sub (Bd.const n)
    --> bm : Bd fun x => F x - m;  bn : Bd fun x => f (x, y) - n
    have i1 := (bm.mul bs).int.const_mul (2*b) (μ := μ); have i2 := bm.int.const_mul (2*b*n) (μ := μ); have i3 := (bm.mul bm).int (μ := μ); have i4 := (bn.mul bn).int.const_mul (b^2) (μ := μ)
    --> i1 : Integrable (fun x => 2 * b * ((F x - m) * f (x, y))) μ
    --> i2 : Integrable (fun x => 2 * b * n * (F x - m)) μ
    --> i3 : Integrable (fun x => (F x - m) * (F x - m)) μ
    --> i4 : Integrable (fun x => b ^ 2 * ((f (x, y) - n) * (f (x, y) - n))) μ
    have := integral_mono (i1.sub i2) (i3.add i4) fun x => by dsimp; /-> x : α  ⊢ 2 * b * ((F x - m) * f (x, y)) - 2 * b * n * (F x - m) ≤ (F x - m) * (F x - m) + b ^ 2 * ((f (x, y) - n) * (f (x, y) - n)) -/ linarith [sq_nonneg (F x - m - b*(f (x,y) - n))]
    --> this : ∫ (x : α), ((fun x => 2 * b * ((F x - m) * f (x, y))) - fun x => 2 * b * n * (F x - m)) x ∂μ ≤ ∫ (x : α), ((fun x => (F x - m) * (F x - m)) + fun x => b ^ 2 * ((f (x, y) - n) * (f (x, y) - n))) x ∂μ
    rw [integral_sub' i1 i2, integral_add' i3 i4] at this; simp only [integral_const_mul, z, var_eq bs, hn] at this
    --> this : 2 * b * ∫ (a : α), (F a - m) * f (a, y) ∂μ - 2 * b * n * 0 ≤ ∫ (a : α), (F a - m) * (F a - m) ∂μ + b ^ 2 * (∫ (x : α), f (x, y) * f (x, y) ∂μ - 2 * n * (n * a) + μ.real Set.univ * n ^ 2)
    have p := p y; rw [hn, show (n*a)^2/a = n^2*a by field_simp] at p
    --> p : ∫ (x : α), (fun x => f (x, y)) x * (fun x => f (x, y)) x ∂μ ≤ n ^ 2 * a + ∫ (x : α), (fun x => G (x, y)) x ∂μ
    linarith [mul_le_mul_of_nonneg_left p (sq_nonneg b)]
  have i1 : Integrable (fun z => (F z.1 - m) * f z) (μ.prod ν) := (((bF.cmp measurable_fst).sub (Bd.const m)).mul bf).int
  have iG := (bG.int (μ := μ.prod ν)); have iH := (bH.int (μ := μ.prod ν)); have i2 := (bf.mul bf).int (μ := μ.prod ν)
  --> iG : Integrable G (μ.prod ν);  iH : Integrable H (μ.prod ν)
  --> i2 : Integrable (fun x => f x * f x) (μ.prod ν)
  have s2 := integral_mono (i1.integral_prod_right.const_mul (2*b)) ((integrable_const _).add (iG.integral_prod_right.const_mul (b^2))) s1
  --> s2 : ∫ (x : β), 2 * b * ∫ (x_1 : α), (F (x_1, x).1 - m) * f (x_1, x) ∂μ ∂ν ≤ ∫ (x : β), ((fun x => ∫ (x : α), (F x - m) * (F x - m) ∂μ) + fun x => b ^ 2 * ∫ (x_1 : α), G (x_1, x) ∂μ) x ∂ν
  rw [integral_add' (integrable_const _) (iG.integral_prod_right.const_mul _), integral_const_mul, integral_const_mul, ← integral_prod_symm _ i1, ← integral_prod_symm _ iG, integral_prod _ i1, integral_const, V] at s2
  --> s2 : 2 * b * ∫ (x : α), ∫ (y : β), (F (x, y).1 - m) * f (x, y) ∂ν ∂μ ≤ ν.real Set.univ • (∫ (x : α), F x * F x ∂μ - 2 * m * ∫ (x : α), F x ∂μ + a * m ^ 2) + b ^ 2 * ∫ (z : α × β), G z ∂μ.prod ν
  simp only [integral_const_mul] at s2
  --> s2 : 2 * b * ∫ (x : α), (F x - m) * ∫ (a : β), f (x, a) ∂ν ∂μ ≤ …
  have e : ∫ x, (F x - m) * F x ∂μ = ∫ x, F x * F x ∂μ - m * (m*a) := by simp only [sub_mul]; /-> ⊢ ∫ (x : α), F x * F x - m * F x ∂μ = ∫ (x : α), F x * F x ∂μ - m * (m * a) -/ rw [integral_sub (bF.mul bF).int (bF.int.const_mul _), integral_const_mul, hm]
  rw [e, hm, ← eb, smul_eq_mul] at s2
  --> s2 : 2 * b * (∫ (x : α), F x * F x ∂μ - m * (m * a)) ≤ b * (∫ (x : α), F x * F x ∂μ - 2 * m * (m * a) + a * m ^ 2) + …
  simp only [sq] at q
  --> q : ∀ (x : α), ∫ (x_1 : β), f (x, x_1) * f (x, x_1) ∂ν ≤ ((∫ (x_1 : β), f (x, x_1) ∂ν) * ∫ (x_1 : β), f (x, x_1) ∂ν) / b + ∫ (x_1 : β), H (x, x_1) ∂ν
  have s3 := integral_mono i2.integral_prod_left (((bF.mul bF).int.div_const b).add iH.integral_prod_left) q
  --> s3 : ∫ (x : α), ∫ (y : β), f (x, y) * f (x, y) ∂ν ∂μ ≤ ∫ (x : α), ((fun x => F x * F x / b) + fun x => ∫ (y : β), H (x, y) ∂ν) x ∂μ
  rw [integral_add' ((bF.mul bF).int.div_const b) iH.integral_prod_left, ← integral_prod _ i2, ← integral_prod _ iH, integral_div] at s3
  --> s3 : ∫ (z : α × β), f z * f z ∂μ.prod ν ≤ (∫ (a : α), F a * F a ∂μ) / b + ∫ (z : α × β), H z ∂μ.prod ν
  rw [integral_add iG iH, integral_prod f bf.int, hm, ← add_assoc]; refine s3.trans ?_
  --> ⊢ (∫ (a : α), F a * F a ∂μ) / b + ∫ (z : α × β), H z ∂μ.prod ν ≤ (m * a) ^ 2 / (a * b) + ∫ (a : α × β), G a ∂μ.prod ν + ∫ (a : α × β), H a ∂μ.prod ν
  rw [add_le_add_iff_right]; generalize ∫ x, F x * F x ∂μ = u at *; field_simp; refine le_of_mul_le_mul_left ?_ hb; /-> u : ℝ;  V : ∫ (x : α), (F x - m) * (F x - m) ∂μ = u - 2 * m * ∫ (x : α), F x ∂μ + a * m ^ 2;  s2 : 2 * b * (u - m * (m * a)) ≤ b * (u - 2 * m * (m * a) + a * m ^ 2) + b ^ 2 * ∫ (z : α × β), G z ∂μ.prod ν;  e : ∫ (x : α), (F x - m) * F x ∂μ = u - m * (m * a);  s3 : ∫ (z : α × β), f z * f z ∂μ.prod ν ≤ u / b + ∫ (z : α × β), H z ∂μ.prod ν  ⊢ b * u ≤ b * (m ^ 2 * a + b * ∫ (a : α × β), G a ∂μ.prod ν) -/ linarith
def iv (l h : ℝ) : ℝ → ℝ := (Set.Ioc l h).indicator fun _ => 1
lemma iv_ok (l h) : Ok (iv l h) := ⟨⟨measurable_const.indicator measurableSet_Ioc, 1, fun x => by unfold iv Set.indicator; split_ifs <;> simp⟩, (integrable_indicator_iff measurableSet_Ioc).2 (Bd.const 1).int⟩
lemma iv_ip {l h} (k : l ≤ h) (f) : ip (iv l h) f = ∫ x in l..h, f x := by
  rw [intervalIntegral.integral_of_le k, ← integral_indicator measurableSet_Ioc]; /-> ⊢ ip (iv l h) f = ∫ (x : ℝ), (Set.Ioc l h).indicator f x ∂volume -/ simp [ip, iv, Set.indicator]
def bx (l h : Fin 3 → ℝ) : Fn := p3 fun d => iv (l d) (h d)
def inb (l h : Fin 3 → ℝ) (x : Space) := ∀ d, l d < x d ∧ x d ≤ h d
lemma bx_ok (l h) : Ok (bx l h) := p3_ok fun _ => iv_ok _ _
open Classical in
lemma bx_eq (l h x) : bx l h x = if inb l h x then 1 else 0 := by simp [bx, p3, iv, Set.indicator, inb, prod_boole]; /-> ⊢ (if ∀ (i : Fin 3), l i < x.ofLp i ∧ x.ofLp i ≤ h i then 1 else 0) = if ∀ (d : Fin 3), l d < x.ofLp d ∧ x.ofLp d ≤ h d then 1 else 0 -/ congr
lemma bx_ip (l h f) : ip (bx l h) f = ∫ z, f !₂[z.1, z.2.1, z.2.2] ∂((volume.restrict (Set.Ioc (l 0) (h 0))).prod ((volume.restrict (Set.Ioc (l 1) (h 1))).prod (volume.restrict (Set.Ioc (l 2) (h 2))))) := by
  rw [Measure.prod_restrict, Measure.prod_restrict, ← integral_indicator (by measurability)]
  --> ⊢ ip (bx l h) f = ∫ (x : ℝ × ℝ × ℝ), (Set.Ioc (l 0) (h 0) ×ˢ Set.Ioc (l 1) (h 1) ×ˢ Set.Ioc (l 2) (h 2)).indicator (fun z => f !₂[z.1, z.2.1, z.2.2]) x ∂volume.prod (volume.prod volume)
  let e : Space ≃ᵐ ℝ × ℝ × ℝ := (MeasurableEquiv.toLp 2 _).symm.trans ((MeasurableEquiv.piFinSuccAbove (fun _ => ℝ) 0).trans ((MeasurableEquiv.refl ℝ).prodCongr MeasurableEquiv.finTwoArrow))
  have m : MeasurePreserving e volume (volume.prod (volume.prod volume)) := (((MeasurePreserving.id volume).prod (volume_preserving_finTwoArrow ℝ)).comp (volume_preserving_piFinSuccAbove (fun _ => ℝ) 0)).comp (PiLp.volume_preserving_ofLp (Fin 3))
  rw [← m.integral_comp', ip]; congr 1; ext x
  --> x : Space  ⊢ bx l h x * f x = … (fun z => f !₂[z.1, z.2.1, z.2.2]) (e x)
  have : e x = (x 0, x 1, x 2) := rfl
  have k : !₂[x 0, x 1, x 2] = x := by ext i; /-> i : Fin 3  ⊢ !₂[x.ofLp 0, x.ofLp 1, x.ofLp 2].ofLp i = x.ofLp i -/ fin_cases i <;> rfl
  simp [this, bx_eq, inb, Set.indicator, k, Fin.forall_fin_succ]
lemma poin3 {ψ} (n : Nice ψ) {l h k} (k0 : 0 < k) (lh : ∀ d, l d < h d ∧ k * (h d - l d) < π) :
    Vf (bx l h) ψ ψ ≤ ip (bx l h) ψ ^ 2 / (∏ d, (h d - l d)) + 2/k^2 * Tf (bx l h) ψ ψ := by
  let t (z : ℝ × ℝ × ℝ) : Space := !₂[z.1, z.2.1, z.2.2]
  have mt : Measurable t := Continuous.measurable (by fun_prop)
  have M (d) : (volume.restrict (Set.Ioc (l d) (h d))).real Set.univ = h d - l d := by simp [(lh d).1.le]
  have M0 (d) : 0 < (volume.restrict (Set.Ioc (l d) (h d))).real Set.univ := by rw [M]; /-> ⊢ 0 < h d - l d -/ exact sub_pos.2 (lh d).1
  let G (d) : Fn := fun x => (k^2)⁻¹ * (D d ψ x * D d ψ x)
  have bG (d) : Bd (G d) := (((n.d d).mul (n.d d)).cm _).bd
  have L (d) (u : ℝ → Space) (e : ∀ s, u s = u 0 + s • EuclideanSpace.single d 1) : PI (volume.restrict (Set.Ioc (l d) (h d))) (fun s => ψ (u s)) fun s => G d (u s) := by
    have du (s) : HasDerivAt u (EuclideanSpace.single d 1) s := by rw [funext e]; /-> ⊢ HasDerivAt (fun x => u 0 + x • EuclideanSpace.single d 1) (EuclideanSpace.single d 1) s -/ simpa using ((hasDerivAt_id' s).smul_const (EuclideanSpace.single d (1:ℝ)))
    have mu : Measurable u := (continuous_iff_continuousAt.2 fun x => (du x).continuousAt).measurable
    exact poin1 (n.ok.bd.cmp mu) ((n.d d).bd.cmp mu) (fun s => (n.df _).hasFDerivAt.comp_hasDerivAt s (du s)) (lh d).1 k0 (lh d).2
  have := PI.prod (M0 0) (by rw [← Set.univ_prod_univ, measureReal_prod_prod]; exact mul_pos (M0 1) (M0 2)) (n.ok.bd.cmp mt) ((bG 0).cmp mt) (((bG 1).add (bG 2)).cmp mt)
    (fun y => L 0 (fun s => t (s,y)) fun s => by ext i; fin_cases i <;> simp [t]) fun x =>
    have mx : Measurable fun y => t (x,y) := mt.comp measurable_prodMk_left
    PI.prod (M0 1) (M0 2) (n.ok.bd.cmp mx) ((bG 1).cmp mx) ((bG 2).cmp mx) (fun y => L 1 (fun s => t (x,s,y)) fun s => by ext i; /-> x : ℝ;  mx : Measurable fun y => t (x, y);  y s : ℝ;  i : Fin 3  ⊢ (t (x, s, y)).ofLp i = (t (x, 0, y) + s • EuclideanSpace.single 1 1).ofLp i -/ fin_cases i <;> simp [t])
      (fun y => L 2 (fun s => t (x,y,s)) fun s => by ext i; /-> x : ℝ;  mx : Measurable fun y => t (x, y);  y s : ℝ;  i : Fin 3  ⊢ (t (x, y, s)).ofLp i = (t (x, y, 0) + s • EuclideanSpace.single 2 1).ofLp i -/ fin_cases i <;> simp [t])
  --> this : PI ((volume.restrict (Set.Ioc (l 0) (h 0))).prod ((volume.restrict (Set.Ioc (l 1) (h 1))).prod (volume.restrict (Set.Ioc (l 2) (h 2))))) (fun x => ψ (t x)) fun z => G 0 (t z) + (G 1 (t z) + G 2 (t z))
  simp only [PI, t] at this
  rw [← bx_ip l h ψ, ← bx_ip l h fun x => ψ x * ψ x, ← bx_ip l h fun x => G 0 x + (G 1 x + G 2 x)] at this
  --> this : (ip (bx l h) fun x => ψ x * ψ x) ≤ ip (bx l h) ψ ^ 2 / ….real Set.univ + ip (bx l h) fun x => G 0 x + (G 1 x + G 2 x)
  simp only [← Set.univ_prod_univ, measureReal_prod_prod, M] at this
  --> this : (ip (bx l h) fun x => ψ x * ψ x) ≤ ip (bx l h) ψ ^ 2 / ((h 0 - l 0) * ((h 1 - l 1) * (h 2 - l 2))) + …
  refine this.trans (le_of_eq ?_); rw [Fin.prod_univ_three, mul_assoc]; congr 1
  --> ⊢ (ip (bx l h) fun x => G 0 x + (G 1 x + G 2 x)) = 2 / k ^ 2 * Tf (bx l h) ψ ψ
  rw [ip_comm, show (fun x => G 0 x + (G 1 x + G 2 x)) = fun x => ∑ d, G d x by simp [Fin.sum_univ_three, add_assoc], ip_sum _ (fun d => ((n.d d).mul (n.d d)).cm _) (bx_ok l h), Tf, mul_sum, mul_sum]
  --> ⊢ ∑ i, ip (fun x => (k ^ 2)⁻¹ * (D i ψ x * D i ψ x)) (bx l h) = ∑ i, 2 / k ^ 2 * (1 / 2 * Vf (bx l h) (D i ψ) (D i ψ))
  refine sum_congr rfl fun d _ => ?_; rw [ip_cm, ip_comm, ip, Vf]; /-> d : Fin 3;  x✝ : d ∈ univ  ⊢ (k ^ 2)⁻¹ * ∫ (x : Space), bx l h x * (D d ψ x * D d ψ x) = 2 / k ^ 2 * (1 / 2 * ∫ (x : Space), bx l h x * (D d ψ x * D d ψ x)) -/ ring
lemma boxes {n} {l h : ℕ → Fin 3 → ℝ} {k : ℕ → ℝ} {V ψ : Fn} {θ δ} (np : Nice ψ) (bv : Bd V) (t0 : 0 ≤ θ) (k0 : ∀ j, 0 < k j) (lh : ∀ j < n, ∀ d, l j d < h j d ∧ k j * (h j d - l j d) < π)
    (dj : ∀ i < n, ∀ j < i, ∃ d, h i d ≤ l j d ∨ h j d ≤ l i d) (cv : ∀ x, V x ≤ θ*δ ∨ ∃ j < n, inb (l j) (h j) x ∧ V x ≤ θ*δ + θ*k j^2/2) :
    Vf V ψ ψ ≤ θ * Af δ ψ ψ + ∑ j ∈ range n, θ*k j^2/2 / (∏ d, (h j d - l j d)) * ip (bx (l j) (h j)) ψ^2 := by
  have bb (j) := (bx_ok (l j) (h j)).bd
  --> bb : ∀ (j : ℕ), Bd (bx (l j) (h j))
  have b (j) := (Bd.const (θ*k j^2/2)).mul (bb j)
  --> b : ∀ (j : ℕ), Bd fun x => θ * k j ^ 2 / 2 * bx (l j) (h j) x
  have nn (x j) (_ : j ∈ range n) : 0 ≤ θ*k j^2/2 * bx (l j) (h j) x := by rw [bx_eq]; /-> ⊢ 0 ≤ θ * k j ^ 2 / 2 * if inb (l j) (h j) x then 1 else 0 -/ positivity
  have s1 := Vf_mono bv ((Bd.const (θ*δ)).add (Bd.sum (range n) b)) np.ok fun x => by
    --> x : Space  ⊢ V x ≤ θ * δ + ∑ i ∈ range n, θ * k i ^ 2 / 2 * bx (l i) (h i) x
    rcases cv x with c | ⟨j, a, c, d⟩
    --> c : V x ≤ θ * δ
    · linarith [sum_nonneg (nn x)]
    --> j : ℕ;  a : j < n;  c : inb (l j) (h j) x;  d : V x ≤ θ * δ + θ * k j ^ 2 / 2
    · have := single_le_sum (nn x) (mem_range.2 a); rw [bx_eq, if_pos c] at this; /-> this : θ * k j ^ 2 / 2 * 1 ≤ ∑ x_1 ∈ range n, θ * k x_1 ^ 2 / 2 * bx (l x_1) (h x_1) x -/ linarith
  --> s1 : Vf V ψ ψ ≤ Vf (fun x => θ * δ + ∑ i ∈ range n, θ * k i ^ 2 / 2 * bx (l i) (h i) x) ψ ψ
  rw [Vf_add (Bd.const _) (Bd.sum _ b) np.ok, Vf_const, Vf_sum _ b np.ok np.ok] at s1
  --> s1 : Vf V ψ ψ ≤ θ * δ * ip ψ ψ + ∑ i ∈ range n, Vf (fun x => θ * k i ^ 2 / 2 * bx (l i) (h i) x) ψ ψ
  have s2 := Aw_mono (δ := 0) (Bd.sum (range n) bb) (Bd.const 1) np le_rfl fun x => by
    --> x : Space  ⊢ ∑ i ∈ range n, bx (l i) (h i) x ≤ 1
    simp only [bx_eq, sum_boole, Nat.cast_le_one, card_le_one, mem_filter, mem_range]
    --> ⊢ ∀ (a : ℕ), a < n ∧ inb (l a) (h a) x → ∀ (b : ℕ), b < n ∧ inb (l b) (h b) x → a = b
    rintro i ⟨a, b⟩ j ⟨c, e⟩; rcases lt_trichotomy i j with t | t | t
    --> i : ℕ;  a : i < n;  b : inb (l i) (h i) x;  j : ℕ;  c : j < n;  e : inb (l j) (h j) x;  t : i < j
    --> ⊢ i = j
    · obtain ⟨d, u | u⟩ := dj j c i t <;> linarith [b d, e d]
    --> i : ℕ;  a : i < n;  b : inb (l i) (h i) x;  j : ℕ;  c : j < n;  e : inb (l j) (h j) x;  t : i = j
    --> ⊢ i = j
    · exact t
    --> i : ℕ;  a : i < n;  b : inb (l i) (h i) x;  j : ℕ;  c : j < n;  e : inb (l j) (h j) x;  t : j < i
    --> ⊢ i = j
    · obtain ⟨d, u | u⟩ := dj i a j t <;> linarith [b d, e d]
  --> s2 : Aw 0 (fun x => ∑ i ∈ range n, bx (l i) (h i) x) ψ ψ ≤ Aw 0 (fun x => 1) ψ ψ
  rw [Aw_sum _ _ bb np np] at s2; simp only [Aw, zero_mul, add_zero] at s2
  --> s2 : ∑ i ∈ range n, Tf (bx (l i) (h i)) ψ ψ ≤ Tf (fun x => 1) ψ ψ
  have s3 : ∑ j ∈ range n, Vf (fun x => θ*k j^2/2 * bx (l j) (h j) x) ψ ψ ≤ ∑ j ∈ range n, (θ*k j^2/2 / (∏ d, (h j d - l j d)) * ip (bx (l j) (h j)) ψ^2 + θ * Tf (bx (l j) (h j)) ψ ψ) := sum_le_sum fun j hj => by
    --> j : ℕ;  hj : j ∈ range n
    --> ⊢ Vf (fun x => θ * k j ^ 2 / 2 * bx (l j) (h j) x) ψ ψ ≤ … + θ * Tf (bx (l j) (h j)) ψ ψ
    rw [Vf_cm]; refine (mul_le_mul_of_nonneg_left (poin3 np (k0 j) (lh j (mem_range.1 hj))) (by positivity)).trans (le_of_eq ?_)
    --> ⊢ θ * k j ^ 2 / 2 * (ip (bx (l j) (h j)) ψ ^ 2 / ∏ d, (h j d - l j d) + 2 / k j ^ 2 * Tf (bx (l j) (h j)) ψ ψ) = …
    have := k0 j; /-> this : 0 < k j -/ field_simp
  rw [sum_add_distrib, ← mul_sum] at s3; rw [Af_eq, Kin]; /-> s3 : … ≤ ∑ x ∈ range n, (θ * k x ^ 2 / 2 / ∏ d, (h x d - l x d)) * ip (bx (l x) (h x)) ψ ^ 2 + θ * ∑ i ∈ range n, Tf (bx (l i) (h i)) ψ ψ  ⊢ Vf V ψ ψ ≤ θ * (Tf (fun x => 1) ψ ψ + δ * ip ψ ψ) + … -/ nlinarith
lemma AD_d {a} (h : 0 < a) (l x) : HasDerivAt (AD a l) (g1 a 0 l x) x := by
  have s := sqrt_pos.2 h; have p := sqrt_pos.2 pi_pos
  --> s : 0 < √a;  p : 0 < √π
  induction l using Nat.twoStepInduction with
  | zero =>
    --> ⊢ HasDerivAt (AD a 0) (g1 a 0 0 x) x
    rw [show AD a 0 = fun x => √π/(2*√a) * erf (√a*x) by ext; rw [AD]; /-> ⊢ (if 0 = 0 then √π / (2 * √a) * erf (√a * x✝) else ((if 0 = 1 then 0 else (↑0 - 1) * AD a (0 - 2) x✝) - x✝ ^ (0 - 1) * rexp (-(a * x✝ ^ 2))) / (2 * a)) = √π / (2 * √a) * erf (√a * x✝) -/ simp]
    --> ⊢ HasDerivAt (fun x => √π / (2 * √a) * erf (√a * x)) (g1 a 0 0 x) x
    refine (((((show Continuous fun t : ℝ => exp (-t^2) by fun_prop).integral_hasStrictDerivAt 0 _).hasDerivAt.comp x ((hasDerivAt_id' x).const_mul √a)).const_mul _).const_mul _).congr_deriv ?_
    --> ⊢ √π / (2 * √a) * (2 / √π * (rexp (-(√a * x) ^ 2) * (√a * 1))) = g1 a 0 0 x
    simp [g1, mul_pow, sq_sqrt h.le]; /-> ⊢ √π / (2 * √a) * (2 / √π * (rexp (-(a * x ^ 2)) * √a)) = rexp (-(a * x ^ 2)) -/ field_simp
  | one =>
    --> ⊢ HasDerivAt (AD a 1) (g1 a 0 1 x) x
    rw [show AD a 1 = fun x => -g1 a 0 0 x / (2*a) by ext; rw [AD]; /-> ⊢ (if 1 = 0 then √π / (2 * √a) * erf (√a * x✝) else ((if 1 = 1 then 0 else (↑1 - 1) * AD a (1 - 2) x✝) - x✝ ^ (1 - 1) * rexp (-(a * x✝ ^ 2))) / (2 * a)) = -g1 a 0 0 x✝ / (2 * a) -/ simp [g1]]
    --> ⊢ HasDerivAt (fun x => -g1 a 0 0 x / (2 * a)) (g1 a 0 1 x) x
    refine ((g1_d ..).fun_neg.div_const _).congr_deriv ?_; simp; /-> ⊢ 2 * a * g1 a 0 1 x / (2 * a) = g1 a 0 1 x -/ field_simp
  | more n i _ =>
    --> n : ℕ;  i : HasDerivAt (AD a n) (g1 a 0 n x) x;  a✝ : HasDerivAt (AD a (n + 1)) (g1 a 0 (n + 1) x) x
    --> ⊢ HasDerivAt (AD a (n + 2)) (g1 a 0 (n + 2) x) x
    rw [show AD a (n+2) = fun x => ((n+1) * AD a n x - g1 a 0 (n+1) x) / (2*a) by ext; rw [AD.eq_1 a (n+2)]; simp [g1]; /-> ⊢ ((↑n + 2 - 1) * AD a n x✝ - x✝ ^ (n + 1) * rexp (-(a * x✝ ^ 2))) / (2 * a) = ((↑n + 1) * AD a n x✝ - x✝ ^ (n + 1) * rexp (-(a * x✝ ^ 2))) / (2 * a) -/ ring]
    --> ⊢ HasDerivAt (fun x => ((↑n + 1) * AD a n x - g1 a 0 (n + 1) x) / (2 * a)) (g1 a 0 (n + 2) x) x
    refine (((i.const_mul _).fun_sub (g1_d ..)).div_const _).congr_deriv ?_; simp; /-> ⊢ 2 * a * g1 a 0 (n + 1 + 1) x / (2 * a) = g1 a 0 (n + 2) x -/ field_simp
lemma iv_g1 {a l h} (ha : 0 < a) (lh : l ≤ h) (A n) : ip (iv l h) (g1 a A n) = AD a n (h-A) - AD a n (l-A) := by
  rw [iv_ip lh]; /-> ⊢ ∫ (x : ℝ) in l..h, g1 a A n x = AD a n (h - A) - AD a n (l - A) -/ exact intervalIntegral.integral_eq_sub_of_hasDerivAt (f := fun x => AD a n (x-A)) (fun x _ => by simpa [g1] using (AD_d ha n (x-A)).comp_sub_const x A) (g1_ok ha _ _).i.intervalIntegrable
lemma iv_K {a l h k m} (ha : 0 < a) (lh : l ≤ h) (km : k ≤ m) : K1 a (iv l h) (iv k m) = BB a l h k m := by
  have e (x) : ip (e1 a x) (iv k m) = AD a 0 (x-k) - AD a 0 (x-m) := by
    rw [ip_comm, iv_ip km, intervalIntegral.integral_eq_sub_of_hasDerivAt (f := fun y => -AD a 0 (x-y)) (fun y _ => ((AD_d ha 0 (x-y)).comp_const_sub x y).fun_neg.congr_deriv (by simp [g1, e1]; left; ring)) (Continuous.intervalIntegrable (by unfold e1; fun_prop) _ _)]; /-> ⊢ -AD a 0 (x - m) - -AD a 0 (x - k) = AD a 0 (x - k) - AD a 0 (x - m) -/ ring
  have d (x) : HasDerivAt (AD2 a) (AD a 0 x) x := (((hasDerivAt_id' x).fun_mul (AD_d ha 0 x)).fun_sub (AD_d ha 1 x)).congr_deriv (by simp [g1])
  have c : Continuous (AD a 0) := continuous_iff_continuousAt.2 fun x => (AD_d ha 0 x).continuousAt
  refine (iv_ip lh _).trans ?_; simp only [e]
  --> ⊢ ∫ (x : ℝ) in l..h, AD a 0 (x - k) - AD a 0 (x - m) = BB a l h k m
  exact intervalIntegral.integral_eq_sub_of_hasDerivAt (fun x _ => ((d _).comp_sub_const x k).fun_sub ((d _).comp_sub_const x m)) (Continuous.intervalIntegrable (by fun_prop) _ _)
lemma iv_iv (l h k m) : ip (iv l h) (iv k m) = max (min h m - max l k) 0 := by
  simp only [ip, iv, ← Set.inter_indicator_mul, Set.Ioc_inter_Ioc]; /-> ⊢ ∫ (x : ℝ), (Set.Ioc (max l k) (min h m)).indicator (fun j => 1 * 1) x = max (min h m - max l k) 0 -/ simp [integral_indicator]
end

end
section
open MeasureTheory Finset Real Numerics
noncomputable section
instance spinMS : MeasureSpace Bool := ⟨Measure.count⟩
instance : IsFiniteMeasure (volume : Measure Bool) := inferInstanceAs (IsFiniteMeasure Measure.count)
abbrev SX := Space × Bool
instance sxSF : SigmaFinite (volume : Measure SX) := inferInstanceAs (SigmaFinite ((volume : Measure Space).prod (volume : Measure Bool)))
notation "Wv" n:max => (Fin n → SX) → ℝ
def cs {n} (x : SX) (l : Fin n → SX) : Fin (n+1) → SX := Fin.cons x l
def tl {n} (v : Fin (n+1) → SX) : Fin n → SX := fun i => v i.succ
@[simp] lemma cs0 {n} (x) (l : Fin n → SX) : cs x l 0 = x := rfl
@[simp] lemma css {n} (x) (l : Fin n → SX) (i : Fin n) : cs x l i.succ = l i := rfl
@[simp] lemma tlcs {n} (x) (l : Fin n → SX) : tl (cs x l) = l := rfl
@[fun_prop] lemma cs_m {n α} [MeasurableSpace α] {f : α → SX} {g : α → Fin n → SX} (h : Measurable f) (k : Measurable g) : Measurable fun a => cs (f a) (g a) :=
  measurable_pi_iff.2 (Fin.cases h fun i => measurable_pi_iff.1 k i)
@[fun_prop] lemma tl_m {n} : Measurable (@tl n) := by unfold tl; /-> ⊢ Measurable fun v i => v i.succ -/ fun_prop
lemma cs_mp (n) : ∃ e : SX × (Fin n → SX) ≃ᵐ (Fin (n+1) → SX), MeasurePreserving e (volume.prod volume) volume ∧ ∀ z, e z = cs z.1 z.2 :=
  ⟨_, (volume_preserving_piFinSuccAbove (fun _ => SX) 0).symm, fun z => by simp [cs, Fin.consEquiv]⟩
lemma cs_int {n} (Φ : Wv (n+1)) : Integrable Φ ↔ Integrable (fun z : SX × (Fin n → SX) => Φ (cs z.1 z.2)) (volume.prod volume) := by
  obtain ⟨e, m, h⟩ := cs_mp n; simp only [← h]; /-> e : SX × (Fin n → SX) ≃ᵐ (Fin (n + 1) → SX);  m : MeasurePreserving (⇑e) (volume.prod volume) volume;  h : ∀ (z : SX × (Fin n → SX)), e z = cs z.1 z.2  ⊢ Integrable Φ volume ↔ Integrable (fun z => Φ (e z)) (volume.prod volume) -/ exact (m.integrable_comp_emb e.measurableEmbedding).symm
lemma cs_eq {n} (Φ : Wv (n+1)) : ∫ v, Φ v = ∫ z : SX × (Fin n → SX), Φ (cs z.1 z.2) ∂(volume.prod volume) := by
  obtain ⟨e, m, h⟩ := cs_mp n; simp only [← h]; /-> e : SX × (Fin n → SX) ≃ᵐ (Fin (n + 1) → SX);  m : MeasurePreserving (⇑e) (volume.prod volume) volume;  h : ∀ (z : SX × (Fin n → SX)), e z = cs z.1 z.2  ⊢ ∫ (v : Fin (n + 1) → SX), Φ v = ∫ (z : SX × (Fin n → SX)), Φ (e z) ∂volume.prod volume -/ exact (m.integral_comp' _).symm
lemma HI.cs {n u} {Φ : Wv (n+1)} (h : HI Φ u) : HI (fun l => ∫ x, Φ (cs x l)) u :=
  ⟨((cs_int Φ).1 h.1).integral_prod_right, by rw [← h.2, cs_eq, integral_prod_symm _ ((cs_int Φ).1 h.1)]⟩
lemma HI.cg {α} [MeasureSpace α] {f g : α → ℝ} {u v} (h : HI f u) (k : ∀ x, f x = g x) (l : u = v) : HI g v := by rwa [← funext k, ← l]
lemma perm_mp {α} [MeasureSpace α] [SigmaFinite (volume : Measure α)] {n} (p : Equiv.Perm (Fin n)) : ∃ e : (Fin n → α) ≃ᵐ (Fin n → α), MeasurePreserving e ∧ ∀ z, e z = z ∘ p :=
  ⟨_, (volume_measurePreserving_piCongrLeft (fun _ => α) p).symm, fun z => rfl⟩
lemma perm_int {α} [MeasureSpace α] [SigmaFinite (volume : Measure α)] {n} (p : Equiv.Perm (Fin n)) (f : (Fin n → α) → ℝ) : ∫ v : Fin n → α, f (v ∘ p) = ∫ v, f v := by
  obtain ⟨e, m, h⟩ := perm_mp (α := α) p; simp only [← h]; exact m.integral_comp' _
lemma HI.perm {α} [MeasureSpace α] [SigmaFinite (volume : Measure α)] {n u} {f : (Fin n → α) → ℝ} (k : HI f u) (p : Equiv.Perm (Fin n)) : HI (fun v : Fin n → α => f (v ∘ p)) u := by
  refine ⟨?_, (perm_int p f).trans k.2⟩
  --> ⊢ Integrable (fun v => f (v ∘ ⇑p)) volume
  obtain ⟨e, m, h⟩ := perm_mp (α := α) p; simp only [← h]; /-> e : (Fin n → α) ≃ᵐ (Fin n → α);  m : MeasurePreserving (⇑e) volume volume;  h : ∀ (z : Fin n → α), e z = z ∘ ⇑p  ⊢ Integrable (fun v => f (e v)) volume -/ exact (m.integrable_comp_emb e.measurableEmbedding).2 k.1
lemma cs_swap {n} (x y) (l : Fin n → SX) : cs x (cs y l) ∘ Equiv.swap 0 1 = cs y (cs x l) := by
  funext i; refine Fin.cases ?_ (Fin.cases ?_ fun j => ?_) i
  · simp; rfl
  · simp; rfl
  · rw [Function.comp, Equiv.swap_apply_of_ne_of_ne (Fin.succ_ne_zero _) (Fin.succ_succ_ne_one _)]; rfl
def an {n} (f : SX → ℝ) (Φ : Wv (n+1)) : Wv n := fun l => ∫ x, f x * Φ (cs x l)
def cr (f : SX → ℝ) : {n : ℕ} → (Wv n) → Wv (n+1)
  | 0, Φ => fun v => f (v 0) * Φ (tl v)
  | _+1, Φ => fun v => f (v 0) * Φ (tl v) - cr f (fun l => Φ (cs (v 0) l)) (tl v)
def As : {n : ℕ} → (Wv n) → Prop
  | 0, _ => True
  | 1, _ => True
  | _+2, Φ => (∀ x y l, Φ (cs x (cs y l)) = -Φ (cs y (cs x l))) ∧ ∀ x, As fun l => Φ (cs x l)
lemma As.sl {n} {Φ : Wv (n+1)} (h : As Φ) (x) : As fun l => Φ (cs x l) := by cases n; exacts [trivial, h.2 x]
lemma As.int (f : SX → ℝ) : ∀ {n} {Φ : SX → Wv n}, (∀ x, As (Φ x)) → As fun l => ∫ x, f x * Φ x l
  | 0, _, _ => trivial
  | 1, _, _ => trivial
  | _+2, Φ, h => ⟨fun x y l => by simp only [(h _).1 x y l, mul_neg, integral_neg], fun x => As.int f fun z => (h z).2 x⟩
lemma cr_eq (f) {n} (Φ : Wv n) (v) : cr f Φ v = ∑ i : Fin (n+1), (-1)^i.val * (f (v i) * Φ fun j => v (i.succAbove j)) := by
  induction n with
  --> Φ : (Fin 0 → SX) → ℝ;  v : Fin (0 + 1) → SX
  | zero => simp [cr]; left; /-> ⊢ Φ (tl v) = Φ fun j => v j.succ -/ congr
  | succ n ih =>
    --> ih : ∀ (Φ : (Fin n → SX) → ℝ) (v : Fin (n + 1) → SX), cr f Φ v = ∑ i, (-1) ^ ↑i * (f (v i) * Φ fun j => v (i.succAbove j))
    --> Φ : (Fin (n + 1) → SX) → ℝ;  v : Fin (n + 1 + 1) → SX
    rw [Fin.sum_univ_succ]; simp only [cr, ih, sub_eq_add_neg, ← sum_neg_distrib]; congr 1; /-> ⊢ f (v 0) * Φ (tl v) = (-1) ^ ↑0 * (f (v 0) * Φ fun j => v (Fin.succAbove 0 j)) -/ · simp; left; rfl
    --> ⊢ ∑ x, -((-1) ^ ↑x * (f (tl v x) * Φ (cs (v 0) fun j => tl v (x.succAbove j)))) = ∑ i, (-1) ^ ↑i.succ * (f (v i.succ) * Φ fun j => v (i.succ.succAbove j))
    refine sum_congr rfl fun i _ => ?_
    --> i : Fin (n + 1);  x✝ : i ∈ univ
    --> ⊢ -((-1) ^ ↑i * (f (tl v i) * Φ (cs (v 0) fun j => tl v (i.succAbove j)))) = …
    rw [show cs (v 0) (fun j => tl v (i.succAbove j)) = fun j => v (i.succ.succAbove j) from funext (Fin.cases (by simp) (by simp [tl]))]
    --> ⊢ -((-1) ^ ↑i * (f (tl v i) * Φ fun j => v (i.succ.succAbove j))) = …
    simp [tl, pow_succ]
lemma As.cr (f) : ∀ {n} {Φ : Wv n}, As Φ → As (cr f Φ) := by
  have L : ∀ {n} {Φ Θ : Wv n} (c : ℝ), As Φ → As Θ → As fun l => c * Φ l - Θ l := by
    intro n; induction n using Nat.twoStepInduction with
    --> ⊢ ∀ {Φ Θ : (Fin 0 → SX) → ℝ} (c : ℝ), As Φ → As Θ → As fun l => c * Φ l - Θ l
    | zero => intros; /-> Φ✝ Θ✝ : (Fin 0 → SX) → ℝ;  c✝ : ℝ;  a✝¹ : As Φ✝;  a✝ : As Θ✝  ⊢ As fun l => c✝ * Φ✝ l - Θ✝ l -/ trivial
    --> ⊢ ∀ {Φ Θ : (Fin 1 → SX) → ℝ} (c : ℝ), As Φ → As Θ → As fun l => c * Φ l - Θ l
    | one => intros; /-> Φ✝ Θ✝ : (Fin 1 → SX) → ℝ;  c✝ : ℝ;  a✝¹ : As Φ✝;  a✝ : As Θ✝  ⊢ As fun l => c✝ * Φ✝ l - Θ✝ l -/ trivial
    --> n : ℕ;  a✝ : ∀ {Φ Θ : (Fin n → SX) → ℝ} (c : ℝ), As Φ → As Θ → As fun l => c * Φ l - Θ l
    --> ih : ∀ {Φ Θ : (Fin (n + 1) → SX) → ℝ} (c : ℝ), As Φ → As Θ → As fun l => c * Φ l - Θ l
    --> ⊢ ∀ {Φ Θ : (Fin (n + 2) → SX) → ℝ} (c : ℝ), As Φ → As Θ → As fun l => c * Φ l - Θ l
    | more n _ ih => intro Φ Θ c h k; /-> Φ Θ : (Fin (n + 2) → SX) → ℝ;  c : ℝ;  h : As Φ;  k : As Θ -/ exact ⟨fun x y l => by simp only [h.1 x y l, k.1 x y l]; ring, fun x => ih c (h.2 x) (k.2 x)⟩
  intro n; induction n with
  --> ⊢ ∀ {Φ : (Fin 0 → SX) → ℝ}, As Φ → As (_root_.cr f Φ)
  | zero => intros; /-> Φ✝ : (Fin 0 → SX) → ℝ;  a✝ : As Φ✝  ⊢ As (_root_.cr f Φ✝) -/ trivial
  | succ n ih =>
    --> n : ℕ;  ih : ∀ {Φ : (Fin n → SX) → ℝ}, As Φ → As (_root_.cr f Φ)
    --> ⊢ ∀ {Φ : (Fin (n + 1) → SX) → ℝ}, As Φ → As (_root_.cr f Φ)
    intro Φ h; refine ⟨fun x y l => ?_, fun x => L (f x) h (ih (h.sl x))⟩
    --> Φ : (Fin (n + 1) → SX) → ℝ;  h : As Φ;  x y : SX;  l : Fin n → SX
    --> ⊢ _root_.cr f Φ (cs x (cs y l)) = -_root_.cr f Φ (cs y (cs x l))
    cases n with
    --> ih : ∀ {Φ : (Fin 0 → SX) → ℝ}, As Φ → As (_root_.cr f Φ);  Φ : (Fin (0 + 1) → SX) → ℝ;  l : Fin 0 → SX
    | zero => simp only [_root_.cr, cs0, tlcs]; /-> ⊢ f x * Φ (cs y l) - f y * Φ (cs x l) = -(f y * Φ (cs x l) - f x * Φ (cs y l)) -/ ring
    --> ih : ∀ {Φ : (Fin (n + 1) → SX) → ℝ}, As Φ → As (_root_.cr f Φ);  Φ : (Fin (n + 1 + 1) → SX) → ℝ
    --> l : Fin (n + 1) → SX
    | succ n => simp only [_root_.cr, cs0, tlcs]; simp only [h.1 x y, cr_eq, mul_neg, sum_neg_distrib]; /-> ⊢ f x * Φ (cs y l) - (f y * Φ (cs x l) - -∑ x_1, (-1) ^ ↑x_1 * (f (l x_1) * Φ (cs y (cs x fun j => l (x_1.succAbove j))))) = -(f y * Φ (cs x l) - (f x * Φ (cs y l) - ∑ i, (-1) ^ ↑i * (f (l i) * Φ (cs y (cs x fun j => l (i.succAbove j)))))) -/ ring
lemma Ok.an {n f} {Φ : Wv (n+1)} (h : Ok Φ) (k : Ok f) : Ok (an f Φ) := by
  have := h.bd.m; have := k.bd.m; obtain ⟨C, c⟩ := h.bd.b
  --> this✝ : Measurable Φ;  this : Measurable f;  C : ℝ;  c : ∀ (x : Fin (n + 1) → SX), |Φ x| ≤ C
  refine ⟨⟨(Measurable.stronglyMeasurable (f := fun z : SX × (Fin n → SX) => f z.1 * Φ (_root_.cs z.1 z.2)) (by fun_prop)).integral_prod_left'.measurable, ∫ x, ‖f x‖ * C, fun l => ?_⟩, ?_⟩
  --> l : Fin n → SX  ⊢ |_root_.an f Φ l| ≤ ∫ (x : SX), ‖f x‖ * C
  · exact norm_integral_le_of_norm_le (f := fun x => f x * Φ (_root_.cs x l)) (k.i.norm.mul_const C) (ae_of_all _ fun x => by rw [norm_mul]; gcongr; /-> x : SX  ⊢ ‖Φ (_root_.cs x l)‖ ≤ C -/ exact c _)
  --> ⊢ Integrable (_root_.an f Φ) volume
  · exact (((cs_int Φ).1 h.i).bdd_mul (k.bd.m.comp measurable_fst).aestronglyMeasurable (ae_of_all _ fun z => k.bd.b.choose_spec z.1)).integral_prod_right
lemma Ok.at {n f} {Φ : Wv n} (h : Ok Φ) (k : Ok f) (i : Fin (n+1)) : Ok fun v : Fin (n+1) → SX => f (v i) * Φ fun j => v (i.succAbove j) :=
  ⟨(k.bd.cmp (by fun_prop)).mul (h.bd.cmp (by fun_prop)), ((volume_preserving_piFinSuccAbove (fun _ => SX) i).integrable_comp_emb (MeasurableEquiv.measurableEmbedding _)).2 (k.i.mul_prod h.i)⟩
lemma Ok.cr {n f} {Φ : Wv n} (h : Ok Φ) (k : Ok f) : Ok (cr f Φ) := by
  rw [funext (cr_eq f Φ)]; /-> ⊢ Ok fun x => ∑ i, (-1) ^ ↑i * (f (x i) * Φ fun j => x (i.succAbove j)) -/ exact Ok.sum _ fun i => (h.at k i).cm _
lemma Bd.cr {n f} {Φ : Wv n} (h : Bd Φ) (k : Bd f) : Bd (cr f Φ) := by
  rw [funext (cr_eq f Φ)]; /-> ⊢ Bd fun x => ∑ i, (-1) ^ ↑i * (f (x i) * Φ fun j => x (i.succAbove j)) -/ exact Bd.sum _ fun i => (Bd.const _).mul ((k.cmp (by fun_prop)).mul (h.cmp (by fun_prop)))
lemma car {n f g} {Φ : Wv (n+1)} (h : Bd Φ) (a : Ok f) (b : Ok g) : an g (cr f Φ) = fun l => ip g f * Φ l - cr f (an g Φ) l := by
  ext l; simp only [an, cr, cs0, tlcs]; simp only [cr_eq]
  --> l : Fin (n + 1) → SX
  --> ⊢ ∫ (x : SX), g x * (f x * Φ l - ∑ i, (-1) ^ ↑i * (f (l i) * Φ (cs x fun j => l (i.succAbove j)))) = ip g f * Φ l - ∑ i, (-1) ^ ↑i * (f (l i) * an g Φ fun j => l (i.succAbove j))
  refine ((((b.mul a).hi.cm (Φ l)).sub (HI.sum univ fun (i : Fin (n+1)) _ => ((b.mb (h.cmp (u := fun x => cs x fun j => l (i.succAbove j)) (by fun_prop))).hi.cm (f (l i))).cm ((-1)^i.val))).cg (fun x => ?_) (by rw [mul_comm]; rfl)).2
  --> x : SX
  --> ⊢ Φ l * (g x * f x) - ∑ i, (-1) ^ ↑i * (f (l i) * (g x * Φ (cs x fun j => l (i.succAbove j)))) = …
  rw [mul_sub, mul_sum]; congr 1; ring; /-> ⊢ … = ∑ i, g x * ((-1) ^ ↑i * …) -/ exact sum_congr rfl fun _ _ => by ring
lemma adj0 {f} (a : Bd f) : ∀ {n} {Φ : Wv n} {Θ : Wv (n+1)}, Bd Φ → Ok Θ → As Θ → ip (cr f Φ) Θ = (n+1) * ∫ v, f (v 0) * Φ (tl v) * Θ v := by
  intro n; induction n with
  --> ⊢ ∀ {Φ : (Fin 0 → SX) → ℝ} {Θ : (Fin (0 + 1) → SX) → ℝ}, Bd Φ → Ok Θ → As Θ → ip (cr f Φ) Θ = (↑0 + 1) * ∫ (v : Fin (0 + 1) → SX), f (v 0) * Φ (tl v) * Θ v
  | zero => intros; /-> Φ✝ : (Fin 0 → SX) → ℝ;  Θ✝ : (Fin (0 + 1) → SX) → ℝ;  a✝² : Bd Φ✝;  a✝¹ : Ok Θ✝;  a✝ : As Θ✝  ⊢ ip (cr f Φ✝) Θ✝ = (↑0 + 1) * ∫ (v : Fin (0 + 1) → SX), f (v 0) * Φ✝ (tl v) * Θ✝ v -/ simp [ip, cr]
  | succ n ih =>
    --> n : ℕ
    --> ih : ∀ {Φ : (Fin n → SX) → ℝ} {Θ : (Fin (n + 1) → SX) → ℝ}, Bd Φ → Ok Θ → As Θ → ip (cr f Φ) Θ = (↑n + 1) * ∫ (v : Fin (n + 1) → SX), f (v 0) * Φ (tl v) * Θ v
    --> ⊢ ∀ {Φ : (Fin (n + 1) → SX) → ℝ} {Θ : (Fin (n + 1 + 1) → SX) → ℝ}, Bd Φ → Ok Θ → As Θ → ip (cr f Φ) Θ = (↑(n + 1) + 1) * ∫ (v : Fin (n + 1 + 1) → SX), f (v 0) * Φ (tl v) * Θ v
    intro Φ Θ h k s
    --> Φ : (Fin (n + 1) → SX) → ℝ;  Θ : (Fin (n + 1 + 1) → SX) → ℝ;  h : Bd Φ;  k : Ok Θ;  s : As Θ
    have o : Ok fun v => f (v 0) * Φ (tl v) * Θ v := ((a.cmp (by fun_prop)).mul (h.cmp tl_m)).ok k
    have I := o.hi.sub ((h.cr a).ok k).hi; have J := (o.hi.perm (Equiv.swap 0 1)).cm (-(n+1))
    --> I : HI (fun x => f (x 0) * Φ (tl x) * Θ x - cr f Φ x * Θ x) ((∫ (x : Fin (n + 1 + 1) → SX), f (x 0) * Φ (tl x) * Θ x) - ∫ (x : Fin (n + 1 + 1) → SX), cr f Φ x * Θ x)
    --> J : HI (fun x => -(↑n + 1) * (f ((x ∘ ⇑(Equiv.swap 0 1)) 0) * Φ (tl (x ∘ ⇑(Equiv.swap 0 1))) * Θ (x ∘ ⇑(Equiv.swap 0 1)))) (-(↑n + 1) * ∫ (x : Fin (n + 1 + 1) → SX), f (x 0) * Φ (tl x) * Θ x)
    suffices (∫ v, f (v 0) * Φ (tl v) * Θ v) - ip (cr f Φ) Θ = -(n+1) * ∫ v, f (v 0) * Φ (tl v) * Θ v by push_cast; /-> this : (∫ (v : Fin (n + 1 + 1) → SX), f (v 0) * Φ (tl v) * Θ v) - ip (cr f Φ) Θ = -(↑n + 1) * ∫ (v : Fin (n + 1 + 1) → SX), f (v 0) * Φ (tl v) * Θ v  ⊢ ip (cr f Φ) Θ = (↑n + 1 + 1) * ∫ (v : Fin (n + 1 + 1) → SX), f (v 0) * Φ (tl v) * Θ v -/ linarith
    rw [ip, ← I.2, ← J.2, cs_eq, cs_eq, integral_prod _ ((cs_int _).1 I.1), integral_prod _ ((cs_int _).1 J.1)]
    --> ⊢ ∫ (x : SX) (y : Fin (n + 1) → SX), f (cs (x, y).1 (x, y).2 0) * Φ (tl (cs (x, y).1 (x, y).2)) * Θ (cs (x, y).1 (x, y).2) - cr f Φ (cs (x, y).1 (x, y).2) * Θ (cs (x, y).1 (x, y).2) = ∫ (x : SX) (y : Fin (n + 1) → SX), -(↑n + 1) * (f ((cs (x, y).1 (x, y).2 ∘ ⇑(Equiv.swap 0 1)) 0) * Φ (tl (cs (x, y).1 (x, y).2 ∘ ⇑(Equiv.swap 0 1))) * Θ (cs (x, y).1 (x, y).2 ∘ ⇑(Equiv.swap 0 1)))
    refine integral_congr_ae ?_; filter_upwards [((cs_int _).1 k.i).prod_right_ae] with x hx
    --> x : SX;  hx : Integrable (fun y => Θ (cs x y)) volume
    --> ⊢ ∫ (y : Fin (n + 1) → SX), f (cs x y 0) * Φ (tl (cs x y)) * Θ (cs x y) - cr f Φ (cs x y) * Θ (cs x y) = ∫ (y : Fin (n + 1) → SX), -(↑n + 1) * (f ((cs x y ∘ ⇑(Equiv.swap 0 1)) 0) * Φ (tl (cs x y ∘ ⇑(Equiv.swap 0 1))) * Θ (cs x y ∘ ⇑(Equiv.swap 0 1)))
    refine Eq.trans ?_ ((ih (h.cmp (u := fun l => cs x l) (by fun_prop)) ⟨k.bd.cmp (u := fun l => cs x l) (by fun_prop), hx⟩ (s.sl x)).trans ?_)
    --> ⊢ … = ip (cr f fun x_1 => Φ (cs x x_1)) fun x_1 => Θ (cs x x_1)
    · unfold ip; congr 1; ext l; simp only [cr, cs0, tlcs]; /-> l : Fin (n + 1) → SX  ⊢ f x * Φ l * Θ (cs x l) - (f x * Φ l - cr f (fun l => Φ (cs x l)) l) * Θ (cs x l) = cr f (fun l => Φ (cs x l)) l * Θ (cs x l) -/ ring
    --> ⊢ (↑n + 1) * ∫ (v : Fin (n + 1) → SX), f (v 0) * Φ (cs x (tl v)) * Θ (cs x v) = …
    · rw [← integral_const_mul, cs_eq, cs_eq]; congr 1; ext z; simp only [cs_swap, cs0, tlcs, s.1 x z.1]; /-> z : SX × (Fin n → SX)  ⊢ (↑n + 1) * (f z.1 * Φ (cs x z.2) * -Θ (cs z.1 (cs x z.2))) = -(↑n + 1) * (f z.1 * Φ (cs x z.2) * Θ (cs z.1 (cs x z.2))) -/ ring
def BF {n} (Φ Θ : Wv n) := ip Φ Θ / n.factorial
lemma BF_comm {n} (Φ Θ : Wv n) : BF Φ Θ = BF Θ Φ := by rw [BF, ip_comm, BF]
def HB {n} (Φ : Wv n) (u : ℝ) := HI Φ (u * n.factorial)
section
variable {n : ℕ} {Φ Θ : Wv n} {u v : ℝ}
lemma HB.add (h : HB Φ u) (k : HB Θ v) : HB (fun x => Φ x + Θ x) (u+v) := (HI.add h k).cg (fun _ => rfl) (by ring)
lemma HB.sub (h : HB Φ u) (k : HB Θ v) : HB (fun x => Φ x - Θ x) (u-v) := (HI.sub h k).cg (fun _ => rfl) (by ring)
lemma HB.cm (h : HB Φ u) (c) : HB (fun x => c * Φ x) (c*u) := (HI.cm h c).cg (fun _ => rfl) (by ring)
lemma HB.sum {ι} (s : Finset ι) {f : ι → Wv n} {u : ι → ℝ} (h : ∀ i, HB (f i) (u i)) : HB (fun x => ∑ i ∈ s, f i x) (∑ i ∈ s, u i) := (HI.sum s fun i _ => h i).cg (fun _ => rfl) (sum_mul ..).symm
lemma HB.cg (h : HB Φ u) (k : ∀ x, Φ x = Θ x) (l : u = v) : HB Θ v := HI.cg h k (by rw [l])
lemma HB.le (h : HB Φ u) (k : HB Θ v) (l : ∀ x, Φ x ≤ Θ x) : u ≤ v := le_of_mul_le_mul_right (HI.le h k l) (by positivity)
lemma HB.eq (h : HB Φ u) (k : HB Θ v) (l : ∀ x, Φ x = Θ x) : u = v := (h.le k fun x => (l x).le).antisymm (k.le h fun x => (l x).ge)
lemma HB.pos (k : HB Θ v) (l : ∀ x, 0 ≤ Θ x) : 0 ≤ v := by simpa using (k.cm 0).le k (by simpa)
lemma Ok.hb (h : Ok Φ) (k : Ok Θ) : HB (fun x => Φ x * Θ x) (BF Φ Θ) := ⟨(h.mul k).i, (div_mul_cancel₀ _ (by positivity)).symm⟩
lemma HB.cs {Φ : Wv (n+1)} (h : HB Φ u) : HB (fun l => ∫ x, Φ (cs x l)) ((n+1)*u) := (HI.cs h).cg (fun _ => rfl) (by push_cast [Nat.factorial_succ]; /-> ⊢ u * ((↑n + 1) * ↑n.factorial) = (↑n + 1) * u * ↑n.factorial -/ ring)
end
structure Gd {n} (Φ : Wv n) : Prop where
  ok : Ok Φ
  as : As Φ
lemma Gd.an {n f} {Φ : Wv (n+1)} (h : Gd Φ) (k : Ok f) : Gd (an f Φ) := ⟨h.ok.an k, As.int f h.as.sl⟩
lemma Gd.cr {n f} {Φ : Wv n} (h : Gd Φ) (k : Ok f) : Gd (cr f Φ) := ⟨h.ok.cr k, h.as.cr f⟩
lemma adj {n f} {Φ : Wv n} {Θ} (a : Ok f) (h : Gd Φ) (k : Gd Θ) : BF (cr f Φ) Θ = BF Φ (an f Θ) := by
  have o : Ok fun v => f (v 0) * Φ (tl v) * Θ v := ((a.bd.cmp (by fun_prop)).mul (h.ok.bd.cmp tl_m)).ok k.ok
  rw [BF, adj0 a.bd h.ok.bd k.ok k.as, ← o.hi.cs.2]; simp only [cs0, tlcs, mul_comm (f _) (Φ _), mul_assoc, integral_const_mul]
  --> ⊢ ((↑n + 1) * ∫ (x : Fin n → SX), Φ x * ∫ (a : SX), f a * Θ (cs a x)) / ↑(n + 1).factorial = BF Φ (an f Θ)
  push_cast [Nat.factorial_succ]; /-> ⊢ … / ((↑n + 1) * ↑n.factorial) = BF Φ (an f Θ) -/ exact mul_div_mul_left _ _ (by positivity)
lemma BF_ac {n f g} {Φ Θ : Wv (n+1)} (a : Ok f) (b : Ok g) (h : Gd Φ) (k : Gd Θ) : BF Φ (an f (cr g Θ)) = ip f g * BF Φ Θ - BF Φ (cr g (an f Θ)) :=
  (h.ok.hb ((k.cr b).an a).ok).eq (((h.ok.hb k.ok).cm _).sub (h.ok.hb ((k.an a).cr b).ok)) fun x => by rw [car k.ok.bd b a]; /-> ⊢ Φ x * (fun l => ip f g * Θ l - cr g (an f Θ) l) x = ip f g * (Φ x * Θ x) - Φ x * cr g (an f Θ) x -/ ring
lemma BF_cc {n f g} {Φ Θ : Wv (n+1)} (a : Ok f) (b : Ok g) (h : Gd Φ) (k : Gd Θ) : BF (cr f Φ) (cr g Θ) = ip f g * BF Φ Θ - BF (an g Φ) (an f Θ) := by
  rw [adj a h (k.cr b), BF_ac a b h k, BF_comm Φ (cr _ _), adj b (k.an a) h, BF_comm (an f Θ)]
lemma an_an {n f g} {Φ : Wv (n+2)} (a : Ok f) (b : Ok g) (h : Gd Φ) : an f (an g Φ) = fun l => -an g (an f Φ) l := by
  ext l; simp only [an, ← integral_const_mul, ← integral_neg]
  --> l : Fin n → SX
  --> ⊢ ∫ (x : SX) (a : SX), f x * (g a * Φ (cs a (cs x l))) = ∫ (a : SX) (a_1 : SX), -(g a * (f a_1 * Φ (cs a_1 (cs a l))))
  rw [integral_integral_swap]; /-> ⊢ ∫ (y : SX) (x : SX), f x * (g y * Φ (cs y (cs x l))) = … -/ · congr 1; ext x; congr 1; ext y; rw [h.as.1 x y]; /-> x y : SX  ⊢ f y * (g x * -Φ (cs y (cs x l))) = -(g x * (f y * Φ (cs y (cs x l)))) -/ ring
  --> ⊢ Integrable (Function.uncurry fun x a => f x * (g a * Φ (cs a (cs x l)))) (volume.prod volume)
  have o : Ok fun z : SX × SX => f z.1 * g z.2 := ⟨(a.bd.cmp measurable_fst).mul (b.bd.cmp measurable_snd), a.i.mul_prod b.i⟩
  simp only [← mul_assoc]; /-> ⊢ Integrable (Function.uncurry fun x a => f x * g a * Φ (cs a (cs x l))) (volume.prod volume) -/ exact (o.mb (h.ok.bd.cmp (u := fun z : SX × SX => cs z.2 (cs z.1 l)) (by fun_prop))).i
lemma BF_neg {n} (Φ Θ : Wv n) : BF (fun l => -Φ l) Θ = -BF Φ Θ := by simp [BF, ip, integral_neg, neg_div]
lemma BF_neg' {n} (Φ Θ : Wv n) : BF Θ (fun l => -Φ l) = -BF Θ Φ := by simp [BF, ip, integral_neg, neg_div]
def so (f : Fn) (s : Bool) (z : SX) : ℝ := f z.1 * if z.2 = s then 1 else 0
lemma so_ok {f} (h : Ok f) (s) : Ok (so f s) :=
  ⟨(h.bd.cmp measurable_fst).mul (Bd.cmp (f := fun t => if t = s then 1 else 0) ⟨measurable_of_finite _, 1, fun t => by split_ifs <;> simp⟩ measurable_snd), h.i.mul_prod (g := fun t => if t = s then 1 else 0) Integrable.of_finite⟩
lemma sx_int {F : SX → ℝ} (h : Integrable F) : ∫ z, F z = ∑ s, ∫ x, F (x,s) := by
  rw [Measure.volume_eq_prod, integral_prod_symm _ h]; exact integral_count _
lemma so_ip {f F} (h : Ok f) (b : Bd F) (s) : ip (so f s) F = ip f fun x => F (x,s) := by
  rw [ip, sx_int ((so_ok h s).mb b).i]; /-> ⊢ ∑ s_1, ∫ (x : Space), so f s (x, s_1) * F (x, s_1) = ip f fun x => F (x, s) -/ cases s <;> simp [so, ip]
lemma so_so {f g} (h : Ok f) (k : Ok g) (s t) : ip (so f s) (so g t) = if s = t then ip f g else 0 := by
  rw [so_ip h (so_ok k t).bd]; /-> ⊢ (ip f fun x => so g t (x, s)) = if s = t then ip f g else 0 -/ split_ifs with e <;> simp [so, ip, e]
lemma an_so {n f} {Φ : Wv (n+1)} (h : Ok f) (b : Bd Φ) (s l) : an (so f s) Φ l = ip f fun x => Φ (cs (x,s) l) := so_ip h (b.cmp (u := fun x => cs x l) (by fun_prop)) s
structure FS where
  Ψ : Wv 12
  gd : Gd Ψ
  one : BF Ψ Ψ = 1
  sy : ∀ (p : Equiv.Perm (Fin 12)) v, Ψ (v ∘ p) * Ψ (v ∘ p) = Ψ v * Ψ v
def PK {ι} (S : Finset ι) (Z : ι → ι → ℝ) := ∀ x : ι → ℝ, 0 ≤ ∑ u ∈ S, ∑ v ∈ S, Z u v * (x u * x v)
lemma PK.use {ι n S Z} (h : PK S Z) {Φ : ι → Wv n} (o : ∀ u, Ok (Φ u)) : 0 ≤ ∑ u ∈ S, ∑ v ∈ S, Z u v * BF (Φ u) (Φ v) :=
  (HB.sum S fun u => HB.sum S fun v => ((o u).hb (o v)).cm (Z u v)).pos fun x => h _
namespace FS
variable (F : FS) {p q r s : Fn}
def g (p q : Fn) := ∑ a, BF (an (so p a) F.Ψ) (an (so q a) F.Ψ)
def aa (p q : Fn) (a b : Bool) := an (so q b) (an (so p a) F.Ψ)
def G (p q r s : Fn) := ∑ a, ∑ b, BF (F.aa p q a b) (F.aa r s a b)
def ca (p q : Fn) (a b : Bool) := cr (so p a) (an (so q b) F.Ψ)
def cc (p q : Fn) (a b : Bool) := cr (so p a) (cr (so q b) F.Ψ)
def E (p q : Fn) : Wv 12 := fun v => ∑ a, F.ca p q a a v
lemma g_comm (p q) : F.g p q = F.g q p := sum_congr rfl fun _ _ => BF_comm ..
lemma G_comm (p q r s) : F.G p q r s = F.G r s p q := sum_congr rfl fun _ _ => sum_congr rfl fun _ _ => BF_comm ..
variable (hp : Ok p) (hq : Ok q) (hr : Ok r) (hs : Ok s)
include hp hq
lemma aa_ok (a b) : Ok (F.aa p q a b) := (F.gd.ok.an (so_ok hp a)).an (so_ok hq b)
lemma ca_ok (a b) : Ok (F.ca p q a b) := (F.gd.ok.an (so_ok hq b)).cr (so_ok hp a)
lemma cc_ok (a b) : Ok (F.cc p q a b) := (F.gd.ok.cr (so_ok hq b)).cr (so_ok hp a)
lemma aa_swap (a b) : F.aa p q a b = fun l => -F.aa q p b a l := an_an (so_ok hq b) (so_ok hp a) F.gd
lemma E1 : HB (fun v => F.E p q v * F.Ψ v) (F.g q p) := (HB.sum univ fun a => (F.ca_ok hp hq a a).hb F.gd.ok).cg (fun _ => (sum_mul ..).symm)
  (sum_congr rfl fun a _ => adj (so_ok hp a) (F.gd.an (so_ok hq a)) F.gd)
lemma aa_le (a b) (l : ip p p ≤ 2) (m : ip q q ≤ 2) : BF (F.aa p q a b) (F.aa p q a b) ≤ 4 := by
  have K {n f} {Φ : Wv (n+1)} (o : Ok f) (l : ip f f ≤ 2) (h : Gd Φ) (a : Bool) : BF (an (so f a) Φ) (an (so f a) Φ) ≤ 2 * BF Φ Φ := by
    have k := so_ok o a
    --> k : Ok (so f a)
    have := ((h.cr k).ok.hb (h.cr k).ok).pos fun _ => mul_self_nonneg _
    --> this : 0 ≤ BF (cr (so f a) Φ) (cr (so f a) Φ)
    rw [BF_cc k k h h, so_so o o, if_pos rfl] at this; /-> this : 0 ≤ ip f f * BF Φ Φ - BF (an (so f a) Φ) (an (so f a) Φ) -/ nlinarith [(h.ok.hb h.ok).pos fun _ => mul_self_nonneg _]
  unfold aa; /-> ⊢ BF (an (so q b) (an (so p a) F.Ψ)) (an (so q b) (an (so p a) F.Ψ)) ≤ 4 -/ linarith [K hp l F.gd a, K hq m (F.gd.an (so_ok hp a)) b, F.one]
include hr hs
lemma G_swap : F.G p q r s = F.G q p s r := by
  rw [G, sum_comm]; /-> ⊢ ∑ y, ∑ x, BF (F.aa p q x y) (F.aa r s x y) = F.G q p s r -/ simp only [F.aa_swap hp hq, F.aa_swap hr hs, BF_neg, BF_neg', neg_neg, G]
lemma G_le (l : ip p p ≤ 2) (m : ip q q ≤ 2) (n : ip r r ≤ 2) (o : ip s s ≤ 2) : |F.G p q r s| ≤ 16 := by
  have K (a b : Bool) (c : ℝ) (h : c^2 = 1) : c * BF (F.aa p q a b) (F.aa r s a b) ≤ 4 := by
    have u := F.aa_ok hp hq a b; have v := F.aa_ok hr hs a b
    --> u : Ok (F.aa p q a b);  v : Ok (F.aa r s a b)
    have := ((u.hb v).cm (2*c)).le (((u.hb u).cm (c^2)).add (v.hb v)) fun x => by linarith [sq_nonneg (c * F.aa p q a b x - F.aa r s a b x)]
    --> this : 2 * c * BF (F.aa p q a b) (F.aa r s a b) ≤ c ^ 2 * BF (F.aa p q a b) (F.aa p q a b) + BF (F.aa r s a b) (F.aa r s a b)
    rw [h] at this; /-> this : … ≤ 1 * BF (F.aa p q a b) (F.aa p q a b) + BF (F.aa r s a b) (F.aa r s a b) -/ linarith [F.aa_le hp hq a b l m, F.aa_le hr hs a b n o]
  have L (c : ℝ) (h : c^2 = 1) := sum_le_sum (s := univ) fun a _ => sum_le_sum (s := univ) fun b _ => K a b c h
  --> L : ∀ (c : ℝ), c ^ 2 = 1 → ∑ i, ∑ i_1, c * BF (F.aa p q i i_1) (F.aa r s i i_1) ≤ ∑ i, ∑ i, 4
  simp only [G, Fintype.sum_bool] at *; rw [abs_le]; constructor <;> linarith [L 1 (by simp), L (-1) (by simp)]
lemma caca (a b c d) : BF (F.ca p q a b) (F.ca r s c d) = (if a = c then ip p r else 0) * BF (an (so q b) F.Ψ) (an (so s d) F.Ψ) - BF (F.aa q r b c) (F.aa s p d a) := by
  rw [ca, ca, BF_cc (so_ok hp a) (so_ok hr c) (F.gd.an (so_ok hq b)) (F.gd.an (so_ok hs d)), so_so hp hr]; /-> ⊢ … - BF (an (so r c) (an (so q b) F.Ψ)) (an (so p a) (an (so s d) F.Ψ)) = (if a = c then ip p r else 0) * BF (an (so q b) F.Ψ) (an (so s d) F.Ψ) - BF (F.aa q r b c) (F.aa s p d a) -/ rfl
lemma E2 : HB (fun v => F.E p q v * F.E r s v) (F.G q r p s + ip p r * F.g q s) :=
  (HB.sum univ fun a => HB.sum univ fun b => (F.ca_ok hp hq a a).hb (F.ca_ok hr hs b b)).cg (fun _ => (sum_mul_sum ..).symm) (by
    --> ⊢ ∑ i, ∑ i_1, BF (F.ca p q i i) (F.ca r s i_1 i_1) = F.G q r p s + ip p r * F.g q s
    simp [F.caca hp hq hr hs, F.aa_swap hs hp, BF_neg', G, g]; ring)
lemma T2 : HB (fun v => 2 * (F.ca p q true false v * F.ca r s true false v) + 2 * (F.ca p q false true v * F.ca r s false true v) + (F.ca p q true true v - F.ca p q false false v) * (F.ca r s true true v - F.ca r s false false v))
    (3 * (ip p r * F.g q s) - F.G q r p s - 2 * F.G q r s p) := by
  have K (a b c d : Bool) := (F.ca_ok hp hq a b).hb (F.ca_ok hr hs c d)
  --> K : ∀ (a b c d : Bool), HB (fun x => F.ca p q a b x * F.ca r s c d x) (BF (F.ca p q a b) (F.ca r s c d))
  refine (((HB.sum univ fun a => HB.sum univ fun b => K a b a b).cm 2).sub (F.E2 hp hq hr hs)).cg (fun _ => by simp [E]; ring) ?_
  --> ⊢ 2 * ∑ i, ∑ i_1, BF (F.ca p q i i_1) (F.ca r s i i_1) - (F.G q r p s + ip p r * F.g q s) = … - 2 * F.G q r s p
  simp [F.caca hp hq hr hs, G, g]; ring
lemma Q2 : ∑ a, ∑ b, BF (F.cc p q a b) (F.cc r s a b) = F.G p q r s + (4*ip p r*ip q s - 2*ip p s*ip q r) - 2*(ip p r*F.g q s) - 2*(ip q s*F.g p r) + ip p s*F.g q r + ip q r*F.g p s := by
  have K {p q r s : SX → ℝ} (hp : Ok p) (hq : Ok q) (hr : Ok r) (hs : Ok s) : BF (cr p (cr q F.Ψ)) (cr r (cr s F.Ψ)) = BF (an q (an p F.Ψ)) (an s (an r F.Ψ)) + ip p r*ip q s - ip p s*ip q r
      - ip p r*BF (an q F.Ψ) (an s F.Ψ) - ip q s*BF (an p F.Ψ) (an r F.Ψ) + ip p s*BF (an q F.Ψ) (an r F.Ψ) + ip q r*BF (an p F.Ψ) (an s F.Ψ) := by
    have h := F.gd
    --> h : Gd F.Ψ
    rw [BF_cc hp hr (h.cr hq) (h.cr hs), BF_cc hq hs h h, BF_ac hp hs ((h.cr hq).an hr) h, BF_comm (an r _), BF_comm (an r _), BF_ac hr hq h h, BF_ac hr hq ((h.an hp).cr hs) h,
      BF_cc hs hq (h.an hp) (h.an hr), adj hs (h.an hp) h, BF_comm F.Ψ (cr _ _), adj hq (h.an hr) h, F.one, ip_comm r q, ip_comm s q, BF_comm (an s F.Ψ), BF_comm (an r F.Ψ)]; /-> ⊢ ip p r * (ip q s * 1 - BF (an q F.Ψ) (an s F.Ψ)) - (ip p s * (ip q r * 1 - BF (an q F.Ψ) (an r F.Ψ)) - (ip q r * BF (an p F.Ψ) (an s F.Ψ) - (ip q s * BF (an p F.Ψ) (an r F.Ψ) - …))) = BF (an q (an p F.Ψ)) (an s (an r F.Ψ)) + ip p r * ip q s - ip p s * ip q r - ip p r * BF (an q F.Ψ) (an s F.Ψ) - ip q s * BF (an p F.Ψ) (an r F.Ψ) + ip p s * BF (an q F.Ψ) (an r F.Ψ) + ip q r * BF (an p F.Ψ) (an s F.Ψ) -/ ring
  simp only [cc, K (so_ok hp _) (so_ok hq _) (so_ok hr _) (so_ok hs _)]
  simp [so_so, hp, hq, hr, hs, G, g, aa]; ring
end FS
def pot {n} (f : Fn) (v : Fin n → SX) := ∑ i, f (v i).1
lemma pot_cs {n} (f x) (l : Fin n → SX) : pot f (cs x l) = f x.1 + pot f l := Fin.sum_univ_succ _
lemma pot_bd {n f} (h : Bd f) : Bd (@pot n f) := Bd.sum univ fun i => h.cmp (u := fun v : Fin n → SX => (v i).1) (by fun_prop)
lemma As.pot (f) : ∀ {n} {Φ : Wv n} (c : ℝ), As Φ → As fun v => (c + pot f v) * Φ v
  | 0, _, _, _ => trivial
  | 1, _, _, _ => trivial
  | _+2, Φ, c, h => ⟨fun x y l => by simp only [pot_cs, h.1 x y l]; ring, fun x => by simpa only [pot_cs, add_assoc] using As.pot f (c + f x.1) (h.2 x)⟩
lemma ae2 {n} {Φ : Wv (n+2)} (h : Ok Φ) : ∀ᵐ l, Ok fun z : SX × SX => Φ (cs z.2 (cs z.1 l)) := by
  have i1 := (cs_int Φ).1 h.i
  --> i1 : Integrable (fun z => Φ (cs z.1 z.2)) (volume.prod volume)
  have i2 := (cs_int _).1 i1.integral_norm_prod_right
  --> i2 : Integrable (fun z => ∫ (x : SX), ‖Φ (cs (x, cs z.1 z.2).1 (x, cs z.1 z.2).2)‖) (volume.prod volume)
  obtain ⟨e, m, he⟩ := cs_mp n
  --> e : SX × (Fin n → SX) ≃ᵐ (Fin (n + 1) → SX);  m : MeasurePreserving (⇑e) (volume.prod volume) volume
  --> he : ∀ (z : SX × (Fin n → SX)), e z = cs z.1 z.2
  have := Measure.ae_ae_of_ae_prod ((m.comp Measure.measurePreserving_swap).quasiMeasurePreserving.ae i1.prod_left_ae)
  --> this : ∀ᵐ (x : Fin n → SX) (y : SX), Integrable (fun x_1 => Φ (cs (x_1, (⇑e ∘ Prod.swap) (x, y)).1 (x_1, (⇑e ∘ Prod.swap) (x, y)).2)) volume
  filter_upwards [this, i2.prod_left_ae] with l a b
  --> l : Fin n → SX;  a : ∀ᵐ (y : SX), Integrable (fun x => Φ (cs x ((⇑e ∘ Prod.swap) (l, y)))) volume
  --> b : Integrable (fun x => ∫ (x_1 : SX), ‖Φ (cs x_1 (cs x l))‖) volume
  have B : Bd fun z : SX × SX => Φ (cs z.2 (cs z.1 l)) := h.bd.cmp (by fun_prop)
  exact ⟨B, (integrable_prod_iff B.m.aestronglyMeasurable).2 ⟨by simpa only [Function.comp, he, Prod.swap] using a, b⟩⟩
lemma sp2 : ∃ e : (Bool × Bool) × (Space × Space) ≃ᵐ SX × SX, MeasurePreserving e (volume.prod volume) volume ∧ ∀ z, e z = ((z.2.1,z.1.2),(z.2.2,z.1.1)) := by
  have a := measurePreserving_prodAssoc (volume : Measure Bool) (volume : Measure Bool) (volume : Measure (Space × Space))
  --> a : MeasurePreserving (⇑MeasurableEquiv.prodAssoc) ((volume.prod volume).prod volume) (volume.prod (volume.prod volume))
  have b := ((Measure.measurePreserving_swap (μ := (volume : Measure Bool)) (ν := (volume : Measure Space))).prod (MeasurePreserving.id (volume : Measure Space))).comp ((measurePreserving_prodAssoc (volume : Measure Bool) (volume : Measure Space) (volume : Measure Space)).symm _)
  --> b : MeasurePreserving (Prod.map Prod.swap id ∘ ⇑MeasurableEquiv.prodAssoc.symm) (volume.prod (volume.prod volume)) ((volume.prod volume).prod volume)
  have c := (measurePreserving_prodAssoc (volume : Measure SX) (volume : Measure Space) (volume : Measure Bool)).comp (Measure.measurePreserving_swap.comp (((MeasurePreserving.id (volume : Measure Bool)).prod b).comp a))
  --> c : MeasurePreserving (⇑MeasurableEquiv.prodAssoc ∘ Prod.swap ∘ Prod.map id (Prod.map Prod.swap id ∘ ⇑MeasurableEquiv.prodAssoc.symm) ∘ ⇑MeasurableEquiv.prodAssoc) ((volume.prod volume).prod volume) (volume.prod (volume.prod volume))
  exact ⟨⟨⟨fun z => ((z.2.1,z.1.2),(z.2.2,z.1.1)), fun z => ((z.2.2,z.1.2),(z.1.1,z.2.1)), fun _ => rfl, fun _ => rfl⟩, by dsimp; fun_prop, by dsimp; fun_prop⟩, c, fun _ => rfl⟩
lemma ok2 {f : SX × SX → ℝ} (h : Ok f) (a b) : Ok fun z : Space × Space => f ((z.1,b),(z.2,a)) := by
  obtain ⟨e, m, he⟩ := sp2
  --> e : (Bool × Bool) × Space × Space ≃ᵐ SX × SX;  m : MeasurePreserving (⇑e) (volume.prod volume) volume
  --> he : ∀ (z : (Bool × Bool) × Space × Space), e z = ((z.2.1, z.1.2), z.2.2, z.1.1)
  have := ae_iff_of_countable.1 (m.integrable_comp_of_integrable h.i).prod_right_ae (a,b) (by
    --> ⊢ volume {(a, b)} ≠ 0
    rw [← Set.singleton_prod_singleton, Measure.volume_eq_prod, Measure.prod_prod]; /-> ⊢ volume {a} * volume {b} ≠ 0 -/ simp [volume])
  --> this : Integrable (fun y => (f ∘ ⇑e) ((a, b), y)) volume
  exact ⟨h.bd.cmp (by fun_prop), by simpa only [Function.comp, he] using this⟩
lemma int2 {n} {Φ : Wv (n+2)} (l) (h : Ok fun z : SX × SX => Φ (cs z.2 (cs z.1 l))) :
    ∫ y, ∫ x, Φ (cs x (cs y l)) = ∑ a, ∑ b, ∫ z : Space × Space, Φ (cs (z.2,a) (cs (z.1,b) l)) := by
  obtain ⟨e, m, he⟩ := sp2
  --> e : (Bool × Bool) × Space × Space ≃ᵐ SX × SX;  m : MeasurePreserving (⇑e) (volume.prod volume) volume
  --> he : ∀ (z : (Bool × Bool) × Space × Space), e z = ((z.2.1, z.1.2), z.2.2, z.1.1)
  refine (integral_prod _ h.i).symm.trans ((m.integral_comp' _).symm.trans ((integral_prod _ (m.integrable_comp_of_integrable h.i)).trans ?_))
  --> ⊢ ∫ (x : Bool × Bool) (y : Space × Space), ((fun z => Φ (cs z.2 (cs z.1 l))) ∘ ⇑e) (x, y) = …
  rw [integral_fintype Integrable.of_finite, Fintype.sum_prod_type]
  --> ⊢ ∑ x, ∑ y, volume.real {(x, y)} • ∫ (y_1 : Space × Space), … ((x, y), y_1) = …
  refine sum_congr rfl fun a _ => sum_congr rfl fun b _ => ?_
  --> a : Bool;  x✝¹ : a ∈ univ;  b : Bool;  x✝ : b ∈ univ
  --> ⊢ volume.real {(a, b)} • ∫ (y : Space × Space), … ((a, b), y) = …
  rw [Measure.real, ← Set.singleton_prod_singleton, Measure.volume_eq_prod Bool, Measure.prod_prod, show (volume : Measure Bool) = Measure.count from rfl]; /-> ⊢ (Measure.count {a} * Measure.count {b}).toReal • … = … -/ simp [he]
lemma short0 {α κ} [MeasureSpace α] {w W f : α → ℝ} (bw : Bd w) (bW : Bd W) (h : ∀ x, 0 < w x ∧ 1 ≤ w x * W x) (T : Finset κ) {L : κ → α → ℝ} (oL : ∀ k, Ok (L k)) (o : Ok f) (c : κ → ℝ) :
    2 * ∑ k ∈ T, c k * ip (L k) f - ∑ k ∈ T, ∑ m ∈ T, Vf W (L k) (L m) * (c k * c m) ≤ ∫ x, w x * f x * f x := by
  refine (((HI.sum T fun k _ => ((oL k).mul o).hi.cm (c k)).cm 2).sub (HI.sum T fun k _ => HI.sum T fun m _ => ((bW.ok ((oL k).mul (oL m))).hi.cm (c k * c m)).cg (fun _ => rfl) (mul_comm _ _))).le ((bw.ok o).mul o).hi fun x => ?_
  --> x : α
  --> ⊢ 2 * ∑ i ∈ T, c i * (L i x * f x) - ∑ i ∈ T, ∑ i_1 ∈ T, c i * c i_1 * (W x * (L i x * L i_1 x)) ≤ w x * f x * f x
  have a : ∑ k ∈ T, ∑ m ∈ T, c k * c m * (W x * (L k x * L m x)) = W x * (∑ k ∈ T, c k * L k x)^2 := by
    rw [sq, sum_mul_sum]; simp only [mul_sum]; /-> ⊢ … = ∑ x_1 ∈ T, ∑ i ∈ T, W x * (c x_1 * L x_1 x * (c i * L i x)) -/ exact sum_congr rfl fun _ _ => sum_congr rfl fun _ _ => by ring
  rw [a]; simp only [← mul_assoc, ← sum_mul]
  --> ⊢ (2 * ∑ i ∈ T, c i * L i x) * f x - W x * (∑ k ∈ T, c k * L k x) ^ 2 ≤ w x * f x * f x
  generalize ∑ k ∈ T, c k * L k x = y
  --> y : ℝ  ⊢ 2 * y * f x - W x * y ^ 2 ≤ w x * f x * f x
  refine le_of_mul_le_mul_left ?_ (h x).1
  --> ⊢ w x * (2 * y * f x - W x * y ^ 2) ≤ w x * (w x * f x * f x)
  nlinarith [sq_nonneg (w x * f x - y), mul_le_mul_of_nonneg_right (h x).2 (sq_nonneg y)]
namespace FS
variable (F : FS)
lemma E3 {p q f} (hp : Ok p) (hq : Ok q) (b : Bd f) : HB (fun v => F.E p q v * (pot f v * F.Ψ v)) (F.g q (fun x => f x * p x) + ∑ a, BF (an (so q a) F.Ψ) fun l => pot f l * an (so p a) F.Ψ l) := by
  have G : Gd fun v => pot f v * F.Ψ v := ⟨(pot_bd b).ok F.gd.ok, by simpa using As.pot f 0 F.gd.as⟩
  refine (HB.sum univ fun a => (F.ca_ok hp hq a a).hb G.ok).cg (fun _ => (sum_mul ..).symm) ?_
  --> ⊢ (∑ i, BF (F.ca p q i i) fun v => pot f v * F.Ψ v) = (F.g q fun x => f x * p x) + …
  rw [g, ← sum_add_distrib]; refine sum_congr rfl fun a _ => ?_
  --> a : Bool;  x✝ : a ∈ univ
  --> ⊢ (BF (F.ca p q a a) fun v => pot f v * F.Ψ v) = BF (an (so q a) F.Ψ) (an (so (fun x => f x * p x) a) F.Ψ) + …
  have o := F.gd.an (so_ok hq a)
  --> o : Gd (an (so q a) F.Ψ)
  rw [ca, adj (so_ok hp a) o G]
  --> ⊢ BF (an (so q a) F.Ψ) (an (so p a) fun v => pot f v * F.Ψ v) = …
  refine (o.ok.hb (G.an (so_ok hp a)).ok).eq ((o.ok.hb (F.gd.an (so_ok (b.ok hp) a)).ok).add (o.ok.hb ((pot_bd b).ok (F.gd.an (so_ok hp a)).ok))) fun l => ?_
  --> l : Fin 11 → SX
  --> ⊢ an (so q a) F.Ψ l * an (so p a) (fun v => pot f v * F.Ψ v) l = an (so q a) F.Ψ l * an (so (fun x => f x * p x) a) F.Ψ l + an (so q a) F.Ψ l * (pot f l * an (so p a) F.Ψ l)
  rw [← mul_add]; congr 1
  --> ⊢ an (so p a) (fun v => pot f v * F.Ψ v) l = an (so (fun x => f x * p x) a) F.Ψ l + pot f l * an (so p a) F.Ψ l
  have s := F.gd.ok.bd.cmp (u := fun x => cs x l) (by fun_prop)
  --> s : Bd fun x => F.Ψ (cs x l)
  exact ((((so_ok (b.ok hp) a).mb s).hi.add (((so_ok hp a).mb s).hi.cm (pot f l))).cg (fun x => by simp only [pot_cs, so]; ring) rfl).2
def V2 (k : Space → Fn) := 132 * BF (fun v => k (v 1).1 (v 0).1 * F.Ψ v) F.Ψ
lemma pair {k} (b : Bd2 k) {i j : Fin 12} (h : i ≠ j) : HB (fun v => k (v j).1 (v i).1 * (F.Ψ v * F.Ψ v)) (F.V2 k / 132) := by
  obtain ⟨p, rfl, rfl⟩ : ∃ p : Equiv.Perm (Fin 12), p 0 = i ∧ p 1 = j := ⟨Equiv.swap 0 i * Equiv.swap 1 (Equiv.swap 0 i j), by revert i j; /-> ⊢ ∀ {i j : Fin 12}, i ≠ j → (Equiv.swap 0 i * Equiv.swap 1 ((Equiv.swap 0 i) j)) 0 = i ∧ (Equiv.swap 0 i * Equiv.swap 1 ((Equiv.swap 0 i) j)) 1 = j -/ decide⟩
  --> ⊢ HB (fun v => k (v (p 1)).1 (v (p 0)).1 * (F.Ψ v * F.Ψ v)) (F.V2 k / 132)
  exact (HI.perm (((b.cmp (u := fun v : Fin 12 → SX => ((v 1).1, (v 0).1)) (by fun_prop)).ok F.gd.ok).hb F.gd.ok) p).cg (fun v => by rw [mul_assoc, F.sy]; rfl) (by unfold V2; /-> ⊢ BF (fun x => k ((x 1).1, (x 0).1).1 ((x 1).1, (x 0).1).2 * F.Ψ x) F.Ψ * ↑(Nat.factorial 12) = 132 * BF (fun v => k (v 1).1 (v 0).1 * F.Ψ v) F.Ψ / 132 * ↑(Nat.factorial 12) -/ ring)
def V1 (f : Fn) := BF (fun v => pot f v * F.Ψ v) F.Ψ
lemma smooth {H ι} [NormedAddCommGroup H] [InnerProductSpace ℝ H] (P : Space → H) (σ : H) (f : ℕ → H) (n) (K0 : ℝ) (bk : Bd2 fun x y => inner ℝ (P x) (P y)) (k0 : ∀ x, inner ℝ (P x) (P x) = K0)
    (bs : Bd fun x => inner ℝ σ (P x)) (bf : ∀ k, Bd fun x => inner ℝ (f k) (P x)) (hf : ∀ c : ℕ → ℝ, inner ℝ (∑ k ∈ range n, c k • f k) (∑ k ∈ range n, c k • f k) ≤ ∑ k ∈ range n, c k * c k)
    (S : Finset ι) {χ : ι → Fn} (o : ∀ p, Ok (χ p)) (Y : ℕ → ι × ι → ℝ) (hY : ∀ k < n, ∀ p ∈ S, ∀ q ∈ S, Y k (p,q) = -Y k (q,p)) :
    2 * F.V1 (fun x => inner ℝ σ (P x)) - inner ℝ σ σ - 12 * K0 + ∑ k ∈ range n, (2 * ∑ u ∈ S ×ˢ S, Y k u * F.g (χ u.2) (fun x => inner ℝ (f k) (P x) * χ u.1 x)
      - ∑ u ∈ S ×ˢ S, ∑ v ∈ S ×ˢ S, Y k u * Y k v * (F.G (χ u.2) (χ v.1) (χ u.1) (χ v.2) + ip (χ u.1) (χ v.1) * F.g (χ u.2) (χ v.2))) ≤ F.V2 fun x y => inner ℝ (P x) (P y) := by
  have N := F.gd.ok.hb F.gd.ok; rw [F.one] at N
  --> N : HB (fun x => F.Ψ x * F.Ψ x) 1
  let ρ (v : Fin 12 → SX) := ∑ i, P (v i).1
  have A : HB (fun v => inner ℝ (ρ v) (ρ v) * (F.Ψ v * F.Ψ v)) (12 * K0 + F.V2 fun x y => inner ℝ (P x) (P y)) := by
    have K (i j : Fin 12) : HB (fun v => inner ℝ (P (v j).1) (P (v i).1) * (F.Ψ v * F.Ψ v)) ((F.V2 fun x y => inner ℝ (P x) (P y))/132 + if i = j then K0 - (F.V2 fun x y => inner ℝ (P x) (P y))/132 else 0) := by
      split_ifs with e
      --> e : i = j  ⊢ HB … (… + (K0 - …))
      · exact (N.cm K0).cg (fun v => by rw [e, k0]) (by ring)
      --> e : ¬i = j
      --> ⊢ HB (fun v => inner ℝ (P (v j).1) (P (v i).1) * (F.Ψ v * F.Ψ v)) ((F.V2 fun x y => inner ℝ (P x) (P y)) / 132 + 0)
      · simpa using F.pair bk e
    exact (HB.sum univ fun i => HB.sum univ (K i)).cg (fun v => by simp only [ρ, inner_sum, sum_inner, sum_mul]) (by simp [sum_add_distrib]; /-> ⊢ 12 * (12 * ((F.V2 fun x y => inner ℝ (P x) (P y)) / 132)) + 12 * (K0 - (F.V2 fun x y => inner ℝ (P x) (P y)) / 132) = 12 * K0 + F.V2 fun x y => inner ℝ (P x) (P y) -/ ring)
  let Ξ (k : ℕ) (v : Fin 12 → SX) := ∑ u ∈ S ×ˢ S, Y k u * F.E (χ u.1) (χ u.2) v
  have Z (k : ℕ) (hk : k < n) (s : ι × ι → ℝ) (h : ∀ p q, s (p,q) = s (q,p)) : ∑ u ∈ S ×ˢ S, Y k u * s u = 0 := by
    refine CharZero.eq_neg_self_iff.1 ?_; rw [sum_product]; conv_rhs => rw [sum_comm]
    --> ⊢ ∑ x ∈ S, ∑ y ∈ S, Y k (x, y) * s (x, y) = -∑ y ∈ S, ∑ x ∈ S, Y k (x, y) * s (x, y)
    simp only [← sum_neg_distrib]; /-> ⊢ ∑ x ∈ S, ∑ y ∈ S, Y k (x, y) * s (x, y) = ∑ x ∈ S, ∑ x_1 ∈ S, -(Y k (x_1, x) * s (x_1, x)) -/ exact sum_congr rfl fun p a => sum_congr rfl fun q b => by rw [hY k hk p a q b, h]; /-> p : ι;  a : p ∈ S;  q : ι;  b : q ∈ S  ⊢ -Y k (q, p) * s (q, p) = -(Y k (q, p) * s (q, p)) -/ ring
  have B (k : ℕ) := (((HB.sum (S ×ˢ S) fun u => (F.E3 (o u.1) (o u.2) (bf k)).cm (Y k u)).sub ((HB.sum (S ×ˢ S) fun u => (F.E1 (o u.1) (o u.2)).cm (Y k u)).cm (inner ℝ (f k) σ))).cg
    (Θ := fun v => F.Ψ v * (Ξ k v * inner ℝ (f k) (ρ v - σ))) (fun v => by simp only [← mul_assoc, ← sum_mul, inner_sub_right, ρ, inner_sum, pot, Ξ]; ring) rfl).cm 2 |>.sub
    ((HB.sum (S ×ˢ S) fun u => HB.sum (S ×ˢ S) fun w => (F.E2 (o u.1) (o u.2) (o w.1) (o w.2)).cm (Y k u * Y k w)).cg (Θ := fun v => Ξ k v * Ξ k v) (fun v => by simp only [Ξ, sum_mul_sum, mul_mul_mul_comm (Y _ _) (Y _ _)]) rfl)
  have := (((((((pot_bd bs).ok F.gd.ok).hb F.gd.ok).cm 2).sub (N.cm (inner ℝ σ σ))).add (HB.sum (range n) B))).le A fun v => by
    --> v : Fin 12 → SX
    --> ⊢ 2 * (pot (fun x => inner ℝ σ (P x)) v * F.Ψ v * F.Ψ v) - inner ℝ σ σ * (F.Ψ v * F.Ψ v) + ∑ i ∈ range n, (2 * (F.Ψ v * (Ξ i v * inner ℝ (f i) (ρ v - σ))) - Ξ i v * Ξ i v) ≤ inner ℝ (ρ v) (ρ v) * (F.Ψ v * F.Ψ v)
    have a := hf (Ξ · v); have b := real_inner_self_nonneg (x := ∑ k ∈ range n, Ξ k v • f k - F.Ψ v • (ρ v - σ))
    --> a : inner ℝ (∑ k ∈ range n, Ξ k v • f k) (∑ k ∈ range n, Ξ k v • f k) ≤ ∑ k ∈ range n, Ξ k v * Ξ k v
    --> b : 0 ≤ inner ℝ (∑ k ∈ range n, Ξ k v • f k - F.Ψ v • (ρ v - σ)) (∑ k ∈ range n, Ξ k v • f k - F.Ψ v • (ρ v - σ))
    have c : inner ℝ (∑ k ∈ range n, Ξ k v • f k) (ρ v - σ) = ∑ k ∈ range n, Ξ k v * inner ℝ (f k) (ρ v - σ) := by simp only [sum_inner, real_inner_smul_left]
    rw [real_inner_sub_sub_self, real_inner_smul_right, real_inner_smul_right, real_inner_smul_left, real_inner_sub_sub_self, c, real_inner_comm σ] at b
    --> b : 0 ≤ inner ℝ (∑ k ∈ range n, Ξ k v • f k) (∑ k ∈ range n, Ξ k v • f k) - 2 * (F.Ψ v * ∑ k ∈ range n, Ξ k v * inner ℝ (f k) (ρ v - σ)) + F.Ψ v * (F.Ψ v * (inner ℝ (ρ v) (ρ v) - 2 * inner ℝ σ (ρ v) + inner ℝ σ σ))
    rw [sum_sub_distrib, ← mul_sum, ← mul_sum, pot, ← inner_sum]; beta_reduce at a; /-> ⊢ 2 * (inner ℝ σ (∑ i, P (v i).1) * F.Ψ v * F.Ψ v) - inner ℝ σ σ * (F.Ψ v * F.Ψ v) + (2 * (F.Ψ v * ∑ i ∈ range n, Ξ i v * inner ℝ (f i) (ρ v - σ)) - ∑ x ∈ range n, Ξ x v * Ξ x v) ≤ … -/ linarith
  rw [sum_congr rfl fun k hk => by
    --> k : ℕ;  hk : k ∈ range n
    --> ⊢ 2 * (∑ i ∈ S ×ˢ S, Y k i * ((F.g (χ i.2) fun x => inner ℝ (f k) (P x) * χ i.1 x) + ∑ a, BF (an (so (χ i.2) a) F.Ψ) fun l => pot (fun x => inner ℝ (f k) (P x)) l * an (so (χ i.1) a) F.Ψ l) - inner ℝ (f k) σ * ∑ i ∈ S ×ˢ S, Y k i * F.g (χ i.2) (χ i.1)) - ∑ i ∈ S ×ˢ S, ∑ i_1 ∈ S ×ˢ S, Y k i * Y k i_1 * (F.G (χ i.2) (χ i_1.1) (χ i.1) (χ i_1.2) + ip (χ i.1) (χ i_1.1) * F.g (χ i.2) (χ i_1.2)) = ?m.882 k
    simp only [mul_add (Y k _), sum_add_distrib]
    --> ⊢ 2 * (((∑ x ∈ S ×ˢ S, Y k x * F.g (χ x.2) fun x_1 => inner ℝ (f k) (P x_1) * χ x.1 x_1) + ∑ x ∈ S ×ˢ S, Y k x * ∑ a, BF (an (so (χ x.2) a) F.Ψ) fun l => … * an (so (χ x.1) a) F.Ψ l) - …) - … = ?m.882 k
    rw [Z k (mem_range.1 hk) (fun u => F.g (χ u.2) (χ u.1)) fun _ _ => F.g_comm .., Z k (mem_range.1 hk) (fun u => ∑ a, BF (an (so (χ u.2) a) F.Ψ) fun l => pot (fun x => inner ℝ (f k) (P x)) l * an (so (χ u.1) a) F.Ψ l)
      fun _ _ => sum_congr rfl fun _ _ => by unfold BF ip; congr 2; ext; ring, mul_zero, add_zero, sub_zero]] at this
  --> this : 2 * BF (fun x => pot (fun x => inner ℝ σ (P x)) x * F.Ψ x) F.Ψ - inner ℝ σ σ * 1 + ∑ k ∈ range n, ((2 * ∑ x ∈ S ×ˢ S, Y k x * F.g (χ x.2) fun x_1 => inner ℝ (f k) (P x_1) * χ x.1 x_1) - ∑ i ∈ S ×ˢ S, ∑ i_1 ∈ S ×ˢ S, Y k i * Y k i_1 * (F.G (χ i.2) (χ i_1.1) (χ i.1) (χ i_1.2) + ip (χ i.1) (χ i_1.1) * F.g (χ i.2) (χ i_1.2))) ≤ 12 * K0 + F.V2 fun x y => inner ℝ (P x) (P y)
  unfold V1; /-> ⊢ 2 * BF (fun v => pot (fun x => inner ℝ σ (P x)) v * F.Ψ v) F.Ψ - inner ℝ σ σ - 12 * K0 + … ≤ F.V2 fun x y => inner ℝ (P x) (P y) -/ linarith
lemma short {ι κ} {w W : Space → Fn} (bw : Bd2 w) (bW : Bd2 W) (h : ∀ x y, 0 < w x y ∧ 1 ≤ w x y * W x y) (S : Finset ι) (T : Finset κ) {p q : ι → Fn} (op : ∀ u, Ok (p u)) (oq : ∀ u, Ok (q u))
    {r s : κ → Fn} (or : ∀ u, Ok (r u)) (os : ∀ u, Ok (s u)) (U : κ → ι → ℝ) :
    2 * ∑ k ∈ T, ∑ u ∈ S, U k u * F.G (r k) (s k) (p u) (q u) - ∑ k ∈ T, ∑ m ∈ T,
      Vf (fun z : Space × Space => W z.1 z.2) (fun z => ∑ u ∈ S, U k u * (q u z.1 * p u z.2)) (fun z => ∑ u ∈ S, U m u * (q u z.1 * p u z.2)) * F.G (r k) (s k) (r m) (s m) ≤ F.V2 w := by
  have K {p q r s : Fn} (hp : Ok p) (hq : Ok q) (hr : Ok r) (hs : Ok s) : HB _ (F.G p q r s) := HB.sum univ fun a => HB.sum univ fun b => (F.aa_ok hp hq a b).hb (F.aa_ok hr hs a b)
  --> K : ∀ {p q r s : Space → ℝ}, Ok p → Ok q → Ok r → Ok s → HB (fun x => ∑ i, ∑ i_1, F.aa p q i i_1 x * F.aa r s i i_1 x) (F.G p q r s)
  set L := fun (k : κ) (z : Space × Space) => ∑ u ∈ S, U k u * (q u z.1 * p u z.2) with hL
  have oL (k) : Ok (L k) := Ok.sum _ fun u => ((oq u).ten (op u)).cm _
  have bb : Bd fun v : Fin 12 → SX => w (v 1).1 (v 0).1 := Bd.cmp bw (u := fun v : Fin 12 → SX => ((v 1).1,(v 0).1)) (by fun_prop)
  have o1 := (bb.ok F.gd.ok).mul F.gd.ok
  --> o1 : Ok fun x => w (x 1).1 (x 0).1 * F.Ψ x * F.Ψ x
  have H1 := ((bb.ok F.gd.ok).hb F.gd.ok).cs.cs
  --> H1 : HB (fun l => ∫ (x : SX) (x_1 : SX), w (cs x_1 (cs x l) 1).1 (cs x_1 (cs x l) 0).1 * F.Ψ (cs x_1 (cs x l)) * F.Ψ (cs x_1 (cs x l))) ((↑10 + 1) * ((↑11 + 1) * BF (fun x => w (x 1).1 (x 0).1 * F.Ψ x) F.Ψ))
  have H2 := ((HB.sum T fun k => HB.sum S fun u => (K (or k) (os k) (op u) (oq u)).cm (U k u)).cm 2).sub
    (HB.sum T fun k => HB.sum T fun m => (K (or k) (os k) (or m) (os m)).cm (Vf (fun z : Space × Space => W z.1 z.2) (L k) (L m)))
  --> H2 : HB (fun x => 2 * ∑ i ∈ T, ∑ i_1 ∈ S, U i i_1 * ∑ i_2, ∑ i_3, F.aa (r i) (s i) i_2 i_3 x * F.aa (p i_1) (q i_1) i_2 i_3 x - ∑ i ∈ T, ∑ i_1 ∈ T, Vf (fun z => W z.1 z.2) (L i) (L i_1) * ∑ i_2, ∑ i_3, F.aa (r i) (s i) i_2 i_3 x * F.aa (r i_1) (s i_1) i_2 i_3 x) (2 * ∑ i ∈ T, ∑ i_1 ∈ S, U i i_1 * F.G (r i) (s i) (p i_1) (q i_1) - ∑ i ∈ T, ∑ i_1 ∈ T, Vf (fun z => W z.1 z.2) (L i) (L i_1) * F.G (r i) (s i) (r i_1) (s i_1))
  have := integral_mono_ae H2.1 H1.1 ?_
  --> this : ∫ (x : Fin 10 → SX), 2 * ∑ i ∈ T, ∑ i_1 ∈ S, U i i_1 * ∑ i_2, ∑ i_3, F.aa (r i) (s i) i_2 i_3 x * F.aa (p i_1) (q i_1) i_2 i_3 x - ∑ i ∈ T, ∑ i_1 ∈ T, Vf (fun z => W z.1 z.2) (L i) (L i_1) * ∑ i_2, ∑ i_3, F.aa (r i) (s i) i_2 i_3 x * F.aa (r i_1) (s i_1) i_2 i_3 x ≤ ∫ (x : Fin 10 → SX) (x_1 : SX) (x_2 : SX), w (cs x_2 (cs x_1 x) 1).1 (cs x_2 (cs x_1 x) 0).1 * F.Ψ (cs x_2 (cs x_1 x)) * F.Ψ (cs x_2 (cs x_1 x))
  · rw [H1.2, H2.2] at this
    --> this : (2 * ∑ i ∈ T, ∑ i_1 ∈ S, U i i_1 * F.G (r i) (s i) (p i_1) (q i_1) - ∑ i ∈ T, ∑ i_1 ∈ T, … * F.G (r i) (s i) (r i_1) (s i_1)) * ↑(Nat.factorial 10) ≤ (↑10 + 1) * ((↑11 + 1) * BF (fun x => w (x 1).1 (x 0).1 * F.Ψ x) F.Ψ) * ↑(Nat.factorial 10)
    refine (le_of_mul_le_mul_right this (by positivity)).trans (le_of_eq ?_); unfold V2; push_cast; /-> ⊢ (10 + 1) * ((11 + 1) * BF (fun x => w (x 1).1 (x 0).1 * F.Ψ x) F.Ψ) = 132 * BF (fun v => w (v 1).1 (v 0).1 * F.Ψ v) F.Ψ -/ ring
  --> ⊢ (fun x => 2 * ∑ i ∈ T, ∑ i_1 ∈ S, U i i_1 * ∑ i_2, ∑ i_3, F.aa (r i) (s i) i_2 i_3 x * F.aa (p i_1) (q i_1) i_2 i_3 x - ∑ i ∈ T, ∑ i_1 ∈ T, Vf (fun z => W z.1 z.2) (L i) (L i_1) * ∑ i_2, ∑ i_3, F.aa (r i) (s i) i_2 i_3 x * F.aa (r i_1) (s i_1) i_2 i_3 x) ≤ᵐ[volume] fun l => ∫ (x : SX) (x_1 : SX), w (cs x_1 (cs x l) 1).1 (cs x_1 (cs x l) 0).1 * F.Ψ (cs x_1 (cs x l)) * F.Ψ (cs x_1 (cs x l))
  filter_upwards [ae2 F.gd.ok] with l hl
  --> l : Fin 10 → SX;  hl : Ok fun z => F.Ψ (cs z.2 (cs z.1 l))
  --> ⊢ 2 * ∑ i ∈ T, ∑ i_1 ∈ S, U i i_1 * ∑ i_2, ∑ i_3, F.aa (r i) (s i) i_2 i_3 l * F.aa (p i_1) (q i_1) i_2 i_3 l - ∑ i ∈ T, ∑ i_1 ∈ T, … * ∑ i_2, ∑ i_3, F.aa (r i) (s i) i_2 i_3 l * F.aa (r i_1) (s i_1) i_2 i_3 l ≤ …
  rw [int2 (Φ := fun v => w (v 1).1 (v 0).1 * F.Ψ v * F.Ψ v) l (((bb.cmp (by fun_prop)).ok hl).mul hl)]
  --> ⊢ … ≤ ∑ a, ∑ b, ∫ (z : Space × Space), w (cs (z.2, a) (cs (z.1, b) l) 1).1 (cs (z.2, a) (cs (z.1, b) l) 0).1 * F.Ψ (cs (z.2, a) (cs (z.1, b) l)) * F.Ψ (cs (z.2, a) (cs (z.1, b) l))
  refine le_trans (le_of_eq ?_) (sum_le_sum fun a _ => sum_le_sum fun b _ => short0 bw bW (fun z => h z.1 z.2) T oL (ok2 hl a b) (fun k => F.aa (r k) (s k) a b l))
  --> ⊢ … = ∑ i, ∑ i_1, ((2 * ∑ k ∈ T, F.aa (r k) (s k) i i_1 l * ip (L k) fun z => F.Ψ (cs ((z.1, i_1), z.2, i).2 (cs ((z.1, i_1), z.2, i).1 l))) - ∑ k ∈ T, ∑ m ∈ T, Vf (fun z => W z.1 z.2) (L k) (L m) * (F.aa (r k) (s k) i i_1 l * F.aa (r m) (s m) i i_1 l))
  have e (a b k) : ip (L k) (fun z : Space × Space => F.Ψ (cs (z.2,a) (cs (z.1,b) l))) = ∑ u ∈ S, U k u * F.aa (p u) (q u) a b l := by
    rw [hL, ip_sum _ (fun u => ((oq u).ten (op u)).cm _) (ok2 hl a b)]
    --> ⊢ (∑ i ∈ S, ip (fun x => U k i * (q i x.1 * p i x.2)) fun z => F.Ψ (cs ((z.1, b), z.2, a).2 (cs ((z.1, b), z.2, a).1 l))) = …
    refine sum_congr rfl fun u _ => ?_
    --> u : ι;  x✝ : u ∈ S  ⊢ (ip (fun x => U k u * (q u x.1 * p u x.2)) …) = U k u * F.aa (p u) (q u) a b l
    rw [ip_cm, aa, an_so (oq u) (F.gd.ok.an (so_ok (op u) a)).bd]; congr 1
    --> ⊢ (ip (fun x => q u x.1 * p u x.2) …) = ip (q u) fun x => an (so (p u) a) F.Ψ (cs (x, b) l)
    simp only [an_so (op u) F.gd.ok.bd]
    --> ⊢ (ip (fun x => q u x.1 * p u x.2) fun z => F.Ψ (cs (z.2, a) (cs (z.1, b) l))) = ip (q u) fun x => ip (p u) fun x_1 => F.Ψ (cs (x_1, a) (cs (x, b) l))
    refine (integral_prod _ (((oq u).ten (op u)).mul (ok2 hl a b)).i).trans ?_
    --> ⊢ ∫ (x : Space) (y : Space), q u (x, y).1 * p u (x, y).2 * F.Ψ (cs (((x, y).1, b), (x, y).2, a).2 (cs (((x, y).1, b), (x, y).2, a).1 l)) = …
    simp only [ip, mul_assoc, integral_const_mul]
  simp only [e, Fintype.sum_bool, mul_sum, ← sum_add_distrib, ← sum_sub_distrib]
  refine sum_congr rfl fun k _ => ?_
  --> k : κ;  x✝ : k ∈ T  ⊢ (long)
  simp only [mul_add, sum_add_distrib, mul_left_comm (U k _)]; ring
end FS
end

end
section
open MeasureTheory Finset Real Numerics
noncomputable section
notation "Cf" => Fin 12 → Space
notation "Pm" => Equiv.Perm (Fin 12)
def sn (p : Pm) : ℝ := ((Equiv.Perm.sign p : ℤ) : ℝ)
lemma sn_mul (p q) : sn (p*q) = sn p * sn q := by simp [sn]
lemma sn_sq (p) : sn p * sn p = 1 := by rw [← sn_mul]; /-> ⊢ sn (p * p) = 1 -/ simp [sn]
lemma sn_one : sn 1 = 1 := by simp [sn]
lemma sn_swap {i j} (h : i ≠ j) : sn (Equiv.swap i j) = -1 := by simp [sn, h]
attribute [irreducible] sn
def sp0 (i : Fin 12) : Bool := decide (i.val < 6)
def den (h : Fn → Fn) (i : Fin 12) (ψ : Cf → ℝ) (x : Cf) := h (fun y => ψ (Function.update x i y)) (x i)
def pd (ψ : Cf → ℝ) (i : Fin 12) (d : Fin 3) (x : Cf) := fderiv ℝ ψ x (Pi.single i (EuclideanSpace.single d 1))
lemma pd_sl {ψ : Cf → ℝ} (h : Differentiable ℝ ψ) (x i d y) : D d (fun y => ψ (Function.update x i y)) y = pd ψ i d (Function.update x i y) := by
  have := ((h _).hasFDerivAt.comp y (hasFDerivAt_update (𝕜 := ℝ) x (i := i) y)).fderiv
  --> this : fderiv ℝ (ψ ∘ Function.update x i) y = fderiv ℝ ψ (Function.update x i y) ∘SL ContinuousLinearMap.pi (Pi.single i (ContinuousLinearMap.id ℝ Space))
  unfold D pd
  --> ⊢ (fderiv ℝ … y) (EuclideanSpace.single d 1) = (fderiv ℝ ψ (Function.update x i y)) (Pi.single i (EuclideanSpace.single d 1))
  erw [this, ContinuousLinearMap.comp_apply]
  --> ⊢ … ((ContinuousLinearMap.pi (Pi.single i (ContinuousLinearMap.id ℝ Space))) (EuclideanSpace.single d 1)) = (fderiv ℝ ψ (Function.update x i y)) …
  congr 1; funext j
  --> j : Fin 12  ⊢ … (EuclideanSpace.single d 1) j = Pi.single i (EuclideanSpace.single d 1) j
  by_cases e : j = i
  --> e : j = i
  · subst e; /-> this : fderiv ℝ (ψ ∘ Function.update x j) y = fderiv ℝ ψ (Function.update x j y) ∘SL ContinuousLinearMap.pi (Pi.single j (ContinuousLinearMap.id ℝ Space))  ⊢ (ContinuousLinearMap.pi (Pi.single j (ContinuousLinearMap.id ℝ Space))) (EuclideanSpace.single d 1) j = Pi.single j (EuclideanSpace.single d 1) j -/ simp
  --> e : ¬j = i
  · simp [e]
structure Sm (ψ : Cf → ℝ) : Prop where
  c : ContDiff ℝ 1 ψ
  s : HasCompactSupport ψ
lemma Sm.df {ψ} (h : Sm ψ) : Differentiable ℝ ψ := h.c.differentiable (by simp)
lemma Sm.ok {ψ} (h : Sm ψ) : Ok ψ := Ok.cs h.c.continuous h.s
lemma Sm.pd {ψ} (h : Sm ψ) (i d) : Ok (pd ψ i d) :=
  Ok.cs ((h.c.continuous_fderiv (by simp)).clm_apply continuous_const) (h.s.fderiv_apply ℝ _)
lemma Sm.sl {ψ} (h : Sm ψ) (x i) : Nice fun y => ψ (Function.update x i y) :=
  Nice.cs (h.c.comp (contDiff_update 1 x i)) (h.s.comp_isClosedEmbedding (isClosedEmbedding_update x i))
lemma slice_le {f g : Cf → ℝ} (mf : Measurable f) (og : Ok g) (f0 : ∀ x, 0 ≤ f x) (g0 : ∀ x, 0 ≤ g x) (i)
    (h : ∀ x, Integrable (fun y => f (Function.update x i y)) ∧ Integrable (fun y => g (Function.update x i y)) ∧ ∫ y, f (Function.update x i y) ≤ ∫ y, g (Function.update x i y)) : Integrable f ∧ ∫ x, f x ≤ ∫ x, g x := by
  have : ∫⁻ x, ENNReal.ofReal (f x) ≤ ∫⁻ x, ENNReal.ofReal (g x) := by
    apply lintegral_le_of_lmarginal_le {i} mf.ennreal_ofReal og.bd.m.ennreal_ofReal
    --> ⊢ (∫⋯∫⁻_{i}, fun x => ENNReal.ofReal (f x)) ≤ ∫⋯∫⁻_{i}, fun x => ENNReal.ofReal (g x)
    intro x
    --> x : Fin 12 → Space
    --> ⊢ (∫⋯∫⁻_{i}, fun x => ENNReal.ofReal (f x)) x ≤ (∫⋯∫⁻_{i}, fun x => ENNReal.ofReal (g x)) x
    simp only [lmarginal_singleton]
    --> ⊢ ∫⁻ (xᵢ : Space), ENNReal.ofReal (f (Function.update x i xᵢ)) ∂volume ≤ ∫⁻ (xᵢ : Space), ENNReal.ofReal (g (Function.update x i xᵢ)) ∂volume
    rw [← ofReal_integral_eq_lintegral_ofReal (h x).1 (.of_forall fun _ => f0 _), ← ofReal_integral_eq_lintegral_ofReal (h x).2.1 (.of_forall fun _ => g0 _)]
    --> ⊢ ENNReal.ofReal (∫ (x_1 : Space), f (Function.update x i x_1) ∂volume) ≤ ENNReal.ofReal (∫ (x_1 : Space), g (Function.update x i x_1) ∂volume)
    exact ENNReal.ofReal_le_ofReal (h x).2.2
  rw [← ofReal_integral_eq_lintegral_ofReal og.i (.of_forall g0)] at this
  --> this : ∫⁻ (x : Fin 12 → Space), ENNReal.ofReal (f x) ≤ ENNReal.ofReal (∫ (x : Fin 12 → Space), g x)
  have I : Integrable f := ⟨mf.aestronglyMeasurable, (hasFiniteIntegral_iff_ofReal (.of_forall f0)).2 (this.trans_lt ENNReal.ofReal_lt_top)⟩
  rw [← ofReal_integral_eq_lintegral_ofReal I (.of_forall f0), ENNReal.ofReal_le_ofReal_iff (integral_nonneg g0)] at this
  --> this : ∫ (x : Fin 12 → Space), f x ≤ ∫ (x : Fin 12 → Space), g x
  exact ⟨I, this⟩
def kn (ψ : Cf → ℝ) (i) (x : Cf) := ∑ d, pd ψ i d x * pd ψ i d x
lemma kn_pos (ψ i x) : 0 ≤ kn ψ i x := sum_nonneg fun _ _ => mul_self_nonneg _
lemma Sm.kn {ψ} (h : Sm ψ) (i) : Ok (kn ψ i) := Ok.sum _ fun d => (h.pd i d).mul (h.pd i d)
lemma Sm.hardy {ψ} (h : Sm ψ) (i) {c : Cf → Space} (cc : Continuous c) (e : ∀ x y, c (Function.update x i y) = c x) :
    Integrable (fun x => (r2 (c x) (x i))⁻¹ * (ψ x * ψ x)) ∧ ∫ x, (r2 (c x) (x i))⁻¹ * (ψ x * ψ x) ≤ ∫ x, 4 * _root_.kn ψ i x := by
  refine slice_le ((r2_cont cc (continuous_apply i)).measurable.inv.mul (h.ok.mul h.ok).bd.m) ((h.kn i).cm 4) (fun x => mul_nonneg (inv_nonneg.2 (r2_pos _ _)) (mul_self_nonneg _)) (fun x => by linarith [kn_pos ψ i x]) i fun x => ?_
  --> x : Fin 12 → Space
  --> ⊢ Integrable (fun y => (r2 (c (Function.update x i y)) (Function.update x i y i))⁻¹ * (ψ (Function.update x i y) * ψ (Function.update x i y))) volume ∧ Integrable (fun y => 4 * _root_.kn ψ i (Function.update x i y)) volume ∧ ∫ (y : Space), (r2 (c (Function.update x i y)) (Function.update x i y i))⁻¹ * (ψ (Function.update x i y) * ψ (Function.update x i y)) ≤ ∫ (y : Space), 4 * _root_.kn ψ i (Function.update x i y)
  have n := h.sl x i
  --> n : Nice fun y => ψ (Function.update x i y)
  have := _root_.hardy n (c x)
  --> this : Integrable (fun x_1 => (r2 (c x) x_1)⁻¹ * (ψ (Function.update x i x_1) * ψ (Function.update x i x_1))) volume ∧ (Vf (fun x_1 => (r2 (c x) x_1)⁻¹) (fun y => ψ (Function.update x i y)) fun y => ψ (Function.update x i y)) ≤ 8 * Kin fun y => ψ (Function.update x i y)
  simp only [e, Function.update_self, _root_.kn, ← pd_sl h.df]
  --> ⊢ Integrable (fun y => (r2 (c x) y)⁻¹ * …) volume ∧ Integrable (fun y => 4 * ∑ x_1, D x_1 (fun y => ψ (Function.update x i y)) y * D x_1 (fun y => ψ (Function.update x i y)) y) volume ∧ ∫ (y : Space), (r2 (c x) y)⁻¹ * … ≤ ∫ (y : Space), 4 * ∑ x_1, D x_1 (fun y => ψ (Function.update x i y)) y * D x_1 (fun y => ψ (Function.update x i y)) y
  refine ⟨this.1, ((Ok.sum _ fun d => (n.d d).mul (n.d d)).cm 4).i, this.2.trans_eq ?_⟩
  --> ⊢ (8 * Kin fun y => ψ (Function.update x i y)) = …
  rw [integral_const_mul, integral_finset_sum _ fun d _ => ((n.d d).mul (n.d d)).i]
  --> ⊢ … = 4 * ∑ i_1, ∫ (a : Space), D i_1 … a * D i_1 … a
  simp only [Kin, Tf, Vf, one_mul]; /-> ⊢ 8 * (1 / 2 * ∑ d, ∫ (x_1 : Space), D d … x_1 * D d … x_1) = 4 * ∑ i_1, ∫ (a : Space), D i_1 (fun y => ψ (Function.update x i y)) a * D i_1 (fun y => ψ (Function.update x i y)) a -/ ring
lemma Sm.cl {ψ} (h : Sm ψ) (i) {c : Cf → Space} (cc : Continuous c) (e : ∀ x y, c (Function.update x i y) = c x) : Integrable (fun x => Cl (c x) (x i) * (ψ x * ψ x)) := by
  refine ((h.hardy i cc e).1.add (h.ok.mul h.ok).i).mono' (Measurable.aestronglyMeasurable ?_) (.of_forall fun x => ?_)
  --> ⊢ Measurable fun x => Cl (c x) (x i) * (ψ x * ψ x)
  · exact (measurable_const.div ((continuous_apply i).sub cc).norm.measurable).mul (h.ok.mul h.ok).bd.m
  --> x : Fin 12 → Space
  --> ⊢ ‖Cl (c x) (x i) * (ψ x * ψ x)‖ ≤ ((fun x => (r2 (c x) (x i))⁻¹ * (ψ x * ψ x)) + fun x => ψ x * ψ x) x
  · simp only [Cl, r2_eq, Pi.add_apply, one_div, ← inv_pow]
    --> ⊢ ‖‖x i - c x‖⁻¹ * (ψ x * ψ x)‖ ≤ ‖x i - c x‖⁻¹ ^ 2 * (ψ x * ψ x) + ψ x * ψ x
    rw [Real.norm_of_nonneg (mul_nonneg (by positivity) (mul_self_nonneg _))]
    --> ⊢ ‖x i - c x‖⁻¹ * (ψ x * ψ x) ≤ ‖x i - c x‖⁻¹ ^ 2 * (ψ x * ψ x) + ψ x * ψ x
    nlinarith [mul_self_nonneg (ψ x), mul_self_nonneg ((‖x i - c x‖⁻¹ - 1/2) * ψ x)]
lemma Sm.cl2 {ψ} (h : Sm ψ) {i j} (e : j ≠ i) : Integrable (fun x : Cf => Cl (x j) (x i) * (ψ x * ψ x)) :=
  h.cl i (continuous_apply j) fun x y => Function.update_of_ne e _ _
def Rn (c : ℕ) : Space := !₂[0, 0, if c = 0 then 1.472 else if c = 1 then -1.561 else if c = 2 then -4.06 else 3.39]
def Vn (p x : Space) := Cl p x + 7 * Cl (Rn 0) x + 4 * Cl (Rn 1) x + Cl (Rn 2) x
def Mo (p : Space) := molecule 12 6 ((1, p) :: nuclei)
def NR (p : Space) := 7 * Cl (Rn 0) p + 4 * Cl (Rn 1) p + Cl (Rn 2) p + (28 / 3.033 + 7 / 5.532 + 4 / 2.499)
lemma nzz (a b : ℝ) : ‖(!₂[0,0,a] : Space) - !₂[0,0,b]‖ = |a-b| := by
  simp [EuclideanSpace.norm_eq, Fin.sum_univ_three, Real.sqrt_sq_eq_abs]
lemma Mo_en (p ψ) : (Mo p).energy ψ = ∫ x, (∑ i, (kn ψ i x / 2 - Vn p (x i) * (ψ x * ψ x) + ∑ j ∈ Iio i, Cl (x j) (x i) * (ψ x * ψ x)) + NR p * (ψ x * ψ x)) := by
  have : nuclearRepulsion ((1, p) :: nuclei) = NR p := by
    simp only [nuclearRepulsion, nuclei, List.map, List.sum_cons, List.sum_nil, nzz, NR, Cl, Rn]
    norm_num [abs_of_pos]; /-> ⊢ 7 / ‖p - !₂[0, 0, 184 / 125]‖ + (4 / ‖p - !₂[0, 0, -(1561 / 1000)]‖ + ‖p - !₂[0, 0, -(203 / 50)]‖⁻¹) = 7 * ‖p - !₂[0, 0, 184 / 125]‖⁻¹ + 4 * ‖p - !₂[0, 0, -(1561 / 1000)]‖⁻¹ + ‖p - !₂[0, 0, -(203 / 50)]‖⁻¹ -/ ring
  unfold Particles.energy; congr 1; funext x
  --> x : Fin 12 → Space  ⊢ kinetic (Mo p).mass ψ x + (Mo p).potential x * ψ x ^ 2 = …
  simp only [Mo, molecule, kinetic, this, coulomb]
  --> ⊢ ∑ x_1, ∑ x_2, (fderiv ℝ ψ x) (Pi.single x_1 (EuclideanSpace.single x_2 1)) ^ 2 / (2 * 1) + (∑ i, (∑ j < i, 1 / ‖x i - x j‖ - (List.map (fun n => n.1 / ‖x i - n.2‖) ((1, p) :: nuclei)).sum) + NR p) * ψ x ^ 2 = …
  rw [add_mul, ← add_assoc, sum_mul, ← sum_add_distrib, sq]; congr 1
  --> ⊢ ∑ x_1, (… + (∑ j < x_1, 1 / ‖x x_1 - x j‖ - (List.map (fun n => n.1 / ‖x x_1 - n.2‖) ((1, p) :: nuclei)).sum) * (ψ x * ψ x)) = …
  refine sum_congr rfl fun i _ => ?_
  --> i : Fin 12;  x✝ : i ∈ univ
  --> ⊢ ∑ x_1, (fderiv ℝ ψ x) (Pi.single i (EuclideanSpace.single x_1 1)) ^ 2 / (2 * 1) + (∑ j < i, 1 / ‖x i - x j‖ - (List.map (fun n => n.1 / ‖x i - n.2‖) ((1, p) :: nuclei)).sum) * (ψ x * ψ x) = … + …
  rw [← sum_mul, ← sum_div]
  --> ⊢ (∑ i_1, (fderiv ℝ ψ x) (Pi.single i (EuclideanSpace.single i_1 1)) ^ 2) / (2 * 1) + … = … + (∑ i_1 < i, Cl (x i_1) (x i)) * (ψ x * ψ x)
  simp [kn, pd, sq, nuclei, Vn, Cl, Rn]; ring
lemma st_sm {p ψ} (h : (Mo p).IsState ψ) : Sm ψ := ⟨h.1.of_le (by simp), h.2.1⟩
lemma st_hi {p ψ} (h : (Mo p).IsState ψ) : HI (fun x => ψ x * ψ x) 1 := ⟨((st_sm h).ok.mul (st_sm h).ok).i, by simpa only [sq] using h.2.2.2⟩
lemma Sm.vn {ψ} (h : Sm ψ) (p i) : Integrable fun x => _root_.kn ψ i x / 2 - Vn p (x i) * (ψ x * ψ x) := by
  have c := fun p => h.cl i (c := fun _ => p) continuous_const fun _ _ => rfl
  --> c : ∀ (p : Space), Integrable (fun x => Cl p (x i) * (ψ x * ψ x)) volume
  refine ((h.kn i).i.div_const 2).sub (((((c p).add ((c (Rn 0)).const_mul 7)).add ((c (Rn 1)).const_mul 4)).add (c (Rn 2))).congr (.of_forall fun x => ?_))
  --> x : Fin 12 → Space
  --> ⊢ ((((fun x => Cl p (x i) * (ψ x * ψ x)) + fun x => 7 * (Cl (Rn 0) (x i) * (ψ x * ψ x))) + fun x => 4 * (Cl (Rn 1) (x i) * (ψ x * ψ x))) + fun x => Cl (Rn 2) (x i) * (ψ x * ψ x)) x = (fun x => Vn p (x i) * (ψ x * ψ x)) x
  simp only [Vn, Pi.add_apply]; /-> ⊢ Cl p (x i) * (ψ x * ψ x) + 7 * (Cl (Rn 0) (x i) * (ψ x * ψ x)) + 4 * (Cl (Rn 1) (x i) * (ψ x * ψ x)) + Cl (Rn 2) (x i) * (ψ x * ψ x) = (Cl p (x i) + 7 * Cl (Rn 0) (x i) + 4 * Cl (Rn 1) (x i) + Cl (Rn 2) (x i)) * (ψ x * ψ x) -/ ring
lemma pauli_perm {ψ : Cf → ℝ} (h : Pauli 6 ψ) (p : Pm) (e : ∀ i, sp0 (p i) = sp0 i) (x : Cf) : ψ (x ∘ p) = sn p * ψ x := by
  induction' n : p.support.card using Nat.strong_induction_on with k ih generalizing p x
  --> k : ℕ
  --> ih : ∀ m < k, ∀ (p : Pm), (∀ (i : Fin 12), sp0 (p i) = sp0 i) → ∀ (x : Fin 12 → Space), #p.support = m → ψ (x ∘ ⇑p) = sn p * ψ x
  --> n : #p.support = k
  by_cases o : ∀ i, p i = i
  --> o : ∀ (i : Fin 12), p i = i
  · rw [show p = 1 from Equiv.ext o, sn_one, one_mul]; /-> ⊢ ψ (x ∘ ⇑1) = ψ x -/ rfl
  --> o : ¬∀ (i : Fin 12), p i = i
  obtain ⟨i, hi⟩ := not_forall.1 o
  --> i : Fin 12;  hi : ¬p i = i
  have := ih _ (n ▸ Equiv.Perm.card_support_swap_mul hi) (Equiv.swap i (p i) * p) (fun j => by rw [← e j]; exact Equiv.apply_swap_eq_self (v := sp0) (e i).symm _) (x ∘ Equiv.swap i (p i)) rfl
  --> this : ψ ((x ∘ ⇑(Equiv.swap i (p i))) ∘ ⇑(Equiv.swap i (p i) * p)) = sn (Equiv.swap i (p i) * p) * ψ (x ∘ ⇑(Equiv.swap i (p i)))
  rw [sn_mul, sn_swap (Ne.symm hi), h i (p i) (Ne.symm hi) (by simpa [sp0] using (e i).symm)] at this
  --> this : ψ ((x ∘ ⇑(Equiv.swap i (p i))) ∘ ⇑(Equiv.swap i (p i) * p)) = -1 * sn p * -ψ x
  simpa [Function.comp_def] using this
lemma as_swap : ∀ {n} (Φ : Wv n), (∀ i j, i ≠ j → ∀ v, Φ (v ∘ Equiv.swap i j) = -Φ v) → As Φ
  | 0, _, _ => trivial
  | 1, _, _ => trivial
  | n+2, Φ, h => ⟨fun x y l => by rw [← h 0 1 (by simp), cs_swap], fun x => as_swap _ fun i j e v => by
      --> ⊢ Φ (cs x (v ∘ ⇑(Equiv.swap i j))) = -Φ (cs x v)
      rw [← h i.succ j.succ (by simpa using e)]; congr 1; funext k
      --> k : Fin (n + 1 + 1)  ⊢ cs x (v ∘ ⇑(Equiv.swap i j)) k = (cs x v ∘ ⇑(Equiv.swap i.succ j.succ)) k
      refine Fin.cases ?_ (fun k => ?_) k
      --> ⊢ cs x (v ∘ ⇑(Equiv.swap i j)) 0 = (cs x v ∘ ⇑(Equiv.swap i.succ j.succ)) 0
      · simp [Equiv.swap_apply_of_ne_of_ne (Fin.succ_ne_zero i).symm (Fin.succ_ne_zero j).symm]
      --> k : Fin (n + 1)
      --> ⊢ cs x (v ∘ ⇑(Equiv.swap i j)) k.succ = (cs x v ∘ ⇑(Equiv.swap i.succ j.succ)) k.succ
      · simp [(Fin.succ_injective _).swap_apply]⟩
def px (v : Fin 12 → SX) : Cf := fun i => (v i).1
def ps (v : Fin 12 → SX) : Fin 12 → Bool := fun i => (v i).2
lemma zip_hi {f : (Fin 12 → Bool) → Cf → ℝ} {u : (Fin 12 → Bool) → ℝ} (h : ∀ s, HI (f s) (u s)) : HI (fun v => f (ps v) (px v)) (∑ s, u s) := by
  refine (HI.sum (f := fun s v => f s (px v) * if ps v = s then 1 else 0) univ fun s _ => ?_).cg (fun v => by simp) rfl
  --> s : Fin 12 → Bool;  x✝ : s ∈ univ  ⊢ HI (fun v => f s (px v) * if ps v = s then 1 else 0) (u s)
  have m := volume_measurePreserving_arrowProdEquivProdArrow Space Bool (Fin 12)
  --> m : MeasurePreserving (⇑(MeasurableEquiv.arrowProdEquivProdArrow Space Bool (Fin 12))) volume volume
  let g : Cf × (Fin 12 → Bool) → ℝ := fun z => f s z.1 * if z.2 = s then 1 else 0
  refine ⟨(m.integrable_comp_emb (MeasurableEquiv.measurableEmbedding _) (g := g)).2 ((h s).1.mul_prod (g := fun t => if t = s then (1:ℝ) else 0) Integrable.of_finite), (m.integral_comp' g).trans ?_⟩
  --> ⊢ ∫ (y : (Fin 12 → Space) × (Fin 12 → Bool)), g y ∂volume = u s
  refine (integral_prod_mul (f s) (fun t => if t = s then (1:ℝ) else 0)).trans ?_
  --> ⊢ (∫ (x : Fin 12 → Space), f s x ∂volume) * ∫ (y : Fin 12 → Bool), if y = s then 1 else 0 ∂volume = u s
  rw [(h s).2, integral_fintype Integrable.of_finite]
  --> ⊢ (u s * ∑ x, volume.real {x} • if x = s then 1 else 0) = u s
  have b (t : Bool) : volume {t} = 1 := Measure.count_singleton t
  simp [Measure.real, volume_pi, Measure.pi_singleton, b]
lemma embed0 {ψ : Cf → ℝ} (h : Pauli 6 ψ) : ∃ (Ψ : Wv 12) (κ : (Fin 12 → Bool) → ℝ) (q : (Fin 12 → Bool) → Pm), (∀ (p : Pm) v, Ψ (v ∘ p) = sn p * Ψ v) ∧ (∀ v, Ψ v = κ (ps v) * ψ (px v ∘ q (ps v))) ∧ ∑ s, κ s ^ 2 = (12:ℕ).factorial := by
  have ex (s : Fin 12 → Bool) : ∃ q : Pm, ∀ p : Pm, s ∘ p = sp0 → s ∘ q = sp0 := by
    by_cases e : ∃ q : Pm, s ∘ q = sp0
    --> e : ∃ q, s ∘ ⇑q = sp0
    · obtain ⟨q, e⟩ := e; /-> q : Pm;  e : s ∘ ⇑q = sp0 -/ exact ⟨q, fun _ _ => e⟩
    --> e : ¬∃ q, s ∘ ⇑q = sp0
    · exact ⟨1, fun p k => (e ⟨p, k⟩).elim⟩
  choose q hq using ex
  --> q : (Fin 12 → Bool) → Pm;  hq : ∀ (s : Fin 12 → Bool) (p : Pm), s ∘ ⇑p = sp0 → s ∘ ⇑(q s) = sp0
  obtain ⟨N, hN⟩ : ∃ N : (Fin 12 → Bool) → ℝ, ∀ s, N s = ∑ p : Pm, if s ∘ p = sp0 then 1 else 0 := ⟨_, fun _ => rfl⟩
  have n0 : 0 < N sp0 := by
    rw [hN]; /-> ⊢ 0 < ∑ p, if sp0 ∘ ⇑p = sp0 then 1 else 0 -/ exact sum_pos' (fun _ _ => by split_ifs <;> norm_num) ⟨1, mem_univ _, by simp⟩
  have S0 : 0 < ∑ s, N s ^ 2 := sum_pos' (fun _ _ => sq_nonneg _) ⟨sp0, mem_univ _, by positivity⟩
  obtain ⟨c, hc⟩ : ∃ c : ℝ, c^2 * ∑ s, N s ^ 2 = (12:ℕ).factorial := ⟨√((12:ℕ).factorial / ∑ s, N s ^ 2), by rw [sq_sqrt (div_nonneg (Nat.cast_nonneg _) S0.le), div_mul_cancel₀ _ S0.ne']⟩
  refine ⟨fun v => ∑ p : Pm, c * sn p * ((if ps (v ∘ p) = sp0 then 1 else 0) * ψ (px (v ∘ p))), fun s => N s * (c * sn (q s)), q, fun p v => ?_, fun v => ?_, ?_⟩
  --> p : Pm;  v : Fin 12 → SX
  --> ⊢ (fun v => ∑ p, c * sn p * ((if ps (v ∘ ⇑p) = sp0 then 1 else 0) * ψ (px (v ∘ ⇑p)))) (v ∘ ⇑p) = sn p * (fun v => ∑ p, c * sn p * ((if ps (v ∘ ⇑p) = sp0 then 1 else 0) * ψ (px (v ∘ ⇑p)))) v
  · beta_reduce
    --> ⊢ ∑ p_1, c * sn p_1 * ((if ps ((v ∘ ⇑p) ∘ ⇑p_1) = sp0 then 1 else 0) * ψ (px ((v ∘ ⇑p) ∘ ⇑p_1))) = sn p * …
    rw [mul_sum]
    --> ⊢ … = ∑ i, sn p * (c * sn i * ((if ps (v ∘ ⇑i) = sp0 then 1 else 0) * ψ (px (v ∘ ⇑i))))
    refine Fintype.sum_equiv (Equiv.mulLeft p) _ _ fun r => ?_
    --> r : Pm
    --> ⊢ c * sn r * ((if ps ((v ∘ ⇑p) ∘ ⇑r) = sp0 then 1 else 0) * ψ (px ((v ∘ ⇑p) ∘ ⇑r))) = sn p * (c * sn ((Equiv.mulLeft p) r) * ((if ps (v ∘ ⇑((Equiv.mulLeft p) r)) = sp0 then 1 else 0) * ψ (px (v ∘ ⇑((Equiv.mulLeft p) r)))))
    show _ = sn p * (c * sn (p * r) * ((if ps ((v ∘ p) ∘ r) = sp0 then 1 else 0) * ψ (px ((v ∘ p) ∘ r))))
    --> ⊢ … = sn p * (c * sn (p * r) * ((if ps ((v ∘ ⇑p) ∘ ⇑r) = sp0 then 1 else 0) * ψ (px ((v ∘ ⇑p) ∘ ⇑r))))
    generalize (if ps ((v ∘ p) ∘ r) = sp0 then 1 else 0) * ψ (px ((v ∘ p) ∘ r)) = z
    --> z : ℝ  ⊢ c * sn r * z = sn p * (c * sn (p * r) * z)
    rw [sn_mul]; /-> ⊢ c * sn r * z = sn p * (c * (sn p * sn r) * z) -/ linear_combination -(c * sn r * z) * sn_sq p
  --> v : Fin 12 → SX
  --> ⊢ (fun v => ∑ p, c * sn p * ((if ps (v ∘ ⇑p) = sp0 then 1 else 0) * ψ (px (v ∘ ⇑p)))) v = (fun s => N s * (c * sn (q s))) (ps v) * ψ (px v ∘ ⇑(q (ps v)))
  · beta_reduce
    --> ⊢ … = N (ps v) * (c * sn (q (ps v))) * ψ (px v ∘ ⇑(q (ps v)))
    rw [hN, sum_mul, sum_mul]
    --> ⊢ … = ∑ i, (if ps v ∘ ⇑i = sp0 then 1 else 0) * (c * sn (q (ps v))) * ψ (px v ∘ ⇑(q (ps v)))
    refine sum_congr rfl fun p _ => ?_
    --> p : Pm;  x✝ : p ∈ univ
    --> ⊢ … = (if ps v ∘ ⇑p = sp0 then 1 else 0) * (c * sn (q (ps v))) * ψ (px v ∘ ⇑(q (ps v)))
    rw [show ps (v ∘ p) = ps v ∘ p from rfl]
    --> ⊢ c * sn p * ((if ps v ∘ ⇑p = sp0 then 1 else 0) * ψ (px (v ∘ ⇑p))) = …
    split_ifs with e
    --> e : ps v ∘ ⇑p = sp0
    --> ⊢ c * sn p * (1 * ψ (px (v ∘ ⇑p))) = 1 * (c * sn (q (ps v))) * ψ (px v ∘ ⇑(q (ps v)))
    · have k := hq _ p e
      --> k : ps v ∘ ⇑(q (ps v)) = sp0
      generalize q (ps v) = r at k
      --> r : Pm;  k : ps v ∘ ⇑r = sp0  ⊢ c * sn p * (1 * ψ (px (v ∘ ⇑p))) = 1 * (c * sn r) * ψ (px v ∘ ⇑r)
      obtain ⟨t, rfl⟩ : ∃ t, p = r * t := ⟨r⁻¹ * p, by simp⟩
      --> ⊢ c * sn (r * t) * (1 * ψ (px (v ∘ ⇑(r * t)))) = 1 * (c * sn r) * ψ (px v ∘ ⇑r)
      rw [show px (v ∘ ⇑(r * t)) = (px v ∘ r) ∘ t from rfl, pauli_perm h t fun i => (congrFun k (t i)).symm.trans (congrFun e i), sn_mul]
      --> ⊢ c * (sn r * sn t) * (1 * (sn t * ψ (px v ∘ ⇑r))) = 1 * (c * sn r) * ψ (px v ∘ ⇑r)
      linear_combination (c * sn r * ψ (px v ∘ r)) * sn_sq t
    --> e : ¬ps v ∘ ⇑p = sp0
    --> ⊢ c * sn p * (0 * ψ (px (v ∘ ⇑p))) = 0 * (c * sn (q (ps v))) * ψ (px v ∘ ⇑(q (ps v)))
    · simp
  --> ⊢ ∑ s, (fun s => N s * (c * sn (q s))) s ^ 2 = ↑(Nat.factorial 12)
  · rw [← hc, mul_sum]; /-> ⊢ ∑ s, (fun s => N s * (c * sn (q s))) s ^ 2 = ∑ i, c ^ 2 * N i ^ 2 -/ exact sum_congr rfl fun s _ => by linear_combination (c^2 * N s^2) * sn_sq (q s)
def FS.sl (F : FS) (s : Bool) (l : Fin 11 → SX) : Fn := fun x => F.Ψ (cs (x,s) l)
def FS.One (F : FS) (q : Fn → ℝ) (u : ℝ) := HB (fun l => ∑ s, q (F.sl s l)) u
namespace FS
variable (F : FS)
lemma loc {Θ : Wv 12} {u} (h : HB Θ u) : HB (fun l => ∑ s, ∫ x, Θ (cs (x,s) l)) (12*u) := by
  have k := h.cs
  --> k : HB (fun l => ∫ (x : SX), Θ (cs x l)) ((↑11 + 1) * u)
  have : (fun l => ∫ x, Θ (cs x l)) =ᵐ[volume] fun l => ∑ s, ∫ x, Θ (cs (x,s) l) := by
    filter_upwards [((cs_int Θ).1 h.1).prod_left_ae] with l i using sx_int i
  exact ⟨k.1.congr this, by rw [← integral_congr_ae this, k.2]; /-> ⊢ (↑11 + 1) * u * ↑(Nat.factorial 11) = 12 * u * ↑(Nat.factorial 11) -/ norm_num⟩
lemma sl_bd (s l) : Bd (F.sl s l) := F.gd.ok.bd.cmp (by fun_prop)
variable {F}
lemma One.add {q r u v} (h : F.One q u) (k : F.One r v) : F.One (fun ψ => q ψ + r ψ) (u+v) := (HB.add h k).cg (fun _ => sum_add_distrib.symm) rfl
lemma One.cm {q u} (h : F.One q u) (c) : F.One (fun ψ => c * q ψ) (c*u) := (HB.cm h c).cg (fun _ => mul_sum ..) rfl
lemma One.sum {ι} (s : Finset ι) {q : ι → Fn → ℝ} {u : ι → ℝ} (h : ∀ i, F.One (q i) (u i)) : F.One (fun ψ => ∑ i ∈ s, q i ψ) (∑ i ∈ s, u i) := (HB.sum s h).cg (fun _ => sum_comm) rfl
variable (F)
lemma oneV {f} (b : Bd f) : F.One (fun ψ => Vf f ψ ψ) (F.V1 f) := by
  have o := F.gd.ok
  --> o : Ok F.Ψ
  have h := ((b.cmp (u := fun v : Fin 12 → SX => (v 0).1) (by fun_prop)).ok o).hb o
  --> h : HB (fun x => f (x 0).1 * F.Ψ x * F.Ψ x) (BF (fun x => f (x 0).1 * F.Ψ x) F.Ψ)
  generalize BF _ _ = u at h
  --> u : ℝ;  h : HB (fun x => f (x 0).1 * F.Ψ x * F.Ψ x) u
  have k (i) : HB (fun v : Fin 12 → SX => f (v i).1 * F.Ψ v * F.Ψ v) u := (HI.perm h (Equiv.swap 0 i)).cg (fun v => by simp only [mul_assoc, F.sy]; simp) rfl
  refine (loc h).cg (fun l => by simp only [Vf, sl, cs0, mul_assoc]) ?_
  --> ⊢ 12 * u = F.V1 f
  simpa [V1] using (HB.sum univ k).eq (((pot_bd b).ok o).hb o) fun v => by simp only [pot, sum_mul]
lemma one1 : F.One (fun ψ => ip ψ ψ) 12 := (loc (F.gd.ok.hb F.gd.ok)).cg (fun _ => rfl) (by rw [F.one, mul_one])
lemma oneg {p q} (a : Ok p) (b : Ok q) : F.One (fun ψ => ip p ψ * ip q ψ) (F.g p q) :=
  (HB.sum univ fun s => (F.gd.ok.an (so_ok a s)).hb (F.gd.ok.an (so_ok b s))).cg (fun l => by simp only [an_so a F.gd.ok.bd, an_so b F.gd.ok.bd]; rfl) rfl
lemma g_le {p} (a : Ok p) : F.g p p ≤ 2 * ip p p := by
  have k (s) : BF (an (so p s) F.Ψ) (an (so p s) F.Ψ) ≤ ip p p := by
    have o := so_ok a s
    --> o : Ok (so p s)
    have := ((F.gd.ok.cr o).hb (F.gd.ok.cr o)).pos fun _ => mul_self_nonneg _
    --> this : 0 ≤ BF (cr (so p s) F.Ψ) (cr (so p s) F.Ψ)
    rw [BF_cc o o F.gd F.gd, so_so a a, if_pos rfl, F.one] at this; /-> this : 0 ≤ ip p p * 1 - BF (an (so p s) F.Ψ) (an (so p s) F.Ψ) -/ linarith
  simp only [g, Fintype.sum_bool]; /-> ⊢ BF (an (so p true) F.Ψ) (an (so p true) F.Ψ) + BF (an (so p false) F.Ψ) (an (so p false) F.Ψ) ≤ 2 * ip p p -/ linarith [k true, k false]
lemma cert (n : ∀ s l, Nice (F.sl s l)) {q e u} (c : Cert q e) (h : F.One q u) : e ≤ u := by
  have : ∃ r v, F.One r v ∧ e ≤ v ∧ ∀ ψ, Nice ψ → r ψ ≤ q ψ := by
    clear h
    induction c with
    --> c : ℝ  ⊢ ∃ r v, F.One r v ∧ 12 * c ≤ v ∧ ∀ (ψ : Space → ℝ), Nice ψ → r ψ ≤ (fun ψ => c * ip ψ ψ) ψ
    | nrm c => exact ⟨_, _, F.one1.cm c, by linarith, fun _ _ => le_rfl⟩
    --> ζ✝ : Space → ℝ;  o : Ok ζ✝
    --> ⊢ ∃ r v, F.One r v ∧ -2 * ip ζ✝ ζ✝ ≤ v ∧ ∀ (ψ : Space → ℝ), Nice ψ → r ψ ≤ (fun ψ => -ip ζ✝ ψ ^ 2) ψ
    | pr o => exact ⟨_, _, (F.oneg o o).cm (-1), by linarith [F.g_le o], fun _ _ => by nlinarith⟩
    | add _ _ a b =>
      --> a✝¹ : Cert q✝ e✝;  a✝ : Cert r✝ f✝
      --> a : ∃ r v, F.One r v ∧ e✝ ≤ v ∧ ∀ (ψ : Space → ℝ), Nice ψ → r ψ ≤ q✝ ψ
      --> b : ∃ r v, F.One r v ∧ f✝ ≤ v ∧ ∀ (ψ : Space → ℝ), Nice ψ → r ψ ≤ r✝ ψ
      --> ⊢ ∃ r v, F.One r v ∧ e✝ + f✝ ≤ v ∧ ∀ (ψ : Space → ℝ), Nice ψ → r ψ ≤ (fun ψ => q✝ ψ + r✝ ψ) ψ
      obtain ⟨_, _, a, a1, a2⟩ := a; obtain ⟨_, _, b, b1, b2⟩ := b
      --> a : F.One w✝³ w✝²;  a1 : e✝ ≤ w✝²;  a2 : ∀ (ψ : Space → ℝ), Nice ψ → w✝³ ψ ≤ q✝ ψ;  b : F.One w✝¹ w✝
      --> b1 : f✝ ≤ w✝;  b2 : ∀ (ψ : Space → ℝ), Nice ψ → w✝¹ ψ ≤ r✝ ψ
      exact ⟨_, _, a.add b, add_le_add a1 b1, fun ψ n => add_le_add (a2 ψ n) (b2 ψ n)⟩
    | cm _ c a =>
      --> a✝ : Cert q✝ e✝;  c : 0 ≤ c✝;  a : ∃ r v, F.One r v ∧ e✝ ≤ v ∧ ∀ (ψ : Space → ℝ), Nice ψ → r ψ ≤ q✝ ψ
      --> ⊢ ∃ r v, F.One r v ∧ c✝ * e✝ ≤ v ∧ ∀ (ψ : Space → ℝ), Nice ψ → r ψ ≤ (fun ψ => c✝ * q✝ ψ) ψ
      obtain ⟨_, _, a, a1, a2⟩ := a
      --> a : F.One w✝¹ w✝;  a1 : e✝ ≤ w✝;  a2 : ∀ (ψ : Space → ℝ), Nice ψ → w✝¹ ψ ≤ q✝ ψ
      exact ⟨_, _, a.cm _, mul_le_mul_of_nonneg_left a1 c, fun ψ n => mul_le_mul_of_nonneg_left (a2 ψ n) c⟩
    | mono _ l m a =>
      --> a✝ : Cert q✝ e✝;  l : ∀ (ψ : Space → ℝ), Nice ψ → q✝ ψ ≤ r✝ ψ;  m : f✝ ≤ e✝
      --> a : ∃ r v, F.One r v ∧ e✝ ≤ v ∧ ∀ (ψ : Space → ℝ), Nice ψ → r ψ ≤ q✝ ψ
      --> ⊢ ∃ r v, F.One r v ∧ f✝ ≤ v ∧ ∀ (ψ : Space → ℝ), Nice ψ → r ψ ≤ r✝ ψ
      obtain ⟨_, _, a, a1, a2⟩ := a
      --> a : F.One w✝¹ w✝;  a1 : e✝ ≤ w✝;  a2 : ∀ (ψ : Space → ℝ), Nice ψ → w✝¹ ψ ≤ q✝ ψ
      exact ⟨_, _, a, m.trans a1, fun ψ n => (a2 ψ n).trans (l ψ n)⟩
  obtain ⟨r, v, a, b, c⟩ := this
  --> r : (Space → ℝ) → ℝ;  v : ℝ;  a : F.One r v;  b : e ≤ v;  c : ∀ (ψ : Space → ℝ), Nice ψ → r ψ ≤ q ψ
  exact b.trans (HB.le a h fun l => sum_le_sum fun s _ => c _ (n s l))
end FS
lemma pair_sum (f : Fin 12 → Fin 12 → ℝ) (h : ∀ i j, f i j = f j i) : ∑ i, ∑ j ∈ Iio i, f j i = (∑ i, ∑ j, f j i - ∑ i, f i i) / 2 := by
  have a (i j) : f j i = (if j < i then f j i else 0) + (if i < j then f i j else 0) + if i = j then f i i else 0 := by
    rcases lt_trichotomy i j with l | l | l
    --> l : i < j
    · simp [l, l.ne, l.not_gt, h i j]
    --> l : i = j
    · simp [l]
    --> l : j < i
    · simp [l, l.ne', l.not_gt]
  rw [sum_congr rfl fun i (_ : i ∈ univ) => sum_congr rfl fun j (_ : j ∈ univ) => a i j]
  --> ⊢ ∑ i, ∑ j < i, f j i = (∑ i, ∑ j, (((if j < i then f j i else 0) + if i < j then f i j else 0) + if i = j then f i i else 0) - ∑ i, f i i) / 2
  simp only [sum_add_distrib]
  --> ⊢ ∑ i, ∑ j < i, f j i = ((((∑ x, ∑ x_1, if x_1 < x then f x_1 x else 0) + ∑ x, ∑ x_1, if x < x_1 then f x x_1 else 0) + ∑ x, ∑ x_1, if x = x_1 then f x x else 0) - ∑ i, f i i) / 2
  rw [sum_comm (f := fun i j => if i < j then f i j else 0)]
  --> ⊢ ∑ i, ∑ j < i, f j i = (((… + ∑ y, ∑ x, if x < y then f x y else 0) + …) - ∑ i, f i i) / 2
  simp only [sum_ite_eq, mem_univ, if_true]
  --> ⊢ ∑ i, ∑ j < i, f j i = ((… + ∑ x, ∑ x_1, if x_1 < x then f x_1 x else 0) + ∑ x, f x x - ∑ x, f x x) / 2
  simp only [← sum_filter, filter_gt_eq_Iio]; /-> ⊢ ∑ i, ∑ j < i, f j i = (∑ i, ∑ j < i, f j i + ∑ i, ∑ j < i, f j i + ∑ x, f x x - ∑ x, f x x) / 2 -/ ring
lemma pair_perm (f : Fin 12 → Fin 12 → ℝ) (h : ∀ i j, f i j = f j i) (p : Pm) : ∑ i, ∑ j ∈ Iio i, f (p j) (p i) = ∑ i, ∑ j ∈ Iio i, f j i := by
  rw [pair_sum f h, pair_sum (fun j i => f (p j) (p i)) fun _ _ => h _ _, Equiv.sum_comp p fun i => f i i, ← Equiv.sum_comp p fun i => ∑ j, f j i]
  --> ⊢ (∑ i, ∑ j, f (p j) (p i) - ∑ i, f i i) / 2 = (∑ i, ∑ j, f j (p i) - ∑ i, f i i) / 2
  congr 2; /-> ⊢ ∑ i, ∑ j, f (p j) (p i) = ∑ i, ∑ j, f j (p i) -/ exact sum_congr rfl fun i _ => Equiv.sum_comp p fun j => f j (p i)
def h1 (p : Space) (ψ : Fn) := Kin ψ - (Vf (Cl p) ψ ψ + 7 * Vf (Cl (Rn 0)) ψ ψ + 4 * Vf (Cl (Rn 1)) ψ ψ + Vf (Cl (Rn 2)) ψ ψ)
def hd (p : Space) (ψ : Fn) (x : Space) := (∑ d, D d ψ x * D d ψ x) / 2 - Vn p x * (ψ x * ψ x)
lemma hd_int (p) {ψ} (n : Nice ψ) : ∫ x, hd p ψ x = h1 p ψ := by
  have c (p) : HI _ (Vf (Cl p) ψ ψ) := ⟨Cl_int n p, rfl⟩
  --> c : ∀ (p : Space), HI (fun x => Cl p x * (ψ x * ψ x)) (Vf (Cl p) ψ ψ)
  refine ((((HI.sum univ fun d _ => ((n.d d).mul (n.d d)).hi).cm (1/2)).sub ((((c p).add ((c (Rn 0)).cm 7)).add ((c (Rn 1)).cm 4)).add (c (Rn 2)))).cg (fun x => ?_) ?_).2
  --> x : Space
  --> ⊢ 1 / 2 * ∑ i, D i ψ x * D i ψ x - (Cl p x * (ψ x * ψ x) + 7 * (Cl (Rn 0) x * (ψ x * ψ x)) + 4 * (Cl (Rn 1) x * (ψ x * ψ x)) + Cl (Rn 2) x * (ψ x * ψ x)) = hd p ψ x
  · simp only [hd, Vn]; /-> ⊢ … = (∑ i, D i ψ x * D i ψ x) / 2 - (Cl p x + 7 * Cl (Rn 0) x + 4 * Cl (Rn 1) x + Cl (Rn 2) x) * (ψ x * ψ x) -/ ring
  --> ⊢ (1 / 2 * ∑ i, ∫ (x : Space), D i ψ x * D i ψ x) - (Vf (Cl p) ψ ψ + 7 * Vf (Cl (Rn 0)) ψ ψ + 4 * Vf (Cl (Rn 1)) ψ ψ + Vf (Cl (Rn 2)) ψ ψ) = h1 p ψ
  · simp only [h1, Kin, Tf, Vf, one_mul]
lemma hd_cm (p c ψ x) : hd p (fun y => c * ψ y) x = c^2 * hd p ψ x := by
  have e (d) : D d (fun y => c * ψ y) x = c * D d ψ x := by
    unfold D; rw [show (fun y => c * ψ y) = c • ψ from rfl, fderiv_const_smul_field]; /-> ⊢ ((c • fderiv ℝ ψ) x) (EuclideanSpace.single d 1) = c * (fderiv ℝ ψ x) (EuclideanSpace.single d 1) -/ rfl
  simp only [hd, e, Fin.sum_univ_three]; /-> ⊢ (c * D 0 ψ x * (c * D 0 ψ x) + c * D 1 ψ x * (c * D 1 ψ x) + c * D 2 ψ x * (c * D 2 ψ x)) / 2 - Vn p x * (c * ψ x * (c * ψ x)) = c ^ 2 * ((D 0 ψ x * D 0 ψ x + D 1 ψ x * D 1 ψ x + D 2 ψ x * D 2 ψ x) / 2 - Vn p x * (ψ x * ψ x)) -/ ring
lemma embed {p ψ} (h : (Mo p).IsState ψ) {k} (b : Bd2 k) (ks : ∀ x y, k x y = k y x) (kl : ∀ x y, 0 < ‖y - x‖ → k x y ≤ Cl x y) : ∃ (F : FS) (u : ℝ), (∀ s l, Nice (F.sl s l)) ∧ F.One (h1 p) u ∧ u + F.V2 k / 2 + NR p ≤ (Mo p).energy ψ := by
  have sm := st_sm h
  --> sm : Sm ψ
  obtain ⟨Ψ, κ, q, A, E, N⟩ := embed0 h.2.2.1
  --> Ψ : (Fin 12 → SX) → ℝ;  κ : (Fin 12 → Bool) → ℝ;  q : (Fin 12 → Bool) → Pm
  --> A : ∀ (p : Pm) (v : Fin 12 → SX), Ψ (v ∘ ⇑p) = sn p * Ψ v
  --> E : ∀ (v : Fin 12 → SX), Ψ v = κ (ps v) * ψ (px v ∘ ⇑(q (ps v)))
  --> N : ∑ s, κ s ^ 2 = ↑(Nat.factorial 12)
  have Z {f : Cf → ℝ} {u} (i : HI f u) : HB (fun v => κ (ps v)^2 * f (px v ∘ q (ps v))) u :=
    (zip_hi fun s => (i.perm (q s)).cm (κ s^2)).cg (fun _ => rfl) (by rw [← sum_mul, N, mul_comm])
  have o : Ok Ψ := by
    refine ⟨?_, ((zip_hi fun s => (sm.ok.hi.perm (q s)).cm (κ s)).cg (fun v => (E v).symm) rfl).1⟩
    --> ⊢ Bd Ψ
    have : Ψ = fun v => ∑ s, (if ps v = s then κ s else 0) * ψ (px v ∘ q s) := by funext v; /-> v : Fin 12 → SX  ⊢ Ψ v = ∑ s, (if ps v = s then κ s else 0) * ψ (px v ∘ ⇑(q s)) -/ simp [E v]
    rw [this]
    --> ⊢ Bd fun v => ∑ s, (if ps v = s then κ s else 0) * ψ (px v ∘ ⇑(q s))
    refine Bd.sum _ fun s => Bd.mul (Bd.cmp (f := fun t => if t = s then κ s else 0) (u := ps) ⟨measurable_of_finite _, |κ s|, fun t => by split_ifs <;> simp⟩ (by unfold ps; fun_prop)) (sm.ok.bd.cmp ?_)
    --> s : Fin 12 → Bool  ⊢ Measurable fun v => px v ∘ ⇑(q s)
    exact measurable_pi_lambda _ fun i => (measurable_pi_apply _).fst
  let F : FS := ⟨Ψ, ⟨o, as_swap _ fun i j e v => by rw [A, sn_swap e]; ring⟩, (o.hb o).eq (Z (st_hi h)) fun v => by rw [E]; ring, fun r v => by rw [A]; /-> r : Pm;  v : Fin 12 → SX  ⊢ sn r * Ψ v * (sn r * Ψ v) = Ψ v * Ψ v -/ linear_combination Ψ v * Ψ v * sn_sq r⟩
  have U (v : Fin 12 → SX) (j) : (fun y => Ψ (Function.update v (q (ps v) j) (y, (v (q (ps v) j)).2))) = fun y => κ (ps v) * ψ (Function.update (px v ∘ q (ps v)) j y) := by
    funext y
    --> y : Space
    --> ⊢ Ψ (Function.update v ((q (ps v)) j) (y, (v ((q (ps v)) j)).2)) = κ (ps v) * ψ (Function.update (px v ∘ ⇑(q (ps v))) j y)
    have a (i) : ps (Function.update v i (y, (v i).2)) = ps v := by funext m; /-> m : Fin 12  ⊢ ps (Function.update v i (y, (v i).2)) m = ps v m -/ by_cases e : m = i <;> simp [ps, e]
    rw [E, a]; congr 2; funext m; /-> m : Fin 12  ⊢ (px … ∘ ⇑(q (ps v))) m = Function.update (px v ∘ ⇑(q (ps v))) j y m -/ by_cases e : m = j <;> simp [px, e]
  have C (z l y) : Function.update (cs z l : Fin 12 → SX) 0 y = cs y l := Fin.update_cons_zero ..
  have n (s l) : Nice (F.sl s l) := by
    have := U (cs (0,s) l) ((q (ps (cs (0,s) l))).symm 0)
    --> this : (fun y => Ψ (Function.update (cs (0, s) l) ((q (ps (cs (0, s) l))) ((Equiv.symm (q (ps (cs (0, s) l)))) 0)) (y, (cs (0, s) l ((q (ps (cs (0, s) l))) ((Equiv.symm (q (ps (cs (0, s) l)))) 0))).2))) = fun y => κ (ps (cs (0, s) l)) * ψ (Function.update (px (cs (0, s) l) ∘ ⇑(q (ps (cs (0, s) l)))) ((Equiv.symm (q (ps (cs (0, s) l)))) 0) y)
    simp only [Equiv.apply_symm_apply, C, cs0] at this
    --> this : (fun y => Ψ (cs (y, s) l)) = …
    rw [show F.sl s l = _ from this]
    --> ⊢ Nice fun y => κ (ps (cs (0, s) l)) * ψ (Function.update (px (cs (0, s) l) ∘ ⇑(q (ps (cs (0, s) l)))) ((Equiv.symm (q (ps (cs (0, s) l)))) 0) y)
    have z {f c} (n : Nice f) : Nice fun y => c * f y := by convert Nice.zero.ax c n; /-> ⊢ c * f x✝ = ax (fun x => 0) c f x✝ -/ simp [ax]
    exact z (sm.sl _ _)
  let De (i : Fin 12) (v : Fin 12 → SX) := hd p (fun y => Ψ (Function.update v i (y, (v i).2))) (v i).1
  let de (j : Fin 12) (x : Cf) := kn ψ j x / 2 - Vn p (x j) * (ψ x * ψ x)
  have di (j) : HI (de j) _ := ⟨sm.vn p j, rfl⟩
  --> di : ∀ (j : Fin 12), HI (de j) (∫ (x : Fin 12 → Space), de j x)
  have D1 (v j) : De (q (ps v) j) v = κ (ps v)^2 * de j (px v ∘ q (ps v)) := by
    simp only [De]; rw [U, hd_cm, show (v (q (ps v) j)).1 = (px v ∘ q (ps v)) j from rfl]
    --> ⊢ κ (ps v) ^ 2 * hd p (fun y => ψ (Function.update (px v ∘ ⇑(q (ps v))) j y)) ((px v ∘ ⇑(q (ps v))) j) = …
    simp only [hd, pd_sl sm.df, Function.update_eq_self]; /-> ⊢ κ (ps v) ^ 2 * ((∑ x, pd ψ j x (px v ∘ ⇑(q (ps v))) * pd ψ j x (px v ∘ ⇑(q (ps v)))) / 2 - Vn p ((px v ∘ ⇑(q (ps v))) j) * (ψ (px v ∘ ⇑(q (ps v))) * ψ (px v ∘ ⇑(q (ps v))))) = … -/ rfl
  obtain ⟨u, D0⟩ : ∃ u, HB (De 0) u := ⟨_, (zip_hi fun s => ((di ((q s).symm 0)).perm (q s)).cm (κ s^2)).cg (fun v => by rw [← D1]; simp) (div_mul_cancel₀ _ (by positivity)).symm⟩
  have Di (i) : HB (De i) u := (HI.perm D0 (Equiv.swap 0 i)).cg (fun v => by
    --> i : Fin 12;  v : Fin 12 → SX  ⊢ De 0 (v ∘ ⇑(Equiv.swap 0 i)) = De i v
    have a (z) : Function.update (v ∘ Equiv.swap 0 i) 0 z = Function.update v i z ∘ Equiv.swap 0 i := by rw [Function.update_comp_equiv]; /-> ⊢ … = Function.update (v ∘ ⇑(Equiv.swap 0 i)) ((Equiv.symm (Equiv.swap 0 i)) i) z -/ simp
    simp only [De, a, A, hd_cm, sq, sn_sq]; simp) rfl
  have e1 := (HB.sum univ Di).eq (Z (HI.sum univ fun j _ => di j)) fun v => by rw [← Equiv.sum_comp (q (ps v)), mul_sum]; /-> v : Fin 12 → SX  ⊢ ∑ i, De ((q (ps v)) i) v = ∑ i, κ (ps v) ^ 2 * de i (px v ∘ ⇑(q (ps v))) -/ simp only [D1]
  --> e1 : ∑ i, u = ∑ i, ∫ (x : Fin 12 → Space), de i x
  have ki := (Ok.sum univ fun i : Fin 12 => Ok.sum (Iio i) fun j => (b.cmp (u := fun x : Cf => (x j, x i)) (by fun_prop)).ok (sm.ok.mul sm.ok)).hi
  --> ki : HI (fun x => ∑ i, ∑ i_1 < i, k (x i_1, x i).1 (x i_1, x i).2 * (ψ x * ψ x)) (∫ (x : Fin 12 → Space), ∑ i, ∑ i_1 < i, k (x i_1, x i).1 (x i_1, x i).2 * (ψ x * ψ x))
  have k2 : HB (fun v : Fin 12 → SX => ∑ i, ∑ j ∈ Iio i, k (v j).1 (v i).1 * (Ψ v * Ψ v)) (F.V2 k / 2) :=
    (HI.sum univ fun i _ => HI.sum (Iio i) fun j m => F.pair b (mem_Iio.1 m).ne').cg (fun _ => rfl) (by simp only [sum_const, Fin.card_Iio]; simp [Fin.sum_univ_succ]; ring)
  have e2 := k2.eq (Z ki) fun v => by
    --> v : Fin 12 → SX
    --> ⊢ ∑ i, ∑ j < i, k (v j).1 (v i).1 * (Ψ v * Ψ v) = κ (ps v) ^ 2 * ∑ i, ∑ i_1 < i, k ((px v ∘ ⇑(q (ps v))) i_1, (px v ∘ ⇑(q (ps v))) i).1 ((px v ∘ ⇑(q (ps v))) i_1, (px v ∘ ⇑(q (ps v))) i).2 * (ψ (px v ∘ ⇑(q (ps v))) * ψ (px v ∘ ⇑(q (ps v))))
    simp only [← sum_mul, Function.comp_apply]
    --> ⊢ (∑ i, ∑ i_1 < i, k (v i_1).1 (v i).1) * (Ψ v * Ψ v) = κ (ps v) ^ 2 * ((∑ i, ∑ i_1 < i, k (px v ((q (ps v)) i_1)) (px v ((q (ps v)) i))) * …)
    rw [pair_perm (fun j i => k (px v j) (px v i)) (fun _ _ => ks _ _), E]; simp only [px]; /-> ⊢ … * (κ (ps v) * ψ (px v ∘ ⇑(q (ps v))) * (κ (ps v) * ψ (px v ∘ ⇑(q (ps v))))) = κ (ps v) ^ 2 * ((∑ i, ∑ j < i, k (v j).1 (v i).1) * …) -/ ring
  --> e2 : F.V2 k / 2 = ∫ (x : Fin 12 → Space), ∑ i, ∑ i_1 < i, k (x i_1, x i).1 (x i_1, x i).2 * (ψ x * ψ x)
  refine ⟨F, 12*u, n, (FS.loc D0).cg (fun l => sum_congr rfl fun s _ => ?_) rfl, ?_⟩
  --> l : Fin 11 → SX;  s : Bool;  x✝ : s ∈ univ  ⊢ ∫ (x : Space), De 0 (cs (x, s) l) = h1 p (F.sl s l)
  · rw [← hd_int p (n s l)]; simp only [De, C, cs0]; /-> ⊢ ∫ (x : Space), hd p (fun y => Ψ (cs (y, s) l)) x = ∫ (x : Space), hd p (F.sl s l) x -/ rfl
  --> ⊢ 12 * u + F.V2 k / 2 + NR p ≤ (Mo p).energy ψ
  have T := ((HI.sum univ fun j _ => di j).add ki).add ((st_hi h).cm (NR p))
  --> T : HI (fun x => ∑ i, de i x + ∑ i, ∑ i_1 < i, k (x i_1, x i).1 (x i_1, x i).2 * (ψ x * ψ x) + NR p * (ψ x * ψ x)) (((∑ i, ∫ (x : Fin 12 → Space), de i x) + ∫ (x : Fin 12 → Space), ∑ i, ∑ i_1 < i, k (x i_1, x i).1 (x i_1, x i).2 * (ψ x * ψ x)) + NR p * 1)
  rw [← e1, ← e2] at T
  --> T : HI … (∑ i, u + F.V2 k / 2 + NR p * 1)
  rw [Mo_en]
  --> ⊢ 12 * u + F.V2 k / 2 + NR p ≤ ∫ (x : Fin 12 → Space), ∑ i, (kn ψ i x / 2 - Vn p (x i) * (ψ x * ψ x) + ∑ j < i, Cl (x j) (x i) * (ψ x * ψ x)) + NR p * (ψ x * ψ x)
  refine le_trans (by rw [T.2]; simp) (integral_mono_ae T.1 ((integrable_finset_sum _ fun i _ => (sm.vn p i).add (integrable_finset_sum _ fun j m => sm.cl2 (mem_Iio.1 m).ne)).add ((st_hi h).cm _).1) ?_)
  --> ⊢ (fun x => ∑ i, de i x + ∑ i, ∑ i_1 < i, k (x i_1, x i).1 (x i_1, x i).2 * (ψ x * ψ x) + NR p * (ψ x * ψ x)) ≤ᵐ[volume] fun x => …
  have ae : ∀ᵐ x : Cf, ∀ i j, j ≠ i → x i ≠ x j := by
    refine ae_all_iff.2 fun i => ae_all_iff.2 fun j => Filter.eventually_imp_distrib_left.2 fun e => ?_
    --> i j : Fin 12;  e : j ≠ i  ⊢ ∀ᵐ (x : Fin 12 → Space), x i ≠ x j
    rw [ae_iff]; simp only [not_not]
    --> ⊢ volume {a | a i = a j} = 0
    refine Measure.addHaar_submodule (volume : Measure Cf) (LinearMap.eqLocus (LinearMap.proj i : Cf →ₗ[ℝ] Space) (LinearMap.proj j)) fun t => ?_
    --> t : (LinearMap.proj i).eqLocus (LinearMap.proj j) = ⊤  ⊢ False
    obtain ⟨z, hz⟩ := exists_ne (0 : Space)
    --> z : Space;  hz : z ≠ 0
    have := t ▸ Submodule.mem_top (R := ℝ) (x := (Pi.single i z : Cf))
    --> this : Pi.single i z ∈ (LinearMap.proj i).eqLocus (LinearMap.proj j)
    simp [e, hz] at this
  filter_upwards [ae] with x a
  --> x : Fin 12 → Space;  a : ∀ (i j : Fin 12), j ≠ i → x i ≠ x j
  --> ⊢ ∑ i, de i x + ∑ i, ∑ i_1 < i, k (x i_1) (x i) * (ψ x * ψ x) + NR p * (ψ x * ψ x) ≤ …
  rw [← sum_add_distrib]
  --> ⊢ ∑ x_1, (de x_1 x + ∑ i < x_1, k (x i) (x x_1) * (ψ x * ψ x)) + NR p * (ψ x * ψ x) ≤ …
  refine add_le_add (sum_le_sum fun i _ => add_le_add le_rfl (sum_le_sum fun j m => mul_le_mul_of_nonneg_right (kl _ _ ?_) (mul_self_nonneg _))) le_rfl
  --> i : Fin 12;  x✝ : i ∈ univ;  j : Fin 12;  m : j ∈ Iio i  ⊢ 0 < ‖x i - x j‖
  exact norm_pos_iff.2 (sub_ne_zero.2 (a i j (mem_Iio.1 m).ne))
def LBp (E : ℝ) (p : Space) := ∀ ψ, (Mo p).IsState ψ → E ≤ (Mo p).energy ψ
lemma rot {E p q} (h : ‖q‖ = ‖p‖) (z : q 2 = p 2) (l : LBp E q) : LBp E p := by
  obtain ⟨O, a, b⟩ : ∃ O : Space ≃ₗᵢ[ℝ] Space, O q = p ∧ ∀ c, O (Rn c) = Rn c := by
    refine ⟨_, Submodule.reflection_sub h, fun c => Submodule.reflection_mem_subspace_eq_self ?_⟩
    --> c : ℕ  ⊢ Rn c ∈ (ℝ ∙ (q - p))ᗮ
    rw [Submodule.mem_orthogonal_singleton_iff_inner_right]
    --> ⊢ inner ℝ (q - p) (Rn c) = 0
    simp [Rn, PiLp.inner_apply, Fin.sum_univ_three, z]
  intro ψ s
  --> ψ : (Fin 12 → Space) → ℝ;  s : (Mo p).IsState ψ  ⊢ E ≤ (Mo p).energy ψ
  let L : Cf ≃L[ℝ] Cf := ContinuousLinearEquiv.piCongrRight fun _ => O.toContinuousLinearEquiv
  have La (x i) : L x i = O (x i) := rfl
  have I (f : Cf → ℝ) : ∫ x, f (L x) = ∫ x, f x :=
    MeasurePreserving.integral_comp (volume_preserving_pi fun _ => O.measurePreserving) L.toHomeomorph.measurableEmbedding f
  refine (l (fun x => ψ (L x)) ⟨s.1.comp L.contDiff, s.2.1.comp_homeomorph L.toHomeomorph, fun i j e f x => s.2.2.1 i j e f (L x), (I fun x => ψ x^2).trans s.2.2.2⟩).trans_eq ?_
  --> ⊢ ((Mo q).energy fun x => ψ (L x)) = (Mo p).energy ψ
  rw [Mo_en, Mo_en]; symm; rw [← I]; congr 1; funext x
  --> x : Fin 12 → Space
  --> ⊢ ∑ i, (kn ψ i (L x) / 2 - Vn p (L x i) * (ψ (L x) * ψ (L x)) + ∑ j < i, Cl (L x j) (L x i) * (ψ (L x) * ψ (L x))) + NR p * (ψ (L x) * ψ (L x)) = ∑ i, (kn (fun x => ψ (L x)) i x / 2 - Vn q (x i) * (ψ (L x) * ψ (L x)) + ∑ j < i, Cl (x j) (x i) * (ψ (L x) * ψ (L x))) + NR q * (ψ (L x) * ψ (L x))
  have c (x y) : Cl (O x) (O y) = Cl x y := by simp only [Cl, ← map_sub, O.norm_map]
  have c1 (n y) : Cl (Rn n) (O y) = Cl (Rn n) y := by rw [← c _ y, b]
  have K (i) : kn (fun x => ψ (L x)) i x = kn ψ i (L x) := by
    let T : Space →L[ℝ] ℝ := (fderiv ℝ ψ (L x)).comp (ContinuousLinearMap.single ℝ (fun _ : Fin 12 => Space) i)
    have := (((EuclideanSpace.basisFun (Fin 3) ℝ).map O).norm_dual T).symm.trans ((EuclideanSpace.basisFun (Fin 3) ℝ).norm_dual T)
    --> this : ∑ i, T (((EuclideanSpace.basisFun (Fin 3) ℝ).map O) i) ^ 2 = ∑ i, T ((EuclideanSpace.basisFun (Fin 3) ℝ) i) ^ 2
    have e (v) : L (Pi.single i v) = Pi.single i (O v) := by funext j; /-> j : Fin 12  ⊢ L (Pi.single i v) j = Pi.single i (O v) j -/ by_cases e : j = i <;> simp [La, e]
    have f : fderiv ℝ (fun x => ψ (L x)) x = _ := L.comp_right_fderiv (f := ψ)
    --> f : fderiv ℝ (fun x => ψ (L x)) x = fderiv ℝ ψ (L x) ∘SL ↑L
    simpa [kn, pd, f, e, T, sq] using this
  subst a
  --> h : ‖q‖ = ‖O q‖;  z : q.ofLp 2 = (O q).ofLp 2;  s : (Mo (O q)).IsState ψ
  --> ⊢ ∑ i, (kn ψ i (L x) / 2 - Vn (O q) (L x i) * (ψ (L x) * ψ (L x)) + …) + NR (O q) * (ψ (L x) * ψ (L x)) = …
  simp only [K, La, Vn, NR, c, c1]
end

end
section
open MeasureTheory Finset Real Numerics
noncomputable section
def CB (F : ℝ → (Cf) → ℝ) := (∀ t, Measurable (F t)) ∧ (∀ x, Continuous fun t => F t x) ∧ ∃ g, Ok g ∧ ∀ t, |t| ≤ 1 → ∀ x, |F t x| ≤ g x
lemma CB.add {F G} : CB F → CB G → CB fun t x => F t x + G t x
  | ⟨a,b,_,c,d⟩, ⟨e,f,_,g,h⟩ => ⟨fun t => (a t).add (e t), fun x => (b x).add (f x), _, c.add g, fun t l x => (abs_add_le _ _).trans (add_le_add (d t l x) (h t l x))⟩
lemma CB.mul {F G} : CB F → CB G → CB fun t x => F t x * G t x
  | ⟨a,b,_,c,d⟩, ⟨e,f,_,g,h⟩ => ⟨fun t => (a t).mul (e t), fun x => (b x).mul (f x), _, c.mul g, fun t l x => (abs_mul _ _).trans_le (mul_le_mul (d t l x) (h t l x) (abs_nonneg _) ((abs_nonneg _).trans (d t l x)))⟩
lemma CB.sum {ι} (s : Finset ι) {F : ι → ℝ → (Cf) → ℝ} (h : ∀ i, CB (F i)) : CB fun t x => ∑ i ∈ s, F i t x := by
  induction s using Finset.cons_induction with
  --> ⊢ CB fun t x => ∑ i ∈ ∅, F i t x
  | empty => exact ⟨by simp, by simp [continuous_const], _, Ok.zero, by simp⟩
  --> a : ι;  n : a ∉ s;  k : CB fun t x => ∑ i ∈ s, F i t x  ⊢ CB fun t x => ∑ i ∈ cons a s n, F i t x
  | cons a s n k => simpa only [sum_cons] using (h a).add k
lemma CB.of {B f : (Cf) → ℝ} (b : Bd B) (c : Continuous B) (o : Ok f) (k : ℕ) : CB fun t x => t^k * B (t • x) * f x := by
  obtain ⟨C, h⟩ := b.b
  --> C : ℝ;  h : ∀ (x : Fin 12 → Space), |B x| ≤ C
  have m := o.bd.m
  --> m : Measurable f
  refine ⟨fun t => Measurable.mul (Continuous.measurable (by fun_prop)) m, fun x => by fun_prop, _, Ok.cm (f := fun x => |f x|) ⟨⟨by fun_prop, by simpa using o.bd.b⟩, o.i.abs⟩ C, fun t l x => ?_⟩
  --> t : ℝ;  l : |t| ≤ 1;  x : Fin 12 → Space  ⊢ |(fun t x => t ^ k * B (t • x) * f x) t x| ≤ C * |f x|
  simp only [abs_mul, abs_pow]
  --> ⊢ |t| ^ k * |B (t • x)| * |f x| ≤ C * |f x|
  exact mul_le_mul_of_nonneg_right ((mul_le_of_le_one_left (abs_nonneg _) (pow_le_one₀ (abs_nonneg _) l)).trans (h _)) (abs_nonneg _)
def QE (c : ℝ) (W ψ : (Cf) → ℝ) (x : Cf) := c * ∑ i, kn ψ i x + W x * (ψ x * ψ x)
lemma cutoff {Φ W : (Cf) → ℝ} {c} (s : ContDiff ℝ (⊤:ℕ∞) Φ) (o : Ok Φ) (od : ∀ i d, Ok (pd Φ i d)) (P : Pauli 6 Φ) (b : Bd W) (c0 : 0 ≤ c) (h : ∫ x, QE c W Φ x < 0) (p) : ∃ ψ, (Mo p).IsState ψ ∧ ∫ x, QE c W ψ x < 0 := by
  obtain ⟨χ, x1, x2, x3, x4⟩ : ∃ χ : (Cf) → ℝ, ContDiff ℝ (⊤:ℕ∞) χ ∧ HasCompactSupport χ ∧ χ 0 = 1 ∧ ∀ (p : Pm) x, χ (x ∘ p) = χ x := by
    let b : ContDiffBump (0 : Space) := ⟨1, 2, by norm_num, by norm_num⟩
    refine ⟨fun x => ∏ i, b (x i), contDiff_prod fun i _ => b.contDiff.comp (contDiff_apply ℝ _ i), HasCompactSupport.intro (isCompact_univ_pi fun _ => b.hasCompactSupport) fun x n => ?_, prod_eq_one fun _ _ => b.one_of_mem_closedBall (by simp [b]), fun p x => Equiv.prod_comp p fun i => b (x i)⟩
    --> x : Fin 12 → Space;  n : x ∉ Set.univ.pi fun x => tsupport ↑b  ⊢ ∏ i, ↑b (x i) = 0
    obtain ⟨i, n⟩ := not_forall.1 (mt Set.mem_univ_pi.2 n)
    --> i : Fin 12;  n : x i ∉ tsupport ↑b
    exact prod_eq_zero (mem_univ i) (image_eq_zero_of_notMem_tsupport n)
  have sx : Sm χ := ⟨x1.of_le (by simp), x2⟩
  have e (t : ℝ) (i d x) : pd (fun x => χ (t • x) * Φ x) i d x = t^0 * χ (t • x) * pd Φ i d x + t^1 * pd χ i d (t • x) * Φ x := by
    have : HasFDerivAt (fun x => χ (t • x) * Φ x) _ x := ((sx.df _).hasFDerivAt.comp x ((hasFDerivAt_id (𝕜 := ℝ) x).const_smul t)).mul (s.differentiable (by simp) x).hasFDerivAt
    --> this : HasFDerivAt (fun x => χ (t • x) * Φ x) ((χ ∘ (t • id)) x • fderiv ℝ Φ x + Φ x • fderiv ℝ χ ((t • id) x) ∘SL (t • ContinuousLinearMap.id ℝ (Fin 12 → Space))) x
    simp [pd, this.fderiv]; /-> ⊢ Φ x * (t * (fderiv ℝ χ (t • x)) (Pi.single i (EuclideanSpace.single d 1))) = t * (fderiv ℝ χ (t • x)) (Pi.single i (EuclideanSpace.single d 1)) * Φ x -/ ring
  have B {f} (o : Ok f) := CB.of sx.ok.bd x1.continuous o 0
  --> B : ∀ {f : (Fin 12 → Space) → ℝ}, Ok f → CB fun t x => t ^ 0 * χ (t • x) * f x
  have K (i d) := (B (od i d)).add (CB.of (sx.pd i d).bd ((sx.c.continuous_fderiv (by simp)).clm_apply continuous_const) o 1)
  --> K : ∀ (i : Fin 12) (d : Fin 3), CB fun t x => t ^ 0 * χ (t • x) * pd Φ i d x + t ^ 1 * pd χ i d (t • x) * Φ x
  have K' (i d) := (B ((od i d).cm c)).add (CB.of (sx.pd i d).bd ((sx.c.continuous_fderiv (by simp)).clm_apply continuous_const) (o.cm c) 1)
  --> K' : ∀ (i : Fin 12) (d : Fin 3), CB fun t x => t ^ 0 * χ (t • x) * (c * pd Φ i d x) + t ^ 1 * pd χ i d (t • x) * (c * Φ x)
  obtain ⟨m, k, g, og, l⟩ : CB fun t x => QE c W (fun x => χ (t • x) * Φ x) x := by
    convert (CB.sum univ fun i => CB.sum univ fun d => (K i d).mul (K' i d)).add ((B o).mul (B (b.ok o))) using 3 with t x
    --> t : ℝ;  x : Fin 12 → Space
    --> ⊢ QE c W (fun x => χ (t • x) * Φ x) x = ∑ i, ∑ i_1, (t ^ 0 * χ (t • x) * pd Φ i i_1 x + t ^ 1 * pd χ i i_1 (t • x) * Φ x) * (t ^ 0 * χ (t • x) * (c * pd Φ i i_1 x) + t ^ 1 * pd χ i i_1 (t • x) * (c * Φ x)) + t ^ 0 * χ (t • x) * Φ x * (t ^ 0 * χ (t • x) * (W x * Φ x))
    simp only [QE, kn, e, mul_sum]; congr 1
    --> ⊢ ∑ x_1, ∑ i, c * ((t ^ 0 * χ (t • x) * pd Φ x_1 i x + t ^ 1 * pd χ x_1 i (t • x) * Φ x) * (t ^ 0 * χ (t • x) * pd Φ x_1 i x + t ^ 1 * pd χ x_1 i (t • x) * Φ x)) = …
    · exact sum_congr rfl fun _ _ => sum_congr rfl fun _ _ => by ring
    --> ⊢ W x * (χ (t • x) * Φ x * (χ (t • x) * Φ x)) = t ^ 0 * χ (t • x) * Φ x * (t ^ 0 * χ (t • x) * (W x * Φ x))
    · ring
  have ct := continuousAt_of_dominated (x₀ := (0:ℝ)) (.of_forall fun t => (m t).aestronglyMeasurable) (by filter_upwards [Icc_mem_nhds (a := (-1:ℝ)) (by norm_num) one_pos] with t a using .of_forall (l t (abs_le.2 a))) og.i (.of_forall fun x => (k x).continuousAt)
  --> ct : ContinuousAt (fun x => ∫ (a : Fin 12 → Space), QE c W (fun x_1 => χ (x • x_1) * Φ x_1) a ∂volume) 0
  obtain ⟨t, lt, t0⟩ := ((eventually_nhdsWithin_of_eventually_nhds (s := {(0:ℝ)}ᶜ) (ct.eventually (gt_mem_nhds (a := (0:ℝ)) (by simpa only [zero_smul, x3, one_mul] using h)))).and self_mem_nhdsWithin).exists
  --> t : ℝ;  lt : ∫ (a : Fin 12 → Space), QE c W (fun x => χ (t • x) * Φ x) a ∂volume < 0;  t0 : t ∉ {0}
  obtain ⟨ψ, a1, a2, a3, a4⟩ : ∃ ψ : (Cf) → ℝ, ContDiff ℝ (⊤:ℕ∞) ψ ∧ HasCompactSupport ψ ∧ Pauli 6 ψ ∧ ∫ x, QE c W ψ x < 0 :=
    ⟨fun x => χ (t • x) * Φ x, (x1.comp (contDiff_const_smul t)).mul s, (x2.comp_smul (c := t) t0).mul_right, fun i j a b x => by
      --> i j : Fin 12;  a : i ≠ j;  b : ↑i < 6 ↔ ↑j < 6;  x : Fin 12 → Space
      --> ⊢ (fun x => χ (t • x) * Φ x) (x ∘ ⇑(Equiv.swap i j)) = -(fun x => χ (t • x) * Φ x) x
      show χ ((t • x) ∘ Equiv.swap i j) * _ = _
      --> ⊢ χ ((t • x) ∘ ⇑(Equiv.swap i j)) * Φ (x ∘ ⇑(Equiv.swap i j)) = -(fun x => χ (t • x) * Φ x) x
      rw [x4, P i j a b, mul_neg], lt⟩
  have sm : Sm ψ := ⟨a1.of_le (by simp), a2⟩
  have N : 0 < ∫ x, ψ x^2 := by
    suffices z : ∃ x, ψ x ≠ 0 by
      --> z : ∃ x, ψ x ≠ 0
      obtain ⟨x, z⟩ := z
      --> x : Fin 12 → Space;  z : ψ x ≠ 0
      have c1 : Continuous fun x => ψ x^2 := a1.continuous.pow 2
      have c2 : Integrable fun x => ψ x^2 := by simpa only [sq] using (sm.ok.mul sm.ok).i
      exact integral_pos_of_integrable_nonneg_nonzero (x := x) c1 c2 (fun x => sq_nonneg (ψ x)) (pow_ne_zero 2 z)
    by_contra! z
    --> z : ∀ (x : Fin 12 → Space), ψ x = 0  ⊢ False
    exact a4.not_ge (integral_nonneg fun x => by simpa [QE, z] using mul_nonneg c0 (sum_nonneg fun i _ => kn_pos ψ i x))
  obtain ⟨a, ha⟩ : ∃ a : ℝ, a^2 = (∫ x, ψ x^2)⁻¹ := ⟨_, sq_sqrt (inv_pos.2 N).le⟩
  refine ⟨fun x => a * ψ x, ⟨contDiff_const.mul a1, a2.mul_left, fun i j a b x => by simp only [a3 i j a b, mul_neg], by simp only [mul_pow, integral_const_mul, ha, inv_mul_cancel₀ N.ne']⟩, ?_⟩
  --> ⊢ ∫ (x : Fin 12 → Space), QE c W (fun x => a * ψ x) x < 0
  have : QE c W (fun x => a * ψ x) = fun x => a^2 * QE c W ψ x := by
    funext x
    --> x : Fin 12 → Space  ⊢ QE c W (fun x => a * ψ x) x = a ^ 2 * QE c W ψ x
    have t5 (i) : kn (fun x => a * ψ x) i x = a^2 * kn ψ i x := by simp [kn, pd, fderiv_const_mul (sm.df x), Fin.sum_univ_three]; ring
    simp only [QE, t5, ← mul_sum]; /-> ⊢ c * (a ^ 2 * ∑ i, kn ψ i x) + W x * (a * ψ x * (a * ψ x)) = a ^ 2 * (c * ∑ i, kn ψ i x + W x * (ψ x * ψ x)) -/ ring
  rw [this, integral_const_mul, ha]; /-> ⊢ (∫ (x : Fin 12 → Space), ψ x ^ 2)⁻¹ * ∫ (a : Fin 12 → Space), QE c W ψ a < 0 -/ exact mul_neg_of_pos_of_neg (inv_pos.2 N) a4
lemma exS : ∃ S : Finset (Pm), ∀ p, p ∈ S ↔ ∀ i, sp0 (p i) = sp0 i := ⟨(Set.toFinite {p : Pm | ∀ i, sp0 (p i) = sp0 i}).toFinset, fun _ => Set.Finite.mem_toFinset _⟩
def SS := exS.choose
lemma mS {p} : p ∈ SS ↔ ∀ i, sp0 (p i) = sp0 i := exS.choose_spec p
lemma mS_swap {p i j} (h : p ∈ SS) : p * Equiv.swap i j ∈ SS ↔ sp0 i = sp0 j := by
  simp only [mS, Equiv.Perm.mul_apply, mS.1 h]
  --> ⊢ (∀ (i_1 : Fin 12), sp0 ((Equiv.swap i j) i_1) = sp0 i_1) ↔ sp0 i = sp0 j
  exact ⟨fun k => by simpa using k j, fun k => Equiv.apply_swap_eq_self k⟩
def SD (f : Fin 12 → Fin 12 → Fn) (x : Cf) := ∑ p ∈ SS, sn p * ∏ k, f k (p k) (x k)
lemma SD_mul (f g x) : SD f x * SD g x = ∑ p ∈ SS, ∑ q ∈ SS, sn p * sn q * ∏ k, (f k (p k) (x k) * g k (q k) (x k)) := by
  simp only [SD, sum_mul_sum, prod_mul_distrib, mul_mul_mul_comm]
lemma pi_hi {n} {f : Fin n → Fn} (o : ∀ k, Ok (f k)) : HI (fun x : Fin n → Space => ∏ k, f k (x k)) (∏ k, ∫ x, f k x) :=
  ⟨Integrable.fintype_prod fun k => (o k).i, integral_fintype_prod_volume_eq_prod f⟩
lemma pi_hi2 {f : Fin 12 → Fn} (o : ∀ k, Ok (f k)) {K} (b : Bd2 K) {i j} (e : j ≠ i) : HI (fun x : Cf => K (x i) (x j) * ∏ k, f k (x k)) (Kf K (f i) (f j) * ∏ k, if k = i ∨ k = j then 1 else ∫ x, f k x) := by
  have b1 := b.cmp (u := fun x : Cf => (x i, x j)) (by fun_prop)
  --> b1 : Bd fun x => K (x i, x j).1 (x i, x j).2
  obtain ⟨C, hC⟩ := b1.b
  --> C : ℝ;  hC : ∀ (x : Fin 12 → Space), |K (x i, x j).1 (x i, x j).2| ≤ C
  have I : Integrable fun x : Cf => K (x i) (x j) * ∏ k, f k (x k) := (pi_hi o).1.bdd_mul b1.m.aestronglyMeasurable (.of_forall hC)
  refine ⟨I, ?_⟩
  --> ⊢ ∫ (x : Fin 12 → Space), … x = Kf K (f i) (f j) * …
  obtain ⟨j, rfl⟩ := Fin.exists_succAbove_eq e
  --> j : Fin 11;  e : i.succAbove j ≠ i
  --> b1 : Bd fun x => K (x i, x (i.succAbove j)).1 (x i, x (i.succAbove j)).2
  --> hC : ∀ (x : Fin 12 → Space), |K (x i, x (i.succAbove j)).1 (x i, x (i.succAbove j)).2| ≤ C
  --> I : Integrable (fun x => K (x i) (x (i.succAbove j)) * ∏ k, f k (x k)) volume
  --> ⊢ ∫ (x : Fin 12 → Space), (fun x => K (x i) (x (i.succAbove j)) * ∏ k, f k (x k)) x = Kf K (f i) (f (i.succAbove j)) * ∏ k, if k = i ∨ k = i.succAbove j then 1 else ∫ (x : Space), f k x
  have m := (volume_preserving_piFinSuccAbove (fun _ : Fin 12 => Space) i).symm
  --> m : MeasurePreserving (⇑(MeasurableEquiv.piFinSuccAbove (fun x => Space) i).symm) volume volume
  rw [← m.integral_comp']
  --> ⊢ ∫ (x : Space × (Fin 11 → Space)), K ((MeasurableEquiv.piFinSuccAbove (fun x => Space) i).symm x i) ((MeasurableEquiv.piFinSuccAbove (fun x => Space) i).symm x (i.succAbove j)) * ∏ k, f k ((MeasurableEquiv.piFinSuccAbove (fun x => Space) i).symm x k) ∂volume = …
  refine (integral_prod _ ((m.integrable_comp_emb (MeasurableEquiv.measurableEmbedding _)).2 I)).trans ?_
  --> ⊢ ∫ (x : Space) (y : Fin 11 → Space), ((fun x => K (x i) (x (i.succAbove j)) * ∏ k, f k (x k)) ∘ ⇑…) (x, y) = …
  rw [Kf_it b (o _) (o _), ← integral_mul_const]; congr 1; funext y
  --> y : Space  ⊢ ∫ (y_1 : Fin 11 → Space), … (y, y_1) = f i y * ip (K y) (f (i.succAbove j)) * …
  have by' : Bd (K y) := b.cmp (u := fun x => (y, x)) (by fun_prop)
  have : ∀ k, Ok fun x => (if k = j then K y x else 1) * f (i.succAbove k) x := fun k => Bd.ok (by split_ifs; exacts [by', Bd.const _]) (o _)
  refine (((pi_hi this).cm (f i y)).cg (fun l => ?_) ?_).2
  --> l : Fin 11 → Space
  --> ⊢ f i y * ∏ k, (if k = j then K y (l k) else 1) * f (i.succAbove k) (l k) = … (y, l)
  · simp only [Function.comp_apply, prod_mul_distrib]; rw [Fin.prod_univ_succAbove _ i]
    --> ⊢ f i y * ((∏ x, if x = j then K y (l x) else 1) * ∏ x, f (i.succAbove x) (l x)) = K (… (y, l) i) ((MeasurableEquiv.piFinSuccAbove (fun x => Space) i).symm (y, l) (i.succAbove j)) * (f i ((MeasurableEquiv.piFinSuccAbove (fun x => Space) i).symm (y, l) i) * ∏ i_1, f (i.succAbove i_1) ((MeasurableEquiv.piFinSuccAbove (fun x => Space) i).symm (y, l) (i.succAbove i_1)))
    simp [MeasurableEquiv.piFinSuccAbove_symm_apply, Fin.insertNthEquiv]; /-> ⊢ f i y * (K y (l j) * ∏ x, f (i.succAbove x) (l x)) = K y (l j) * (f i y * ∏ x, f (i.succAbove x) (l x)) -/ ring
  --> ⊢ f i y * ∏ k, ∫ (x : Space), (if k = j then K y x else 1) * f (i.succAbove k) x = …
  · rw [Fin.prod_univ_succAbove _ i, Fin.prod_univ_succAbove _ j, Fin.prod_univ_succAbove _ j]
    simp [ip, Fin.succAbove_ne, mul_assoc]
lemma perm_one {p q : Pm} {i} (h : ∀ k, k ≠ i → p k = q k) : p = q := Equiv.ext fun k => by
  --> ⊢ p k = q k
  by_cases e : k = i
  --> e : k = i
  · by_cases f : q.symm (p k) = i
    --> f : (Equiv.symm q) (p k) = i
    · rw [e, ← q.apply_symm_apply (p i)]; subst e; /-> h : ∀ (k_1 : Fin 12), k_1 ≠ k → p k_1 = q k_1;  f : (Equiv.symm q) (p k) = k  ⊢ q ((Equiv.symm q) (p k)) = q k -/ rw [f]
    --> f : ¬(Equiv.symm q) (p k) = i
    · exact (f ((p.injective ((h _ f).trans (q.apply_symm_apply _))).trans e)).elim
  --> e : ¬k = i
  · exact h k e
section
variable {φ : Fin 12 → Fn} (n : ∀ a, Nice (φ a)) (on : ∀ a b, sp0 a = sp0 b → ip (φ a) (φ b) = if a = b then 1 else 0)
def S1 (φ : Fin 12 → Fn) (i : Fin 12) (u : Fin 12 → Fn) := SD fun k => if k = i then u else φ
lemma S1_eq (i u x) : S1 φ i u x = ∑ p ∈ SS, (sn p * ∏ k, φ (p (i.succAbove k)) (x (i.succAbove k))) * u (p i) (x i) :=
  sum_congr rfl fun p _ => by rw [Fin.prod_univ_succAbove _ i]; simp only [Fin.succAbove_ne, if_true, if_false]; /-> ⊢ sn p * (u (p i) (x i) * ∏ x_1, φ (p (i.succAbove x_1)) (x (i.succAbove x_1))) = (sn p * ∏ x_1, φ (p (i.succAbove x_1)) (x (i.succAbove x_1))) * u (p i) (x i) -/ ring
lemma S1_self (i) : S1 φ i φ = SD fun _ => φ := by simp [S1]
include n on
lemma sc1 (i) {u v : Fin 12 → Fn} (a : ∀ k, Ok (u k)) (b : ∀ k, Ok (v k)) : HI (fun x => S1 φ i u x * S1 φ i v x) (∑ p ∈ SS, ip (u (p i)) (v (p i))) := by
  have o {u : Fin 12 → Fn} (a : ∀ k, Ok (u k)) (k c) : Ok ((if k = i then u else φ) c) := by split_ifs; /-> h✝ : k = i  ⊢ Ok (u c) -/ exacts [a c, (n c).ok]
  refine (HI.sum SS fun p _ => HI.sum SS fun q _ => (pi_hi fun k => (o a k (p k)).mul (o b k (q k))).cm (sn p * sn q)).cg (fun x => (SD_mul _ _ x).symm) (sum_congr rfl fun p hp => ?_)
  --> p : Pm;  hp : p ∈ SS
  --> ⊢ ∑ i_1 ∈ SS, sn p * sn i_1 * ∏ k, ∫ (x : Space), (if k = i then u else φ) (p k) x * (if k = i then v else φ) (i_1 k) x = ip (u (p i)) (v (p i))
  rw [sum_eq_single_of_mem p hp, sn_sq, one_mul, Fintype.prod_eq_single i]
  --> ⊢ ∫ (x : Space), (if i = i then u else φ) (p i) x * (if i = i then v else φ) (p i) x = ip (u (p i)) (v (p i))
  · simp [ip]
  --> ⊢ ∀ (x : Fin 12), x ≠ i → ∫ (x_1 : Space), (if x = i then u else φ) (p x) x_1 * (if x = i then v else φ) (p x) x_1 = 1
  · intro k e; /-> k : Fin 12;  e : k ≠ i  ⊢ ∫ (x : Space), (if k = i then u else φ) (p k) x * (if k = i then v else φ) (p k) x = 1 -/ simpa [e, ip] using on (p k) (p k) rfl
  --> ⊢ ∀ b ∈ SS, b ≠ p → sn p * sn b * ∏ k, ∫ (x : Space), (if k = i then u else φ) (p k) x * (if k = i then v else φ) (b k) x = 0
  · intro q hq e
    --> q : Pm;  hq : q ∈ SS;  e : q ≠ p
    --> ⊢ sn p * sn q * ∏ k, ∫ (x : Space), (if k = i then u else φ) (p k) x * (if k = i then v else φ) (q k) x = 0
    obtain ⟨k, e, f⟩ : ∃ k, k ≠ i ∧ p k ≠ q k := by by_contra! z; /-> z : ∀ (k : Fin 12), k ≠ i → p k = q k  ⊢ False -/ exact e (perm_one z).symm
    rw [prod_eq_zero (mem_univ k), mul_zero]
    --> ⊢ ∫ (x : Space), (if k = i then u else φ) (p k) x * (if k = i then v else φ) (q k) x = 0
    simpa [e, f, ip] using on (p k) (q k) (by rw [mS.1 hp, mS.1 hq])
def JK (φ : Fin 12 → Fn) (K : Space → Fn) (a b : Fin 12) := Kf K (fun x => φ a x * φ a x) (fun x => φ b x * φ b x) - if sp0 a = sp0 b then Kf K (fun x => φ a x * φ b x) (fun x => φ b x * φ a x) else 0
lemma sc2 {K} (b : Bd2 K) {i j} (e : j ≠ i) : HI (fun x : Cf => K (x i) (x j) * (SD (fun _ => φ) x * SD (fun _ => φ) x)) (∑ p ∈ SS, JK φ K (p i) (p j)) := by
  refine (HI.sum SS fun p _ => HI.sum SS fun q _ => (pi_hi2 (fun k => (n (p k)).ok.mul (n (q k)).ok) b e).cm (sn p * sn q)).cg (fun x => by simp only [SD_mul, mul_sum, mul_left_comm (K _ _)]) (sum_congr rfl fun p hp => ?_)
  --> p : Pm;  hp : p ∈ SS
  --> ⊢ ∑ i_1 ∈ SS, sn p * sn i_1 * ((Kf K (fun x => φ (p i) x * φ (i_1 i) x) fun x => φ (p j) x * φ (i_1 j) x) * ∏ k, if k = i ∨ k = j then 1 else ∫ (x : Space), φ (p k) x * φ (i_1 k) x) = JK φ K (p i) (p j)
  have ne : p * Equiv.swap i j ≠ p := by simpa using e.symm
  trans ∑ q ∈ SS, ((if q = p then Kf K (fun x => φ (p i) x * φ (p i) x) (fun x => φ (p j) x * φ (p j) x) else 0) - if q = p * Equiv.swap i j then Kf K (fun x => φ (p i) x * φ (p j) x) (fun x => φ (p j) x * φ (p i) x) else 0)
  swap
  --> ⊢ ∑ q ∈ SS, ((if q = p then Kf K (fun x => φ (p i) x * φ (p i) x) fun x => φ (p j) x * φ (p j) x else 0) - if q = p * Equiv.swap i j then Kf K (fun x => φ (p i) x * φ (p j) x) fun x => φ (p j) x * φ (p i) x else 0) = JK φ K (p i) (p j)
  · simp only [sum_sub_distrib, sum_ite_eq', hp, if_true, mS_swap hp, JK, mS.1 hp]
  --> ⊢ … = ∑ q ∈ SS, ((if q = p then Kf K (fun x => φ (p i) x * φ (p i) x) fun x => φ (p j) x * φ (p j) x else 0) - if q = p * Equiv.swap i j then Kf K (fun x => φ (p i) x * φ (p j) x) fun x => φ (p j) x * φ (p i) x else 0)
  refine sum_congr rfl fun q hq => ?_
  --> q : Pm;  hq : q ∈ SS
  --> ⊢ sn p * sn q * ((Kf K (fun x => φ (p i) x * φ (q i) x) fun x => φ (p j) x * φ (q j) x) * ∏ k, if k = i ∨ k = j then 1 else ∫ (x : Space), φ (p k) x * φ (q k) x) = … - …
  have this (k) : (if k = i ∨ k = j then 1 else ∫ x, φ (p k) x * φ (q k) x) = if k ≠ i → k ≠ j → p k = q k then (1:ℝ) else 0 := by
    rw [show ∫ x, φ (p k) x * φ (q k) x = _ from on (p k) (q k) (by rw [mS.1 hp, mS.1 hq])]
    --> ⊢ (if k = i ∨ k = j then 1 else if p k = q k then 1 else 0) = if k ≠ i → k ≠ j → p k = q k then 1 else 0
    by_cases a : k = i <;> by_cases b : k = j <;> simp [a, b]
  simp only [this, Fintype.prod_boole]
  --> ⊢ sn p * sn q * (… * if ∀ (i_1 : Fin 12), i_1 ≠ i → i_1 ≠ j → p i_1 = q i_1 then 1 else 0) = …
  by_cases a : q = p
  --> a : q = p
  · subst a; simp only [sn_sq, if_neg ne.symm]; /-> hp : q ∈ SS;  ne : q * Equiv.swap i j ≠ q;  this : ∀ (k : Fin 12), (if k = i ∨ k = j then 1 else ∫ (x : Space), φ (q k) x * φ (q k) x) = if k ≠ i → k ≠ j → q k = q k then 1 else 0  ⊢ 1 * ((Kf K (fun x => φ (q i) x * φ (q i) x) fun x => φ (q j) x * φ (q j) x) * if ∀ (i_1 : Fin 12), i_1 ≠ i → i_1 ≠ j → True then 1 else 0) = (if True then Kf K (fun x => φ (q i) x * φ (q i) x) fun x => φ (q j) x * φ (q j) x else 0) - 0 -/ simp
  --> a : ¬q = p
  by_cases c : q = p * Equiv.swap i j
  --> c : q = p * Equiv.swap i j
  · subst c
    --> hq : p * Equiv.swap i j ∈ SS
    --> this : ∀ (k : Fin 12), (if k = i ∨ k = j then 1 else ∫ (x : Space), φ (p k) x * φ ((p * Equiv.swap i j) k) x) = if k ≠ i → k ≠ j → p k = (p * Equiv.swap i j) k then 1 else 0
    --> a : ¬p * Equiv.swap i j = p
    --> ⊢ sn p * sn (p * Equiv.swap i j) * ((Kf K (fun x => φ (p i) x * φ ((p * Equiv.swap i j) i) x) fun x => φ (p j) x * φ ((p * Equiv.swap i j) j) x) * if ∀ (i_1 : Fin 12), i_1 ≠ i → i_1 ≠ j → p i_1 = (p * Equiv.swap i j) i_1 then 1 else 0) = (if p * Equiv.swap i j = p then … else 0) - if p * Equiv.swap i j = p * Equiv.swap i j then … else 0
    rw [if_pos fun k a b => by simp [Equiv.swap_apply_of_ne_of_ne a b], if_neg a, sn_mul, sn_swap e.symm]; /-> ⊢ sn p * (sn p * -1) * (… * 1) = 0 - … -/ simp [sn_sq]
  --> c : ¬q = p * Equiv.swap i j
  rw [if_neg a, if_neg c, if_neg]; /-> ⊢ sn p * sn q * ((Kf K (fun x => φ (p i) x * φ (q i) x) fun x => φ (p j) x * φ (q j) x) * 0) = 0 - 0 -/ simp
  --> ⊢ ¬∀ (i_1 : Fin 12), i_1 ≠ i → i_1 ≠ j → p i_1 = q i_1
  intro z
  --> z : ∀ (i_1 : Fin 12), i_1 ≠ i → i_1 ≠ j → p i_1 = q i_1  ⊢ False
  obtain ⟨m, hm⟩ := p.surjective (q j)
  --> m : Fin 12;  hm : p m = q j
  by_cases u : m = j
  --> u : m = j
  · exact a (perm_one (i := i) fun k h => by by_cases t : k = j; subst t u; exacts [hm, z k h t]).symm
  --> u : ¬m = j
  by_cases v : m = i
  --> v : m = i
  · refine c (perm_one (i := i) fun k h => ?_).symm
    --> k : Fin 12;  h : k ≠ i  ⊢ (p * Equiv.swap i j) k = q k
    by_cases t : k = j
    --> t : k = j
    · subst t v; /-> hm : p m = q k;  u : ¬m = k;  h e : k ≠ m;  ne : p * Equiv.swap m k ≠ p;  this : ∀ (k_1 : Fin 12), (if k_1 = m ∨ k_1 = k then 1 else ∫ (x : Space), φ (p k_1) x * φ (q k_1) x) = if k_1 ≠ m → k_1 ≠ k → p k_1 = q k_1 then 1 else 0;  c : ¬q = p * Equiv.swap m k;  z : ∀ (i : Fin 12), i ≠ m → i ≠ k → p i = q i  ⊢ (p * Equiv.swap m k) k = q k -/ simpa using hm
    --> t : ¬k = j
    · simpa [Equiv.swap_apply_of_ne_of_ne h t] using z k h t
  --> v : ¬m = i
  exact u (q.injective ((z m v u).symm.trans hm))
lemma slater (s : ∀ a, ContDiff ℝ (⊤:ℕ∞) (φ a)) {K V ε E p} (b : Bd2 K) (bv : Bd V) (e0 : 0 ≤ ε) (ks : ∀ x y, K x y = K y x) (lv : ∀ᵐ x, V x ≤ Vn p x) (lk : ∀ x y, Cl x y ≤ K x y + ε / 8 * (r2 x y)⁻¹)
    (h : ∑ a, ((1+11*ε) * Kin (φ a) - Vf V (φ a) (φ a)) + (∑ a, ∑ b, JK φ K a b) / 2 + NR p < E) : ∃ ψ, (Mo p).IsState ψ ∧ (Mo p).energy ψ < E := by
  let Φ := SD fun _ => φ
  have sΦ : ContDiff ℝ (⊤:ℕ∞) Φ := ContDiff.sum fun p _ => contDiff_const.mul (contDiff_prod fun i _ => (s _).comp (contDiff_apply ℝ _ i))
  have o {f : Fin 12 → Fin 12 → Fn} (o : ∀ k a, Ok (f k a)) : Ok (SD f) := Ok.sum _ fun p => Ok.cm ⟨Bd.prod _ fun k => (o k _).bd.cmp (measurable_pi_apply k), (pi_hi fun k => o k _).1⟩ _
  have eD (i d) : pd Φ i d = S1 φ i fun a => D d (φ a) := by
    funext x
    --> x : Fin 12 → Space  ⊢ pd Φ i d x = S1 φ i (fun a => D d (φ a)) x
    have := pd_sl (sΦ.differentiable (by simp)) x i d (x i)
    --> this : D d (fun y => Φ (Function.update x i y)) (x i) = pd Φ i d (Function.update x i (x i))
    rw [Function.update_eq_self] at this
    --> this : D d (fun y => Φ (Function.update x i y)) (x i) = pd Φ i d x
    rw [← this]; simp only [Φ, ← S1_self i, S1_eq, Function.update_of_ne (Fin.succAbove_ne _ _), D, Function.update_self]
    --> ⊢ (fderiv ℝ (fun y => ∑ x_1 ∈ SS, (sn x_1 * ∏ x_2, φ (x_1 (i.succAbove x_2)) (x (i.succAbove x_2))) * φ (x_1 i) y) (x i)) (EuclideanSpace.single d 1) = ∑ p ∈ SS, (sn p * ∏ k, φ (p (i.succAbove k)) (x (i.succAbove k))) * (fderiv ℝ (φ (p i)) (x i)) (EuclideanSpace.single d 1)
    rw [(HasFDerivAt.fun_sum fun (p : Pm) _ => ((n (p i)).df (x i)).hasFDerivAt.const_mul _).fderiv]; /-> ⊢ (∑ i_1 ∈ SS, (sn i_1 * ∏ x_1, φ (i_1 (i.succAbove x_1)) (x (i.succAbove x_1))) • fderiv ℝ (φ (i_1 i)) (x i)) (EuclideanSpace.single d 1) = … -/ simp
  let W (x : Cf) := ∑ i, ∑ j ∈ Iio i, K (x j) (x i) - ∑ i, V (x i) + (NR p - E)
  have bW : Bd W := ((Bd.sum _ fun i => Bd.sum _ fun j => b.cmp (u := fun x : Cf => (x j, x i)) (by fun_prop)).sub (Bd.sum _ fun i => bv.cmp (measurable_pi_apply i))).add (Bd.const _)
  have one {u v : Fin 12 → Fn} (a : ∀ k, Ok (u k)) (b : ∀ k, Ok (v k)) : HI (fun x => ∑ i, S1 φ i u x * S1 φ i v x) (SS.card * ∑ a, ip (u a) (v a)) :=
    (HI.sum univ fun i _ => sc1 n on i a b).cg (fun _ => rfl) (by rw [sum_comm, sum_congr rfl fun (p : Pm) _ => Equiv.sum_comp p fun a => ip (u a) (v a), sum_const, nsmul_eq_mul])
  have h0 : HI (fun x => Φ x * Φ x) SS.card := (sc1 n on 0 (fun a => (n a).ok) fun a => (n a).ok).cg (fun x => by rw [S1_self]) (by simp [on])
  have h1 := HI.sum univ fun d _ => one (fun a => (n a).d d) fun a => (n a).d d
  --> h1 : HI (fun x => ∑ i, ∑ i_1, S1 φ i_1 (fun a => D i (φ a)) x * S1 φ i_1 (fun a => D i (φ a)) x) (∑ i, ↑(#SS) * ∑ a, ip (D i (φ a)) (D i (φ a)))
  have h2 := one (fun a => bv.ok (n a).ok) fun a => (n a).ok
  --> h2 : HI (fun x => ∑ i, S1 φ i (fun a x => V x * φ a x) x * S1 φ i φ x) (↑(#SS) * ∑ a, ip (fun x => V x * φ a x) (φ a))
  have h3 (i j) : HI (fun x : Cf => (K (x j) (x i) - if i = j then K (x i) (x i) else 0) * (Φ x * Φ x)) (∑ p ∈ SS, JK φ K (p i) (p j)) := by
    by_cases e : i = j
    --> e : i = j
    · subst e; /-> ⊢ HI (fun x => (K (x i) (x i) - if i = i then K (x i) (x i) else 0) * (Φ x * Φ x)) (∑ p ∈ SS, JK φ K (p i) (p i)) -/ simp [JK, HI]
    --> e : ¬i = j
    · simpa only [if_neg e, sub_zero, ks (_ : Space) ((_ : Cf) i)] using (sc2 n on b (Ne.symm e)).cg (g := fun x : Cf => K (x j) (x i) * (Φ x * Φ x)) (fun x => by rw [ks]) rfl
  have h4 : HI (fun x : Cf => (∑ i, ∑ j ∈ Iio i, K (x j) (x i)) * (Φ x * Φ x)) (1/2 * (SS.card * ∑ a, ∑ b, JK φ K a b)) := by
    refine ((HI.sum univ fun i _ => HI.sum univ fun j _ => h3 i j).cm (1/2)).cg (fun x => ?_) ?_
    --> x : Fin 12 → Space
    --> ⊢ 1 / 2 * ∑ i, ∑ i_1, (K (x i_1) (x i) - if i = i_1 then K (x i) (x i) else 0) * (Φ x * Φ x) = …
    · rw [pair_sum (fun j i => K (x j) (x i)) fun _ _ => ks _ _]; simp only [← sum_mul, sum_sub_distrib, sum_ite_eq, mem_univ, if_true]; /-> ⊢ 1 / 2 * ((∑ x_1, ∑ x_2, K (x x_2) (x x_1) - ∑ x_1, K (x x_1) (x x_1)) * (Φ x * Φ x)) = (∑ i, ∑ j, K (x j) (x i) - ∑ x_1, K (x x_1) (x x_1)) / 2 * (Φ x * Φ x) -/ ring
    --> ⊢ 1 / 2 * ∑ i, ∑ i_1, ∑ p ∈ SS, JK φ K (p i) (p i_1) = 1 / 2 * (↑(#SS) * ∑ a, ∑ b, JK φ K a b)
    · rw [sum_congr rfl fun _ _ => sum_comm, sum_comm, ← nsmul_eq_mul, ← sum_const]; congr 1
      --> ⊢ ∑ y ∈ SS, ∑ x, ∑ x_1, JK φ K (y x) (y x_1) = ∑ _x ∈ SS, ∑ a, ∑ b, JK φ K a b
      exact sum_congr rfl fun p _ => Fintype.sum_equiv p _ _ fun i => Equiv.sum_comp p _
  obtain ⟨ψ, st, lt⟩ := cutoff (c := (1+11*ε)/2) sΦ (o fun _ a => (n a).ok) (fun i d => eD i d ▸ o fun k a => by split_ifs; exacts [(n a).d d, (n a).ok]) (fun i j e f x => by
      --> i j : Fin 12;  e : i ≠ j;  f : ↑i < 6 ↔ ↑j < 6;  x : Fin 12 → Space
      --> ⊢ Φ (x ∘ ⇑(Equiv.swap i j)) = -Φ x
      have f' : sp0 i = sp0 j := by simpa [sp0] using f
      simp only [Φ, SD, ← sum_neg_distrib]
      --> ⊢ ∑ p ∈ SS, sn p * ∏ k, φ (p k) ((x ∘ ⇑(Equiv.swap i j)) k) = ∑ x_1 ∈ SS, -(sn x_1 * ∏ k, φ (x_1 k) (x k))
      refine sum_nbij' (· * Equiv.swap i j) (· * Equiv.swap i j) (fun _ h => (mS_swap h).2 f') (fun _ h => (mS_swap h).2 f') (by simp) (by simp) fun p _ => ?_
      --> lv : ∀ᵐ (x : Space), V x ≤ Vn p✝ x
      --> h : ∑ a, ((1 + 11 * ε) * Kin (φ a) - Vf V (φ a) (φ a)) + (∑ a, ∑ b, JK φ K a b) / 2 + NR p✝ < E
      --> p : Pm;  x✝ : p ∈ SS  ⊢ … = -(sn (p * Equiv.swap i j) * ∏ k, φ ((p * Equiv.swap i j) k) (x k))
      rw [sn_mul, sn_swap e, ← Equiv.prod_comp (Equiv.swap i j)]; simp) bW (by positivity) (by
      --> ⊢ ∫ (x : Fin 12 → Space), QE ((1 + 11 * ε) / 2) W Φ x < 0
      rw [(((h1.cm ((1+11*ε)/2)).add ((h4.sub h2).add (h0.cm (NR p - E)))).cg (g := QE _ W Φ) (fun x => ?_) rfl).2]
      --> ⊢ (1 + 11 * ε) / 2 * ∑ i, ↑(#SS) * ∑ a, ip (D i (φ a)) (D i (φ a)) + (1 / 2 * (↑(#SS) * ∑ a, ∑ b, JK φ K a b) - ↑(#SS) * ∑ a, ip (fun x => V x * φ a x) (φ a) + (NR p - E) * ↑(#SS)) < 0
      · have c : (0:ℝ) < SS.card := Nat.cast_pos.2 (card_pos.2 ⟨1, mS.2 fun _ => rfl⟩)
        rw [← mul_sum, sum_comm (s := (univ : Finset (Fin 3)))]
        --> ⊢ (1 + 11 * ε) / 2 * (↑(#SS) * ∑ y, ∑ x, ip (D x (φ y)) (D x (φ y))) + … < 0
        simp only [sum_sub_distrib, ← mul_sum, Kin, Tf, Vf, one_mul] at h
        --> h : ((1 + 11 * ε) * (1 / 2 * ∑ i, ∑ d, ∫ (x : Space), D d (φ i) x * D d (φ i) x) - ∑ x, ∫ (x_1 : Space), V x_1 * (φ x x_1 * φ x x_1)) + (∑ a, ∑ b, JK φ K a b) / 2 + NR p < E
        simp only [ip, mul_assoc (V _)]
        --> ⊢ (1 + 11 * ε) / 2 * (↑(#SS) * ∑ y, ∑ x, ∫ (x_1 : Space), D x (φ y) x_1 * D x (φ y) x_1) + ((… - ↑(#SS) * ∑ a, ∫ (x : Space), V x * (φ a x * φ a x)) + (NR p - E) * ↑(#SS)) < 0
        linarith [mul_lt_mul_of_pos_left h c]
      --> x : Fin 12 → Space
      --> ⊢ (1 + 11 * ε) / 2 * ∑ i, ∑ i_1, S1 φ i_1 (fun a => D i (φ a)) x * S1 φ i_1 (fun a => D i (φ a)) x + ((∑ i, ∑ j < i, K (x j) (x i)) * (Φ x * Φ x) - ∑ i, S1 φ i (fun a x => V x * φ a x) x * S1 φ i φ x + (NR p - E) * (Φ x * Φ x)) = QE ((1 + 11 * ε) / 2) W Φ x
      · have this (i) : S1 φ i (fun a x => V x * φ a x) x = V (x i) * S1 φ i φ x := by simp only [S1_eq, mul_sum, mul_left_comm (V _)]
        simp only [QE, kn, eD, this, S1_self, W, ← sum_mul]; simp only [Φ]; rw [sum_comm]; ring) p
  --> ψ : (Fin 12 → Space) → ℝ;  st : (Mo p).IsState ψ
  --> lt : ∫ (x : Fin 12 → Space), QE ((1 + 11 * ε) / 2) W ψ x < 0
  refine ⟨ψ, st, ?_⟩
  --> ⊢ (Mo p).energy ψ < E
  have sm := st_sm st
  --> sm : Sm ψ
  have Hd {i j : Fin 12} (m : j ∈ Iio i) := sm.hardy i (continuous_apply j) fun x y => Function.update_of_ne (mem_Iio.1 m).ne _ _
  --> Hd : ∀ {i j : Fin 12}, j ∈ Iio i → Integrable (fun x => (r2 (x j) (x i))⁻¹ * (ψ x * ψ x)) volume ∧ ∫ (x : Fin 12 → Space), (r2 (x j) (x i))⁻¹ * (ψ x * ψ x) ≤ ∫ (x : Fin 12 → Space), 4 * kn ψ i x
  have oq : Ok (QE ((1+11*ε)/2) W ψ) := ((Ok.sum _ sm.kn).cm _).add (bW.ok (sm.ok.mul sm.ok))
  have T := (oq.hi.add ((st_hi st).cm E)).add (HI.sum univ fun i _ => HI.sum (Iio i) fun j m => (HI.sub ⟨(Hd m).1, rfl⟩ ((sm.kn i).cm 4).hi).cm (ε/8))
  --> T : HI (fun x => QE ((1 + 11 * ε) / 2) W ψ x + E * (ψ x * ψ x) + ∑ i, ∑ i_1 < i, ε / 8 * ((r2 (x i_1) (x i))⁻¹ * (ψ x * ψ x) - 4 * kn ψ i x)) ((∫ (x : Fin 12 → Space), QE ((1 + 11 * ε) / 2) W ψ x) + E * 1 + ∑ i, ∑ i_1 < i, ε / 8 * ((∫ (x : Fin 12 → Space), (r2 (x i_1) (x i))⁻¹ * (ψ x * ψ x)) - ∫ (x : Fin 12 → Space), 4 * kn ψ i x))
  rw [Mo_en]
  --> ⊢ ∫ (x : Fin 12 → Space), ∑ i, (kn ψ i x / 2 - Vn p (x i) * (ψ x * ψ x) + ∑ j < i, Cl (x j) (x i) * (ψ x * ψ x)) + NR p * (ψ x * ψ x) < E
  refine (integral_mono_ae ((integrable_finset_sum _ fun i _ => (sm.vn p i).add (integrable_finset_sum _ fun j m => sm.cl2 (mem_Iio.1 m).ne)).add ((st_hi st).cm _).1) T.1 ?_).trans_lt ?_
  --> ⊢ ((fun a => ∑ i, ((fun x => …) + fun a => ∑ i_1 < i, Cl (a i_1) (a i) * (ψ a * ψ a)) a) + fun x => NR p * (ψ x * ψ x)) ≤ᵐ[volume] fun x => QE ((1 + 11 * ε) / 2) W ψ x + E * (ψ x * ψ x) + ∑ i, ∑ i_1 < i, ε / 8 * ((r2 (x i_1) (x i))⁻¹ * (ψ x * ψ x) - 4 * kn ψ i x)
  · filter_upwards [ae_all_iff.2 fun i : Fin 12 => (Measure.tendsto_eval_ae_ae (μ := fun _ : Fin 12 => (volume : Measure Space)) (i := i)).eventually lv] with x a
    --> x : Fin 12 → Space;  a : ∀ (i : Fin 12), V (Function.eval i x) ≤ Vn p (Function.eval i x)
    --> ⊢ ((fun a => ∑ i, ((fun x => kn ψ i x / 2 - Vn p (x i) * (ψ x * ψ x)) + fun a => ∑ i_1 < i, Cl (a i_1) (a i) * (ψ a * ψ a)) a) + fun x => NR p * (ψ x * ψ x)) x ≤ QE ((1 + 11 * ε) / 2) W ψ x + E * (ψ x * ψ x) + ∑ i, ∑ i_1 < i, ε / 8 * ((r2 (x i_1) (x i))⁻¹ * (ψ x * ψ x) - 4 * kn ψ i x)
    have (i : Fin 12) : kn ψ i x / 2 - Vn p (x i) * (ψ x * ψ x) + ∑ j ∈ Iio i, Cl (x j) (x i) * (ψ x * ψ x) ≤ (1+11*ε)/2 * kn ψ i x + (∑ j ∈ Iio i, K (x j) (x i) - V (x i)) * (ψ x * ψ x) + ∑ j ∈ Iio i, ε/8 * ((r2 (x j) (x i))⁻¹ * (ψ x * ψ x) - 4 * kn ψ i x) := by
      have u : ∑ j ∈ Iio i, Cl (x j) (x i) * (ψ x * ψ x) ≤ ∑ j ∈ Iio i, (K (x j) (x i) * (ψ x * ψ x) + ε/8 * ((r2 (x j) (x i))⁻¹ * (ψ x * ψ x) - 4 * kn ψ i x) + ε/2 * kn ψ i x) :=
        sum_le_sum fun j _ => by linarith [mul_le_mul_of_nonneg_right (lk (x j) (x i)) (mul_self_nonneg (ψ x))]
      rw [sum_add_distrib, sum_add_distrib, ← sum_mul (f := fun j => K (x j) (x i)), sum_const, Fin.card_Iio, nsmul_eq_mul] at u
      --> u : … ≤ (∑ i_1 < i, K (x i_1) (x i)) * (ψ x * ψ x) + ∑ x_1 < i, ε / 8 * ((r2 (x x_1) (x i))⁻¹ * (ψ x * ψ x) - 4 * kn ψ i x) + ↑↑i * (ε / 2 * kn ψ i x)
      have v : (i.val : ℝ) ≤ 11 := by exact_mod_cast Nat.le_of_lt_succ i.2
      linarith [mul_le_mul_of_nonneg_right (a i) (mul_self_nonneg (ψ x)), mul_le_mul_of_nonneg_right v (mul_nonneg e0 (kn_pos ψ i x))]
    refine (add_le_add (sum_le_sum fun i _ => this i) le_rfl).trans_eq ?_
    --> ⊢ ∑ i, ((1 + 11 * ε) / 2 * kn ψ i x + (∑ j < i, K (x j) (x i) - V (x i)) * (ψ x * ψ x) + ∑ j < i, ε / 8 * ((r2 (x j) (x i))⁻¹ * (ψ x * ψ x) - 4 * kn ψ i x)) + (fun x => NR p * (ψ x * ψ x)) x = …
    rw [sum_add_distrib, sum_add_distrib, ← mul_sum, ← sum_mul, sum_sub_distrib]; simp only [QE, W]; ring
  --> ⊢ ∫ (x : Fin 12 → Space), QE ((1 + 11 * ε) / 2) W ψ x + E * (ψ x * ψ x) + ∑ i, ∑ i_1 < i, ε / 8 * ((r2 (x i_1) (x i))⁻¹ * (ψ x * ψ x) - 4 * kn ψ i x) < E
  · rw [T.2]
    --> ⊢ (∫ (x : Fin 12 → Space), QE ((1 + 11 * ε) / 2) W ψ x) + E * 1 + ∑ i, ∑ i_1 < i, ε / 8 * ((∫ (x : Fin 12 → Space), (r2 (x i_1) (x i))⁻¹ * (ψ x * ψ x)) - ∫ (x : Fin 12 → Space), 4 * kn ψ i x) < E
    exact (add_le_of_nonpos_right (sum_nonpos fun i _ => sum_nonpos fun j m => mul_nonpos_of_nonneg_of_nonpos (by positivity) (sub_nonpos.2 (Hd m).2))).trans_lt (by linarith)
end
lemma finish {a b} (l : ∀ p, (∀ c < 3, p ≠ Rn c) → LBp a p) (u : ∃ ψ, (Mo (Rn 3)).IsState ψ ∧ (Mo (Rn 3)).energy ψ < b) : Claim a ∧ ¬Claim b := by
  obtain ⟨ψ, s, u⟩ := u
  --> ψ : (Fin 12 → Space) → ℝ;  s : (Mo (Rn 3)).IsState ψ;  u : (Mo (Rn 3)).energy ψ < b
  have m : ∀ n ∈ nuclei, Rn 3 ≠ n.2 := by norm_num [nuclei, Rn]
  have l' (p) (h : ∀ n ∈ nuclei, p ≠ n.2) : a ∈ lowerBounds ((Mo p).energy '' {ψ | (Mo p).IsState ψ}) := Set.forall_mem_image.2 (l p (by
    --> p : Space;  h : ∀ n ∈ nuclei, p ≠ n.2  ⊢ ∀ c < 3, p ≠ Rn c
    simp [nuclei] at h; intro c k; /-> h : ¬p = !₂[0, 0, 1.472] ∧ ¬p = !₂[0, 0, -1.561] ∧ ¬p = !₂[0, 0, -4.06];  c : ℕ;  k : c < 3 -/ interval_cases c <;> simp [Rn, h]))
  have g : a ∈ lowerBounds ((fun p => (Mo p).groundEnergy) '' {p | ∀ n ∈ nuclei, p ≠ n.2}) := Set.forall_mem_image.2 fun p h => le_csInf ⟨_, ψ, s, rfl⟩ (l' p h)
  exact ⟨le_csInf ⟨_, _, m, rfl⟩ g, not_le.2 (((csInf_le ⟨a, g⟩ ⟨_, m, rfl⟩).trans (csInf_le ⟨a, l' _ m⟩ ⟨ψ, s, rfl⟩)).trans_lt u)⟩

-- Left out here: 52 repetitive declarations (tri, pos, fxu, …, far3).
lemma ga0 (f g) : 0 ≤ ga f g := sq_nonneg _
def GG (f : ℕ) : GS := ⟨gn f, gc f, ga f, ga0 f⟩
lemma GG_at (f p x) : (GG f).at p x = gv f (‖x-p‖^2) := by rw [← r2_eq]; /-> ⊢ (GG f).at p x = gv f (r2 p x) -/ rfl
def In (m i : ℕ) (s : ℝ) := sv m i ≤ s ∧ (i = m*nG ∨ s ≤ sv m (i+1))
lemma exIn (m) {s} (h : 0 ≤ s) : ∃ i < m*nG+1, In m i s := by
  unfold In; generalize m*nG = n
  --> n : ℕ  ⊢ ∃ i < n + 1, sv m i ≤ s ∧ (i = n ∨ s ≤ sv m (i + 1))
  induction n with
  --> ⊢ ∃ i < 0 + 1, sv m i ≤ s ∧ (i = 0 ∨ s ≤ sv m (i + 1))
  | zero => exact ⟨0, by simp, by simpa [sv], .inl rfl⟩
  | succ n ih =>
    --> ih : ∃ i < n + 1, sv m i ≤ s ∧ (i = n ∨ s ≤ sv m (i + 1))
    --> ⊢ ∃ i < n + 1 + 1, sv m i ≤ s ∧ (i = n + 1 ∨ s ≤ sv m (i + 1))
    obtain ⟨i,a,b,c⟩ := ih
    --> i : ℕ;  a : i < n + 1;  b : sv m i ≤ s;  c : i = n ∨ s ≤ sv m (i + 1)
    by_cases k : s ≤ sv m (i+1)
    --> k : s ≤ sv m (i + 1)
    · exact ⟨i, by omega, b, .inr k⟩
    --> k : ¬s ≤ sv m (i + 1)
    · exact ⟨i+1, by omega, (not_le.1 k).le, .inl (by rw [c.resolve_right k])⟩
lemma In.enc {m i s} (h : In m i s) (f) : glo f m i ≤ gv f s ∧ gv f s ≤ ghi f m i := by
  by_cases e : i = m*nG
  --> e : i = m * nG
  · have k : |gv f s - gv f (sv m i)| ≤ ger f m i := by simp only [ger, if_pos e]; /-> ⊢ |gv f s - gv f (sv m i)| ≤ ∑ g ∈ range (gn f), if ga f g = 0 then 0 else |gc f g| * rexp (-(ga f g * sv m i)) -/ exact (GG f).tail h.1
    rw [abs_le] at k; unfold glo ghi
    --> k : -ger f m i ≤ gv f s - gv f (sv m i) ∧ gv f s - gv f (sv m i) ≤ ger f m i
    --> ⊢ min (gv f (sv m i)) (gv f (sv m (i + 1))) - ger f m i ≤ gv f s ∧ gv f s ≤ max (gv f (sv m i)) (gv f (sv m (i + 1))) + ger f m i
    constructor <;> linarith [min_le_left (gv f (sv m i)) (gv f (sv m (i+1))), le_max_left (gv f (sv m i)) (gv f (sv m (i+1)))]
  --> e : ¬i = m * nG
  · simp only [glo, ghi, ger, if_neg e]; /-> ⊢ min (gv f (sv m i)) (gv f (sv m (i + 1))) - ∑ g ∈ range (gn f), |gc f g| * (rexp (-(ga f g * sv m i)) * (ga f g * (sv m (i + 1) - sv m i)) ^ 2) ≤ gv f s ∧ gv f s ≤ max (gv f (sv m i)) (gv f (sv m (i + 1))) + ∑ g ∈ range (gn f), |gc f g| * (rexp (-(ga f g * sv m i)) * (ga f g * (sv m (i + 1) - sv m i)) ^ 2) -/ exact (GG f).enc h.1 (h.2.resolve_left e)
lemma rlo0 (m i) : 0 ≤ rlo m i := by unfold rlo; /-> ⊢ 0 ≤ if i = m * nG then 0 else 1 / √(sv m (i + 1)) -/ split_ifs <;> positivity
lemma In.rl {m i r} (h : In m i (r^2)) (p : 0 < r) : rlo m i ≤ 1/r := by
  unfold rlo; split_ifs with e
  --> e : i = m * nG  ⊢ 0 ≤ 1 / r
  · positivity
  --> e : ¬i = m * nG  ⊢ 1 / √(sv m (i + 1)) ≤ 1 / r
  · exact one_div_le_one_div_of_le p (le_sqrt_of_sq_le (h.2.resolve_left e))
lemma In.cu {m i r z e} (h : In m i (r^2)) (p : 0 ≤ r) (hz : 0 ≤ z) (he : 0 < e) : z/r - e/(8*r^2) ≤ cup m i z e := by
  unfold cup; split_ifs with k
  --> k : sv m i ≤ 0  ⊢ z / r - e / (8 * r ^ 2) ≤ 2 * z * z / e
  · rw [le_div_iff₀ he]; /-> ⊢ (z / r - e / (8 * r ^ 2)) * e ≤ 2 * z * z -/ linear_combination 2 * sq_nonneg (z - e/r/4)
  --> k : ¬sv m i ≤ 0  ⊢ z / r - e / (8 * r ^ 2) ≤ z / √(sv m i) - e * rlo m i ^ 2 / 8
  · have k := not_le.1 k
    --> k : 0 < sv m i
    have l : √(sv m i) ≤ r := sqrt_le_iff.2 ⟨p, h.1⟩
    have a := div_le_div_of_nonneg_left hz (sqrt_pos.2 k) l
    --> a : z / r ≤ z / √(sv m i)
    have b := mul_le_mul_of_nonneg_left (pow_le_pow_left₀ (rlo0 m i) (h.rl ((sqrt_pos.2 k).trans_le l)) 2) he.le
    --> b : e * rlo m i ^ 2 ≤ e * (1 / r) ^ 2
    linear_combination a + b/8
lemma Facts.sym (H : Facts) {α : Type} (F : ℕ → ℕ → α) (s : ∀ a b, F a b = F b a) {n} (l : n ≤ 400) {i j} (a : i < n) (b : j < n) : F (pa (Numerics.tri i j)) (pb (Numerics.tri i j)) = F i j := by
  rcases H.tri i (by omega) j (by omega) with h | h <;> rw [h.1, h.2]
  --> h : pa (Numerics.tri i j) = j ∧ pb (Numerics.tri i j) = i  ⊢ F j i = F i j
  exact s _ _
lemma Facts.tlt (H : Facts) {n} (l : n ≤ 400) {i j} (a : i < n) (b : j < n) : pa (Numerics.tri i j) < n ∧ pb (Numerics.tri i j) < n := by
  have := H.tri i (by omega) j (by omega); /-> this : pa (Numerics.tri i j) = i ∧ pb (Numerics.tri i j) = j ∨ pa (Numerics.tri i j) = j ∧ pb (Numerics.tri i j) = i -/ omega
def PP (p : Space) (i : ℕ) : P3 := fun d => ⟨sa (bs i), sc (bs i) d (p d), bl i d, exp_pos _⟩
def P0 (i : ℕ) : P3 := fun d => ⟨sa (bs i), sc (bs i) d 0, bl i d, exp_pos _⟩
def ph (i : ℕ) := gg (P0 i)
lemma ph_nice (i) : Nice (ph i) := gg_nice _
lemma ph_ok (i) : Ok (ph i) := (ph_nice i).ok
def Zp (z : ℝ) : Space := !₂[0,0,z]
lemma Zp_ap (z d) : Zp z d = zax d z := by fin_cases d <;> rfl
lemma Rn_eq (c) : Rn c = Zp (nz c) := rfl
lemma Rn_ap (c d) : Rn c d = zax d (nz c) := Zp_ap _ _
lemma Vf_e0 (p) (f g : Fn) : Vf (e3 0 p) f g = ip f g := by rw [e3_zero, Vf_const, one_mul]
lemma PV_eq {a} (h : 0 ≤ a) (i j z) : Vf (e3 a (Zp z)) (ph i) (ph j) = PV i j a z := by
  rw [ph, ph, gg_V h dl]; simp only [Zp_ap]; /-> ⊢ JJ dl 0 0 (P0 i 0) (P0 j 0) a (zax (↑0) z) * JJ dl 0 0 (P0 i 1) (P0 j 1) a (zax (↑1) z) * JJ dl 0 0 (P0 i 2) (P0 j 2) a (zax (↑2) z) = PV i j a z -/ rfl
lemma PS_eq (i j) : ip (ph i) (ph j) = PV i j 0 0 := by rw [← PV_eq le_rfl, Vf_e0]
lemma Af_gg (δ P Q) (p : Space) : Af δ (gg P) (gg Q) = ∑ d : Fin 3, ∏ k, JJ δ (if k = d then 2 else 0) 0 (P k) (Q k) 0 (p k) := by
  rw [← Ag_ip δ P (gg_nice Q)]
  --> ⊢ ip (Ag δ P) (gg Q) = ∑ d, ∏ k, JJ δ (if k = d then 2 else 0) 0 (P k) (Q k) 0 (p.ofLp k)
  refine (ip_sum _ (fun _ => og_ok _ _ _) (gg_nice Q).ok).trans (sum_congr rfl fun d _ => ?_)
  --> d : Fin 3;  x✝ : d ∈ univ  ⊢ ip (og δ (fun k => if k = d then 2 else 0) P) (gg Q) = …
  rw [← Vf_e0 p, gg_og δ, og_V le_rfl]
lemma sum3 (f : ℕ → ℝ) : ∑ i ∈ range 3, f i = f 0 + f 1 + f 2 := by simp [sum_range_succ]
lemma PA_eq (i j) : Af dl (ph i) (ph j) = PAf i j := by
  rw [ph, ph, Af_gg _ _ _ (Zp 0), PAf, sum3]; simp only [Zp_ap, Fin.sum_univ_three, Fin.prod_univ_three]; rfl
def pm1 (P Q : P1) := fun x => g1 P.a P.A P.l x * g1 Q.a Q.A Q.l x
lemma pm1_ok (P Q) : Ok (pm1 P Q) := (g1_ok P.h _ _).mul (g1_ok Q.h _ _)
lemma sc_half (s) (d : Fin 3) : sc s (d.val/2+1) 0 = sc s d 0 := by fin_cases d <;> simp [sc, zax]
def qu (z f : ℕ) : P1 := ⟨sa (fsu f), sc (fsu f) (z+1) 0, flu f, exp_pos _⟩
lemma eriu (H : Facts) {i j k l} (hi : i < nU) (hj : j < nU) (hk : k < nU) (hl : l < nU) :
    Kf (GG fUr).at (fun x => ph (oU+i) x * ph (oU+j) x) (fun x => ph (oU+k) x * ph (oU+l) x) = EWu (tri i j) (tri k l) := by
  obtain ⟨n4,f4,fx⟩ := H.fxu
  --> n4 : nU ≤ 400;  f4 : nfu ≤ 400
  --> fx : ∀ i < nU, ∀ d < 3, fxu i d < nfu ∧ fsu (fxu i d) = bs (oU + i) ∧ flu (fxu i d) = bl (oU + i) d
  have a (z w) {f g h e} (a : f < nfu) (b : g < nfu) (c : h < nfu) (d : e < nfu) : K1 (ga fUr w) (pm1 (qu z f) (qu z g)) (pm1 (qu z h) (qu z e)) = ELu (tri f g) (tri h e) z w := by
    have s := @Facts.sym H _ (fun f g => pm1 (qu z f) (qu z g)) (fun _ _ => funext fun _ => mul_comm _ _) _ f4
    --> s : ∀ {i j : ℕ}, i < nfu → j < nfu → pm1 (qu z (pa (tri i j))) (qu z (pb (tri i j))) = pm1 (qu z i) (qu z j)
    rw [← s a b, ← s c d]
    --> ⊢ K1 (ga fUr w) (pm1 (qu z (pa (tri f g))) (qu z (pb (tri f g)))) (pm1 (qu z (pa (tri h e))) (qu z (pb (tri h e)))) = ELu (tri f g) (tri h e) z w
    refine (K1_pair (ga0 _ _) _ _ _ _).trans (sum_congr rfl fun i hi => congrArg₂ _ rfl (sum_congr rfl fun j hj => congrArg₂ _ rfl ?_))
    --> hi✝ : i✝ < nU;  hj✝ : j✝ < nU;  hi : i ∈ range (flu (pa (tri f g)) + flu (pb (tri f g)) + 1)
    --> hj : j ∈ range (flu (pa (tri h e)) + flu (pb (tri h e)) + 1)  ⊢ (long)
    obtain ⟨a1,a2,a3⟩ := H.hxu f a g b i (mem_range.1 hi)
    --> a1 : hsu (hxu (tri f g) i) = fsu (pa (tri f g));  a2 : htu (hxu (tri f g) i) = fsu (pb (tri f g))
    --> a3 : hnu (hxu (tri f g) i) = i  ⊢ (long)
    obtain ⟨b1,b2,b3⟩ := H.hxu h c e d j (mem_range.1 hj)
    --> b1 : hsu (hxu (tri h e) j) = fsu (pa (tri h e));  b2 : htu (hxu (tri h e) j) = fsu (pb (tri h e))
    --> b3 : hnu (hxu (tri h e) j) = j  ⊢ (long)
    simp only [EKu, EPu, a1,a2,a3,b1,b2,b3, qu]
  have b {i j} (hi : i < nU) (hj : j < nU) : (fun x => ph (oU+i) x * ph (oU+j) x) = p3 fun d => pm1 (qu (d.val/2) (fxu i d)) (qu (d.val/2) (fxu j d)) := by
    funext x; simp only [ph, gg, p3, ← prod_mul_distrib]
    --> x : Space
    --> ⊢ ∏ x_1, g1 (P0 (oU + i) x_1).a (P0 (oU + i) x_1).A (P0 (oU + i) x_1).l (x.ofLp x_1) * g1 (P0 (oU + j) x_1).a (P0 (oU + j) x_1).A (P0 (oU + j) x_1).l (x.ofLp x_1) = ∏ x_1, pm1 (qu (↑x_1 / 2) (fxu i ↑x_1)) (qu (↑x_1 / 2) (fxu j ↑x_1)) (x.ofLp x_1)
    refine prod_congr rfl fun d _ => ?_
    --> d : Fin 3;  x✝ : d ∈ univ
    --> ⊢ g1 (P0 (oU + i) d).a (P0 (oU + i) d).A (P0 (oU + i) d).l (x.ofLp d) * g1 (P0 (oU + j) d).a (P0 (oU + j) d).A (P0 (oU + j) d).l (x.ofLp d) = pm1 (qu (↑d / 2) (fxu i ↑d)) (qu (↑d / 2) (fxu j ↑d)) (x.ofLp d)
    simp only [pm1, qu, P0, (fx i hi d d.2).2, (fx j hj d d.2).2, sc_half]
  have s := @Facts.sym H _ (fun i j x => ph (oU+i) x * ph (oU+j) x) (fun _ _ => funext fun _ => mul_comm _ _) _ n4
  --> s : ∀ {i j : ℕ}, i < nU → j < nU → (fun x => ph (oU + pa (tri i j)) x * ph (oU + pb (tri i j)) x) = fun x => ph (oU + i) x * ph (oU + j) x
  obtain ⟨a1,a2⟩ := H.tlt n4 hi hj
  --> a1 : pa (tri i j) < nU;  a2 : pb (tri i j) < nU
  obtain ⟨a3,a4⟩ := H.tlt n4 hk hl
  --> a3 : pa (tri k l) < nU;  a4 : pb (tri k l) < nU
  rw [← s hi hj, ← s hk hl, GS.K _ ((ph_ok _).mul (ph_ok _)) ((ph_ok _).mul (ph_ok _)), b a1 a2, b a3 a4]
  --> ⊢ ∑ i_1 ∈ range (GG fUr).n, (GG fUr).c i_1 * Kf (e3 ((GG fUr).a i_1)) (p3 fun d => pm1 (qu (↑d / 2) (fxu (pa (tri i j)) ↑d)) (qu (↑d / 2) (fxu (pb (tri i j)) ↑d))) (p3 fun d => pm1 (qu (↑d / 2) (fxu (pa (tri k l)) ↑d)) (qu (↑d / 2) (fxu (pb (tri k l)) ↑d))) = EWu (tri i j) (tri k l)
  refine sum_congr rfl fun g _ => congrArg₂ _ rfl ?_
  --> g : ℕ;  x✝ : g ∈ range (gn fUr)
  --> ⊢ Kf (e3 ((GG fUr).a g)) … … = ELu (ftu (tri i j) 0) (ftu (tri k l) 0) 0 g * ELu (ftu (tri i j) 1) (ftu (tri k l) 1) 0 g * ELu (ftu (tri i j) 2) (ftu (tri k l) 2) 1 g
  rw [p3_K ((GG fUr).h g) (fun _ => pm1_ok _ _) (fun _ => pm1_ok _ _)]
  --> ⊢ ∏ d, K1 ((GG fUr).a g) (pm1 … …) (pm1 … …) = …
  refine (prod_congr rfl fun (d : Fin 3) _ => a _ g (fx _ a1 d d.2).1 (fx _ a2 d d.2).1 (fx _ a3 d d.2).1 (fx _ a4 d d.2).1).trans ?_
  --> ⊢ ∏ d, ELu (tri (fxu (pa (tri i j)) ↑d) (fxu (pb (tri i j)) ↑d)) (tri (fxu (pa (tri k l)) ↑d) (fxu (pb (tri k l)) ↑d)) (↑d / 2) g = …
  rw [Fin.prod_univ_three]; /-> ⊢ ELu (tri (fxu (pa (tri i j)) ↑0) (fxu (pb (tri i j)) ↑0)) (tri (fxu (pa (tri k l)) ↑0) (fxu (pb (tri k l)) ↑0)) (↑0 / 2) g * ELu (tri (fxu (pa (tri i j)) ↑1) (fxu (pb (tri i j)) ↑1)) (tri (fxu (pa (tri k l)) ↑1) (fxu (pb (tri k l)) ↑1)) (↑1 / 2) g * ELu (tri (fxu (pa (tri i j)) ↑2) (fxu (pb (tri i j)) ↑2)) (tri (fxu (pa (tri k l)) ↑2) (fxu (pb (tri k l)) ↑2)) (↑2 / 2) g = … -/ rfl
def qc (z f : ℕ) : P1 := ⟨sa (fsc f), sc (fsc f) (z+1) 0, flc f, exp_pos _⟩
lemma eric (H : Facts) {i j k l} (hi : i < nC) (hj : j < nC) (hk : k < nC) (hl : l < nC) :
    Kf (GG fW).at (fun x => ph (i) x * ph (j) x) (fun x => ph (k) x * ph (l) x) = EWc (tri i j) (tri k l) := by
  obtain ⟨n4,f4,fx⟩ := H.fxc
  --> n4 : nC ≤ 400;  f4 : nfc ≤ 400
  --> fx : ∀ i < nC, ∀ d < 3, fxc i d < nfc ∧ fsc (fxc i d) = bs i ∧ flc (fxc i d) = bl i d
  have a (z w) {f g h e} (a : f < nfc) (b : g < nfc) (c : h < nfc) (d : e < nfc) : K1 (ga fW w) (pm1 (qc z f) (qc z g)) (pm1 (qc z h) (qc z e)) = ELc (tri f g) (tri h e) z w := by
    have s := @Facts.sym H _ (fun f g => pm1 (qc z f) (qc z g)) (fun _ _ => funext fun _ => mul_comm _ _) _ f4
    --> s : ∀ {i j : ℕ}, i < nfc → j < nfc → pm1 (qc z (pa (tri i j))) (qc z (pb (tri i j))) = pm1 (qc z i) (qc z j)
    rw [← s a b, ← s c d]
    --> ⊢ K1 (ga fW w) (pm1 (qc z (pa (tri f g))) (qc z (pb (tri f g)))) (pm1 (qc z (pa (tri h e))) (qc z (pb (tri h e)))) = ELc (tri f g) (tri h e) z w
    refine (K1_pair (ga0 _ _) _ _ _ _).trans (sum_congr rfl fun i hi => congrArg₂ _ rfl (sum_congr rfl fun j hj => congrArg₂ _ rfl ?_))
    --> hi✝ : i✝ < nC;  hj✝ : j✝ < nC;  hi : i ∈ range (flc (pa (tri f g)) + flc (pb (tri f g)) + 1)
    --> hj : j ∈ range (flc (pa (tri h e)) + flc (pb (tri h e)) + 1)  ⊢ (long)
    obtain ⟨a1,a2,a3⟩ := H.hxc f a g b i (mem_range.1 hi)
    --> a1 : hsc (hxc (tri f g) i) = fsc (pa (tri f g));  a2 : htc (hxc (tri f g) i) = fsc (pb (tri f g))
    --> a3 : hnc (hxc (tri f g) i) = i  ⊢ (long)
    obtain ⟨b1,b2,b3⟩ := H.hxc h c e d j (mem_range.1 hj)
    --> b1 : hsc (hxc (tri h e) j) = fsc (pa (tri h e));  b2 : htc (hxc (tri h e) j) = fsc (pb (tri h e))
    --> b3 : hnc (hxc (tri h e) j) = j  ⊢ (long)
    simp only [EKc, EPc, a1,a2,a3,b1,b2,b3, qc]
  have b {i j} (hi : i < nC) (hj : j < nC) : (fun x => ph (i) x * ph (j) x) = p3 fun d => pm1 (qc (d.val/2) (fxc i d)) (qc (d.val/2) (fxc j d)) := by
    funext x; simp only [ph, gg, p3, ← prod_mul_distrib]
    --> x : Space
    --> ⊢ ∏ x_1, g1 (P0 i x_1).a (P0 i x_1).A (P0 i x_1).l (x.ofLp x_1) * g1 (P0 j x_1).a (P0 j x_1).A (P0 j x_1).l (x.ofLp x_1) = ∏ x_1, pm1 (qc (↑x_1 / 2) (fxc i ↑x_1)) (qc (↑x_1 / 2) (fxc j ↑x_1)) (x.ofLp x_1)
    refine prod_congr rfl fun d _ => ?_
    --> d : Fin 3;  x✝ : d ∈ univ
    --> ⊢ g1 (P0 i d).a (P0 i d).A (P0 i d).l (x.ofLp d) * g1 (P0 j d).a (P0 j d).A (P0 j d).l (x.ofLp d) = pm1 (qc (↑d / 2) (fxc i ↑d)) (qc (↑d / 2) (fxc j ↑d)) (x.ofLp d)
    simp only [pm1, qc, P0, (fx i hi d d.2).2, (fx j hj d d.2).2, sc_half]
  have s := @Facts.sym H _ (fun i j x => ph (i) x * ph (j) x) (fun _ _ => funext fun _ => mul_comm _ _) _ n4
  --> s : ∀ {i j : ℕ}, i < nC → j < nC → (fun x => ph (pa (tri i j)) x * ph (pb (tri i j)) x) = fun x => ph i x * ph j x
  obtain ⟨a1,a2⟩ := H.tlt n4 hi hj
  --> a1 : pa (tri i j) < nC;  a2 : pb (tri i j) < nC
  obtain ⟨a3,a4⟩ := H.tlt n4 hk hl
  --> a3 : pa (tri k l) < nC;  a4 : pb (tri k l) < nC
  rw [← s hi hj, ← s hk hl, GS.K _ ((ph_ok _).mul (ph_ok _)) ((ph_ok _).mul (ph_ok _)), b a1 a2, b a3 a4]
  --> ⊢ ∑ i_1 ∈ range (GG fW).n, (GG fW).c i_1 * Kf (e3 ((GG fW).a i_1)) (p3 fun d => pm1 (qc (↑d / 2) (fxc (pa (tri i j)) ↑d)) (qc (↑d / 2) (fxc (pb (tri i j)) ↑d))) (p3 fun d => pm1 (qc (↑d / 2) (fxc (pa (tri k l)) ↑d)) (qc (↑d / 2) (fxc (pb (tri k l)) ↑d))) = EWc (tri i j) (tri k l)
  refine sum_congr rfl fun g _ => congrArg₂ _ rfl ?_
  --> g : ℕ;  x✝ : g ∈ range (gn fW)
  --> ⊢ Kf (e3 ((GG fW).a g)) … … = ELc (ftc (tri i j) 0) (ftc (tri k l) 0) 0 g * ELc (ftc (tri i j) 1) (ftc (tri k l) 1) 0 g * ELc (ftc (tri i j) 2) (ftc (tri k l) 2) 1 g
  rw [p3_K ((GG fW).h g) (fun _ => pm1_ok _ _) (fun _ => pm1_ok _ _)]
  --> ⊢ ∏ d, K1 ((GG fW).a g) (pm1 … …) (pm1 … …) = …
  refine (prod_congr rfl fun (d : Fin 3) _ => a _ g (fx _ a1 d d.2).1 (fx _ a2 d d.2).1 (fx _ a3 d d.2).1 (fx _ a4 d d.2).1).trans ?_
  --> ⊢ ∏ d, ELc (tri (fxc (pa (tri i j)) ↑d) (fxc (pb (tri i j)) ↑d)) (tri (fxc (pa (tri k l)) ↑d) (fxc (pb (tri k l)) ↑d)) (↑d / 2) g = …
  rw [Fin.prod_univ_three]; /-> ⊢ ELc (tri (fxc (pa (tri i j)) ↑0) (fxc (pb (tri i j)) ↑0)) (tri (fxc (pa (tri k l)) ↑0) (fxc (pb (tri k l)) ↑0)) (↑0 / 2) g * ELc (tri (fxc (pa (tri i j)) ↑1) (fxc (pb (tri i j)) ↑1)) (tri (fxc (pa (tri k l)) ↑1) (fxc (pb (tri k l)) ↑1)) (↑1 / 2) g * ELc (tri (fxc (pa (tri i j)) ↑2) (fxc (pb (tri i j)) ↑2)) (tri (fxc (pa (tri k l)) ↑2) (fxc (pb (tri k l)) ↑2)) (↑2 / 2) g = … -/ rfl
lemma Kf_4 {K} (k : Bd2 K) {φ : ℕ → Fn} (o : ∀ i, Ok (φ i)) (n a b c d) : Kf K (fun x => lc n a φ x * lc n b φ x) (fun x => lc n c φ x * lc n d φ x) =
    dot n a fun i => dot n b fun j => dot n c fun k => dot n d fun l => Kf K (fun x => φ i x * φ j x) (fun x => φ k x * φ l x) := by
  have m (a b) : (fun x => lc n a φ x * lc n b φ x) = lc n a fun i => lc n b fun j x => φ i x * φ j x := by
    funext x; simp only [lc]; rw [sum_mul]; simp only [mul_sum]; /-> x : Space  ⊢ ∑ x_1 ∈ range n, ∑ i ∈ range n, a x_1 * φ x_1 x * (b i * φ i x) = ∑ x_1 ∈ range n, ∑ i ∈ range n, a x_1 * (b i * (φ x_1 x * φ i x)) -/ exact sum_congr rfl fun _ _ => sum_congr rfl fun _ _ => by ring
  have p (i j) := (o i).mul (o j)
  --> p : ∀ (i j : ℕ), Ok fun x => φ i x * φ j x
  rw [m, m, Kf_lc k (fun i => Ok.lc (p i) _ _) (fun i => Ok.lc (p i) _ _)]
  --> ⊢ ∑ i ∈ range n, ∑ j ∈ range n, a i * Kf K (lc n b fun i_1 x => φ i x * φ i_1 x) (lc n d fun i x => φ j x * φ i x) * c j = …
  simp only [Kf_lc k (p _) (p _), dot, mul_sum, sum_mul]
  --> ⊢ ∑ x ∈ range n, ∑ x_1 ∈ range n, ∑ x_2 ∈ range n, ∑ i ∈ range n, a x * ((b x_2 * Kf K (fun x_3 => φ x x_3 * φ x_2 x_3) fun x => φ x_1 x * φ i x) * d i) * c x_1 = ∑ x ∈ range n, ∑ x_1 ∈ range n, ∑ x_2 ∈ range n, ∑ i ∈ range n, a x * (b x_1 * (c x_2 * (d i * Kf K (fun x_3 => φ x x_3 * φ x_1 x_3) fun x => φ x_2 x * φ i x)))
  exact sum_congr rfl fun _ _ => sum_comm.trans (sum_congr rfl fun _ _ => sum_congr rfl fun _ _ => sum_congr rfl fun _ _ => by ring)
lemma ip_lc2 {f g : ℕ → Fn} (h : ∀ i, Ok (f i)) (k : ∀ i, Ok (g i)) (n m c e) : ip (lc n c f) (lc m e g) = ∑ i ∈ range n, ∑ j ∈ range m, c i * ip (f i) (g j) * e j := by
  simpa only [Vf_e0] using Vf_lc (e3_bd le_rfl 0) h k n m c e
end

end
section
open MeasureTheory Finset Real Numerics
noncomputable section
def uw (c : ℕ → ℝ) := lc nU c fun i => ph (oU+i)
lemma uw_nice (c) : Nice (uw c) := Nice.lc (fun _ => ph_nice _) _ _
lemma uw_ip (c e) : ip (uw c) (uw e) = ∑ j ∈ range nU, ∑ k ∈ range nU, c j * uS j k * e k := by
  rw [uw, uw, ip_lc2 (fun _ => ph_ok _) (fun _ => ph_ok _)]; /-> ⊢ ∑ i ∈ range nU, ∑ j ∈ range nU, c i * ip (ph (oU + i)) (ph (oU + j)) * e j = … -/ simp only [PS_eq, uS]
lemma uw_orth (H : Facts) (a) : a < 12 → ∀ b < a, a/6 = b/6 → ip (uw (uo a)) (uw (uo b)) = 0 := by
  induction a using Nat.strong_induction_on with | _ a ih =>
  --> ih : ∀ m < a, m < 12 → ∀ b < m, m / 6 = b / 6 → ip (uw (uo m)) (uw (uo b)) = 0
  intro ha b hb e
  --> ha : a < 12;  b : ℕ;  hb : b < a;  e : a / 6 = b / 6
  have l (c) := ip_lc (fun i => ph_ok (oU+i)) (uw_nice (uo b)).ok nU c
  --> l : ∀ (c : ℕ → ℝ), ip (lc nU c fun i => ph (oU + i)) (uw (uo b)) = ∑ i ∈ range nU, c i * ip (ph (oU + i)) (uw (uo b))
  have k (w : ℕ → ℝ) (h : ∀ i, uo a i = ud a i + ∑ c ∈ range a, w c * uo c i) : ip (uw (uo a)) (uw (uo b)) = ip (uw (ud a)) (uw (uo b)) + ∑ c ∈ range a, w c * ip (uw (uo c)) (uw (uo b)) := by
    change ∀ c, ip (uw c) _ = _ at l
    --> l : ∀ (c : ℕ → ℝ), ip (uw c) (uw (uo b)) = ∑ i ∈ range nU, c i * ip (ph (oU + i)) (uw (uo b))
    simp only [l, h, add_mul, sum_add_distrib, sum_mul, mul_sum, mul_assoc]; /-> ⊢ ∑ x ∈ range nU, ud a x * ip (ph (oU + x)) (uw (uo b)) + ∑ x ∈ range nU, ∑ x_1 ∈ range a, w x_1 * (uo x_1 x * ip (ph (oU + x)) (uw (uo b))) = ∑ x ∈ range nU, ud a x * ip (ph (oU + x)) (uw (uo b)) + ∑ x ∈ range a, ∑ i ∈ range nU, w x * (uo x i * ip (ph (oU + i)) (uw (uo b))) -/ rw [sum_comm]
  rw [k _ fun i => by rw [uo], sum_eq_single_of_mem b (mem_range.2 hb)]
  --> ⊢ ip (uw (ud a)) (uw (uo b)) + (if a / 6 = b / 6 then -((∑ j ∈ range nU, ∑ k ∈ range nU, ud a j * uS j k * uo b k) / ∑ j ∈ range nU, ∑ k ∈ range nU, uo b j * uS j k * uo b k) else 0) * ip (uw (uo b)) (uw (uo b)) = 0
  · have := H.un b (by omega)
    --> this : 0 < uN b
    rw [if_pos e, ← uw_ip, ← uw_ip]; rw [uN, ← uw_ip] at this; field_simp; /-> this : 0 < ip (uw (uo b)) (uw (uo b))  ⊢ ip (uw (ud a)) (uw (uo b)) * (1 + -1) = 0 -/ ring
  --> ⊢ ∀ b_1 ∈ range a, b_1 ≠ b → (if a / 6 = b_1 / 6 then -((∑ j ∈ range nU, ∑ k ∈ range nU, ud a j * uS j k * uo b_1 k) / ∑ j ∈ range nU, ∑ k ∈ range nU, uo b_1 j * uS j k * uo b_1 k) else 0) * ip (uw (uo b_1)) (uw (uo b)) = 0
  · intro c hc n; rw [mem_range] at hc
    --> c : ℕ;  hc : c < a;  n : c ≠ b
    --> ⊢ (if a / 6 = c / 6 then -((∑ j ∈ range nU, ∑ k ∈ range nU, ud a j * uS j k * uo c k) / ∑ j ∈ range nU, ∑ k ∈ range nU, uo c j * uS j k * uo c k) else 0) * ip (uw (uo c)) (uw (uo b)) = 0
    split_ifs with f
    --> f : a / 6 = c / 6  ⊢ … * ip (uw (uo c)) (uw (uo b)) = 0
    · rcases n.lt_or_gt with n | n
      --> n : c < b
      · rw [ip_comm, ih b hb (by omega) c n (by omega), mul_zero]
      --> n : b < c
      · rw [ih c hc (by omega) b n (by omega), mul_zero]
    --> f : ¬a / 6 = c / 6  ⊢ 0 * ip (uw (uo c)) (uw (uo b)) = 0
    · simp
lemma upper (H : Facts) : ∃ ψ, (Mo (Rn 3)).IsState ψ ∧ (Mo (Rn 3)).energy ψ < upB := by
  have sp : ∀ a b : Fin 12, sp0 a = sp0 b ↔ a.val/6 = b.val/6 := by decide
  have e0 := H.pos.2.2.2.2.1
  --> e0 : 0 < epU
  have bv (c) : Bd fun x => nch c * (GG fUa).at (Rn c) x := (Bd.const _).mul (GS.bd _ _)
  refine slater (φ := fun a => uw (un a)) (fun _ => uw_nice _) (fun a b e => ?_) (fun a => ?_) (GG fUr).bd2 (Bd.sum (range 4) bv) e0.le (fun x y => by simp only [GS.at, r2_comm]) ?_ (fun x y => ?_) (lt_of_eq_of_lt ?_ H.ub)
  --> a b : Fin 12;  e : sp0 a = sp0 b  ⊢ ip (uw (un ↑a)) (uw (un ↑b)) = if a = b then 1 else 0
  · have k : ip (uw (un a)) (uw (un b)) = 1/√(uN a) * (1/√(uN b)) * ip (uw (uo a)) (uw (uo b)) := by
      simp only [uw_ip, mul_sum, un]; /-> ⊢ ∑ j ∈ range nU, ∑ k ∈ range nU, 1 / √(uN ↑a) * uo (↑a) j * uS j k * (1 / √(uN ↑b) * uo (↑b) k) = ∑ x ∈ range nU, ∑ i ∈ range nU, 1 / √(uN ↑a) * (1 / √(uN ↑b)) * (uo (↑a) x * uS x i * uo (↑b) i) -/ exact sum_congr rfl fun _ _ => sum_congr rfl fun _ _ => by ring
    rw [k]; rw [sp] at e
    --> e : ↑a / 6 = ↑b / 6
    --> ⊢ 1 / √(uN ↑a) * (1 / √(uN ↑b)) * ip (uw (uo ↑a)) (uw (uo ↑b)) = if a = b then 1 else 0
    rcases lt_trichotomy a b with h | rfl | h
    --> h : a < b
    · rw [ip_comm, uw_orth H b b.2 a h e.symm, if_neg h.ne, mul_zero]
    --> e : ↑a / 6 = ↑a / 6
    --> k : ip (uw (un ↑a)) (uw (un ↑a)) = 1 / √(uN ↑a) * (1 / √(uN ↑a)) * ip (uw (uo ↑a)) (uw (uo ↑a))
    --> ⊢ 1 / √(uN ↑a) * (1 / √(uN ↑a)) * ip (uw (uo ↑a)) (uw (uo ↑a)) = if a = a then 1 else 0
    · have := H.un a a.2
      --> this : 0 < uN ↑a
      rw [if_pos rfl, uw_ip, ← uN, div_mul_div_comm, mul_self_sqrt this.le]; /-> ⊢ 1 * 1 / uN ↑a * uN ↑a = 1 -/ field_simp
    --> h : b < a
    · rw [uw_orth H a a.2 b h e, if_neg h.ne', mul_zero]
  --> a : Fin 12  ⊢ ContDiff ℝ (↑⊤) (uw (un ↑a))
  · unfold uw lc ph gg p3; refine ContDiff.sum fun i _ => contDiff_const.mul (contDiff_prod fun d _ => ?_)
    --> i : ℕ;  x✝¹ : i ∈ range nU;  d : Fin 3;  x✝ : d ∈ univ
    --> ⊢ ContDiff ℝ ↑⊤ fun x => (fun d => g1 (P0 (oU + i) d).a (P0 (oU + i) d).A (P0 (oU + i) d).l) d (x.ofLp d)
    have : ContDiff ℝ (⊤:ℕ∞) (fun x : Space => x d) := (EuclideanSpace.proj d : Space →L[ℝ] ℝ).contDiff
    simp only [g1]; /-> ⊢ ContDiff ℝ ↑⊤ fun x => (x.ofLp d - (P0 (oU + i) d).A) ^ (P0 (oU + i) d).l * rexp (-((P0 (oU + i) d).a * (x.ofLp d - (P0 (oU + i) d).A) ^ 2)) -/ fun_prop
  --> ⊢ ∀ᵐ (x : Space), ∑ i ∈ range 4, nch i * (GG fUa).at (Rn i) x ≤ Vn (Rn 3) x
  · have k (p) : ∀ᵐ x, (GG fUa).at p x ≤ Cl p x := (r2_ae p).mono fun x h => by
      --> p x : Space;  h : 0 < ‖x - p‖  ⊢ (GG fUa).at p x ≤ Cl p x
      obtain ⟨i,a,b⟩ := exIn 160 (sq_nonneg ‖x-p‖)
      --> i : ℕ;  a : i < 160 * nG + 1;  b : In 160 i (‖x - p‖ ^ 2)
      rw [GG_at]; /-> ⊢ gv fUa (‖x - p‖ ^ 2) ≤ Cl p x -/ exact (b.enc _).2.trans ((H.u1 i a).trans (b.rl h))
    filter_upwards [k (Rn 0), k (Rn 1), k (Rn 2), k (Rn 3)] with x a b c d
    --> x : Space;  a : (GG fUa).at (Rn 0) x ≤ Cl (Rn 0) x;  b : (GG fUa).at (Rn 1) x ≤ Cl (Rn 1) x
    --> c : (GG fUa).at (Rn 2) x ≤ Cl (Rn 2) x;  d : (GG fUa).at (Rn 3) x ≤ Cl (Rn 3) x
    norm_num [sum_range_succ, nch, Vn]; /-> ⊢ 7 * (GG fUa).at (Rn 0) x + 4 * (GG fUa).at (Rn 1) x + (GG fUa).at (Rn 2) x + (GG fUa).at (Rn 3) x ≤ Cl (Rn 3) x + 7 * Cl (Rn 0) x + 4 * Cl (Rn 1) x + Cl (Rn 2) x -/ linarith
  --> x y : Space  ⊢ Cl x y ≤ (GG fUr).at x y + epU / 8 * (r2 x y)⁻¹
  · obtain ⟨i,a,b⟩ := exIn 60 (sq_nonneg ‖y-x‖)
    --> i : ℕ;  a : i < 60 * nG + 1;  b : In 60 i (‖y - x‖ ^ 2)
    rw [GG_at, r2_eq, Cl]; /-> ⊢ 1 / ‖y - x‖ ≤ gv fUr (‖y - x‖ ^ 2) + epU / 8 * (‖y - x‖ ^ 2)⁻¹ -/ linear_combination (b.enc fUr).1 + H.u2 i a + b.cu (norm_nonneg _) zero_le_one e0
  · refine congrArg₂ _ (congrArg₂ _ ?_ (congrArg₂ _ ?_ rfl)) ?_
    --> ⊢ ∑ a, ((1 + 11 * epU) * Kin (uw (un ↑a)) - Vf (fun x => ∑ i ∈ range 4, nch i * (GG fUa).at (Rn i) x) (uw (un ↑a)) (uw (un ↑a))) = ∑ a ∈ range 12, ∑ j ∈ range nU, ∑ k ∈ range nU, un a j * uH j k * un a k
    · rw [sum_range (n := 12)]; refine sum_congr rfl fun a _ => ?_
      --> a : Fin 12;  x✝ : a ∈ univ
      --> ⊢ (1 + 11 * epU) * Kin (uw (un ↑a)) - … = ∑ j ∈ range nU, ∑ k ∈ range nU, un (↑a) j * uH j k * un (↑a) k
      have := ((((formA dl).add ((Bd.const 1).V.cm (-dl))).cm (1+11*epU)).add ((Bd.sum (range 4) bv).V.cm (-1))).qf (fun i => ph_nice (oU+i)) nU (un a)
      refine Eq.trans (by rw [Af_eq, Vf_const, uw]; ring) (this.trans (qf_congr _ fun i _ j _ => ?_))
      --> i : ℕ;  x✝¹ : i < nU;  j : ℕ;  x✝ : j < nU
      --> ⊢ (1 + 11 * epU) * (Af dl (ph (oU + i)) (ph (oU + j)) + -dl * Vf (fun x => 1) (ph (oU + i)) (ph (oU + j))) + -1 * Vf … (ph (oU + i)) (ph (oU + j)) = uH i j
      rw [PA_eq, Vf_const, PS_eq, Vf_sum _ bv (ph_ok _) (ph_ok _)]
      --> ⊢ (1 + 11 * epU) * (PAf (oU + i) (oU + j) + -dl * (1 * PV (oU + i) (oU + j) 0 0)) + -1 * ∑ i_1 ∈ range 4, Vf (fun x => nch i_1 * (GG fUa).at (Rn i_1) x) (ph (oU + i)) (ph (oU + j)) = uH i j
      simp only [Vf_cm, GS.V _ _ (ph_ok _) (ph_ok _), Rn_eq, PV_eq (GS.h _ _)]; simp only [GG, uH, uS]; /-> ⊢ … + -1 * ∑ i_1 ∈ range 4, nch i_1 * ∑ x ∈ range (gn fUa), gc fUa x * PV (oU + i) (oU + j) (ga fUa x) (nz i_1) = (1 + 11 * epU) * (PAf (oU + i) (oU + j) - dl * PV (oU + i) (oU + j) 0 0) - ∑ i_1 ∈ range 4, nch i_1 * ∑ x ∈ range (gn fUa), gc fUa x * PV (oU + i) (oU + j) (ga fUa x) (nz i_1) -/ ring
    --> ⊢ ∑ a, ∑ b, JK (fun a => uw (un ↑a)) (GG fUr).at a b = ∑ a ∈ range 12, ∑ b ∈ range 12, (u4 a a b b - if a / 6 = b / 6 then u4 a b b a else 0)
    · simp only [sum_range (n := 12)]; refine sum_congr rfl fun a _ => sum_congr rfl fun b _ => ?_
      --> a : Fin 12;  x✝¹ : a ∈ univ;  b : Fin 12;  x✝ : b ∈ univ
      --> ⊢ JK (fun a => uw (un ↑a)) (GG fUr).at a b = u4 ↑a ↑a ↑b ↑b - if ↑a / 6 = ↑b / 6 then u4 ↑a ↑b ↑b ↑a else 0
      have k (a b c d) : Kf (GG fUr).at (fun x => uw (un a) x * uw (un b) x) (fun x => uw (un c) x * uw (un d) x) = u4 a b c d :=
        (Kf_4 (GG fUr).bd2 (fun i => ph_ok (oU+i)) nU _ _ _ _).trans (dot_congr (fun _ _ => rfl) fun i hi => dot_congr (fun _ _ => rfl) fun j hj => dot_congr (fun _ _ => rfl) fun k hk => dot_congr (fun _ _ => rfl) fun l hl => eriu H hi hj hk hl)
      simp only [JK, k, sp]
    --> ⊢ NR (Rn 3) = 7 / 1.918 + 4 / 4.951 + 1 / 7.45 + 28 / 3.033 + 7 / 5.532 + 4 / 2.499
    · simp only [NR, Cl, Rn, nzz]; norm_num [abs_of_pos]
end

end
section
open MeasureTheory Finset Real Numerics
noncomputable section
macro "scg" : tactic => `(tactic| repeat refine Finset.sum_congr rfl fun _ _ => ?_)
def SV (j : ℕ) (a : ℝ) := j < gn fK ∧ 0 < a ∧ a < 2 * ga fK j
lemma e1_mul {a b : ℝ} (ha : 0 ≤ a) (hb : 0 ≤ b) (x y t) : e1 a x t * e1 b y t = (if a+b = 0 then 1 else exp (-(a*b*(x-y)^2/(a+b)))) * e1 (a+b) (if a+b = 0 then 0 else (a*x+b*y)/(a+b)) t := by
  split_ifs with h
  --> h : a + b = 0  ⊢ e1 a x t * e1 b y t = 1 * e1 (a + b) 0 t
  · simp [e1, show a = 0 by linarith, show b = 0 by linarith]
  --> h : ¬a + b = 0
  --> ⊢ e1 a x t * e1 b y t = rexp (-(a * b * (x - y) ^ 2 / (a + b))) * e1 (a + b) ((a * x + b * y) / (a + b)) t
  · simp only [e1, ← exp_add]; congr 1; field_simp; /-> ⊢ (-(a * (t - x) ^ 2) + -(b * (t - y) ^ 2)) * (a + b) = -(a * b * (x - y) ^ 2) + -(t * (a + b) - (a * x + b * y)) ^ 2 -/ ring
lemma e3_ip {a b : ℝ} (ha : 0 < a) (hb : 0 < b) (p q) : ip (e3 a p) (e3 b q) = √(π/(a+b))^3 * e3 (a*b/(a+b)) p q := by
  have k (x y) : ip (e1 a x) (e1 b y) = √(π/(a+b)) * e1 (a*b/(a+b)) x y := by
    simp only [ip, e1_mul ha.le hb.le, if_neg (add_pos ha hb).ne', integral_const_mul]
    --> ⊢ rexp (-(a * b * (x - y) ^ 2 / (a + b))) * ∫ (a_1 : ℝ), e1 (a + b) ((a * x + b * y) / (a + b)) a_1 = …
    simp only [e1]; rw [integral_sub_right_eq_self (fun t => exp (-((a+b)*t^2))), ← integral_gaussian, mul_comm]
    --> ⊢ (∫ (x : ℝ), rexp (-((a + b) * x ^ 2)) ∂volume) * … = (∫ (x : ℝ), rexp (-(a + b) * x ^ 2)) * rexp (-(a * b / (a + b) * (y - x) ^ 2))
    simp only [neg_mul]; congr 2; /-> ⊢ -(a * b * (x - y) ^ 2 / (a + b)) = -(a * b / (a + b) * (y - x) ^ 2) -/ ring
  simp only [e3_p3, p3_ip, k]; /-> ⊢ ∏ x, √(π / (a + b)) * e1 (a * b / (a + b)) (p.ofLp x) (q.ofLp x) = √(π / (a + b)) ^ 3 * p3 (fun d => e1 (a * b / (a + b)) (p.ofLp d)) q -/ simp [p3, prod_mul_distrib]
lemma exSrc (H : Facts) : ∃ (E : Type) (_ : NormedAddCommGroup E) (_ : InnerProductSpace ℝ E) (S : ℕ → ℝ → Space → E), ∀ {j k a b} p q, SV j a → SV k b →
    inner ℝ (S j a p) (S k b q) = if j = k then sker j a b * e3 (smu j a b) p q else 0 := by
  have e (a p) : ∃ F : Lp ℝ 2 (volume : Measure Space), 0 < a → F =ᵐ[volume] e3 a p := by
    by_cases h : 0 < a
    --> h : 0 < a
    · have o := e3_ok h p
      --> o : Ok (e3 a p)
      have m : MemLp (e3 a p) 2 := (memLp_two_iff_integrable_sq o.i.1).2 (by simpa only [sq] using (o.mul o).i)
      exact ⟨m.toLp _, fun _ => m.coeFn_toLp⟩
    --> h : ¬0 < a
    · exact ⟨0, fun k => (h k).elim⟩
  choose F hF using e
  --> F : ℝ → Space → ↥(Lp ℝ 2 volume);  hF : ∀ (a : ℝ) (p : Space), 0 < a → ↑↑(F a p) =ᵐ[volume] e3 a p
  have i {a b} (ha : 0 < a) (hb : 0 < b) (p q) : inner ℝ (F a p) (F b q) = ip (e3 a p) (e3 b q) := by
    rw [L2.inner_def]; apply integral_congr_ae; filter_upwards [hF a p ha, hF b q hb] with x h k; /-> x : Space;  h : ↑↑(F a p) x = e3 a p x;  k : ↑↑(F b q) x = e3 b q x  ⊢ inner ℝ (↑↑(F a p) x) (↑↑(F b q) x) = e3 a p x * e3 b q x -/ simp [h, k, mul_comm]
  refine ⟨lp (fun _ : ℕ => Lp ℝ 2 (volume : Measure Space)) 2, inferInstance, inferInstance, fun j a p => lp.single 2 j ((√(√(ga fK j/π)/(a*(1/a - 1/(2*ga fK j))))^3/√(gc fK j)) • F (1/(1/a - 1/(2*ga fK j))) p), fun {j k a b} p q ⟨h,a0,a1⟩ ⟨_,b0,b1⟩ => ?_⟩
  --> j k : ℕ;  a b : ℝ;  p q : Space;  x✝¹ : SV j a;  x✝ : SV k b;  h : j < gn fK;  a0 : 0 < a
  --> a1 : a < 2 * ga fK j;  left✝ : k < gn fK;  b0 : 0 < b;  b1 : b < 2 * ga fK k
  --> ⊢ inner ℝ ((fun j a p => lp.single 2 j ((√(√(ga fK j / π) / (a * (1 / a - 1 / (2 * ga fK j)))) ^ 3 / √(gc fK j)) • F (1 / (1 / a - 1 / (2 * ga fK j))) p)) j a p) ((fun j a p => lp.single 2 j ((√(√(ga fK j / π) / (a * (1 / a - 1 / (2 * ga fK j)))) ^ 3 / √(gc fK j)) • F (1 / (1 / a - 1 / (2 * ga fK j))) p)) k b q) = …
  simp only [lp.inner_single_left, lp.single_apply]
  --> ⊢ inner ℝ … (Pi.single k ((√(√(ga fK k / π) / (b * (1 / b - 1 / (2 * ga fK k)))) ^ 3 / √(gc fK k)) • F (1 / (1 / b - 1 / (2 * ga fK k))) q) j) = …
  split_ifs with e
  --> e : j = k  ⊢ … = sker j a b * e3 (smu j a b) p q
  · subst e
    --> x✝ : SV j b;  b1 : b < 2 * ga fK j
    --> ⊢ inner ℝ … (Pi.single j ((√(√(ga fK j / π) / (b * (1 / b - 1 / (2 * ga fK j)))) ^ 3 / √(gc fK j)) • F (1 / (1 / b - 1 / (2 * ga fK j))) q) j) = sker j a b * e3 (smu j a b) p q
    obtain ⟨c0,k0⟩ := H.kpos j h
    --> c0 : 0 < gc fK j;  k0 : 0 < ga fK j
    have u0 := sub_pos.2 (one_div_lt_one_div_of_lt a0 a1)
    --> u0 : 0 < 1 / a - 1 / (2 * ga fK j)
    have v0 := sub_pos.2 (one_div_lt_one_div_of_lt b0 b1)
    --> v0 : 0 < 1 / b - 1 / (2 * ga fK j)
    have m : smu j a b = 1/((1/a - 1/(2*ga fK j)) + (1/b - 1/(2*ga fK j))) := by rw [smu]; congr 1; /-> ⊢ 1 / a + 1 / b - 1 / ga fK j = 1 / a - 1 / (2 * ga fK j) + (1 / b - 1 / (2 * ga fK j)) -/ ring
    rw [Pi.single_eq_same, sker, m]
    --> ⊢ inner ℝ … … = √(1 / (1 / a - 1 / (2 * ga fK j) + (1 / b - 1 / (2 * ga fK j))) * ga fK j / (a * b)) ^ 3 / gc fK j * e3 (1 / (1 / a - 1 / (2 * ga fK j) + (1 / b - 1 / (2 * ga fK j)))) p q
    generalize 1/a - 1/(2*ga fK j) = u at *
    --> u : ℝ;  u0 : 0 < u;  m : smu j a b = 1 / (u + (1 / b - 1 / (2 * ga fK j)))
    --> ⊢ inner ℝ ((√(√(ga fK j / π) / (a * u)) ^ 3 / √(gc fK j)) • F (1 / u) p) … = √(1 / (u + (1 / b - 1 / (2 * ga fK j))) * ga fK j / (a * b)) ^ 3 / gc fK j * e3 (1 / (u + (1 / b - 1 / (2 * ga fK j)))) p q
    generalize 1/b - 1/(2*ga fK j) = v at *
    --> v : ℝ;  v0 : 0 < v;  m : smu j a b = 1 / (u + v)
    --> ⊢ inner ℝ … ((√(√(ga fK j / π) / (b * v)) ^ 3 / √(gc fK j)) • F (1 / v) q) = √(1 / (u + v) * ga fK j / (a * b)) ^ 3 / gc fK j * e3 (1 / (u + v)) p q
    rw [real_inner_smul_left, real_inner_smul_right, i (by positivity) (by positivity), e3_ip (by positivity) (by positivity), show 1/u*(1/v)/(1/u+1/v) = 1/(u+v) by field_simp; /-> ⊢ u + v = v + u -/ ring]
    --> ⊢ √(√(ga fK j / π) / (a * u)) ^ 3 / √(gc fK j) * (√(√(ga fK j / π) / (b * v)) ^ 3 / √(gc fK j) * (√(π / (1 / u + 1 / v)) ^ 3 * e3 (1 / (u + v)) p q)) = …
    have s : √(1/(u+v) * ga fK j / (a*b)) = √(√(ga fK j/π)/(a*u)) * √(√(ga fK j/π)/(b*v)) * √(π/(1/u+1/v)) := by
      rw [← sqrt_mul (by positivity), ← sqrt_mul (by positivity), div_mul_div_comm (√_), mul_self_sqrt (by positivity)]; congr 1; field_simp; /-> ⊢ v + u = u + v -/ ring
    rw [s]; conv_rhs => rw [← mul_self_sqrt c0.le]
    --> ⊢ … = (√(√(ga fK j / π) / (a * u)) * √(√(ga fK j / π) / (b * v)) * √(π / (1 / u + 1 / v))) ^ 3 / (√(gc fK j) * √(gc fK j)) * e3 (1 / (u + v)) p q
    ring
  --> e : ¬j = k
  --> ⊢ inner ℝ ((√(√(ga fK j / π) / (a * (1 / a - 1 / (2 * ga fK j)))) ^ 3 / √(gc fK j)) • F (1 / (1 / a - 1 / (2 * ga fK j))) p) (Pi.single k ((√(√(ga fK k / π) / (b * (1 / b - 1 / (2 * ga fK k)))) ^ 3 / √(gc fK k)) • F (1 / (1 / b - 1 / (2 * ga fK k))) q) j) = 0
  · rw [Pi.single_eq_of_ne e, inner_zero_right]
def XR (a : ℕ) : Space := !₂[xR a 0, xR a 1, xR a 2]
def xe (a : ℕ) := e3 (xa a) (XR a)
lemma xa0 (a) : 0 ≤ xa a := by unfold xa; split_ifs; /-> h✝ : a < nX  ⊢ 0 ≤ ga fK (xj a) -/ exacts [ga0 _ _, le_rfl]
lemma xe_bd (a) : Bd (xe a) := e3_bd (xa0 a) _
def FF (k : ℕ) (x : Space) := ∑ a ∈ range nX, xA k a * (gc fK (xj a) * xe a x)
lemma FF_bd (k) : Bd (FF k) := Bd.sum _ fun a => (Bd.const _).mul ((Bd.const _).mul (xe_bd a))
def ch (p : ℕ) := lc nC (cC p) ph
lemma ch_ok (p) : Ok (ch p) := Ok.lc ph_ok _ _
lemma ch_ip (p q) : ip (ch p) (ch q) = So p q := by rw [ch, ch, ip_lc2 ph_ok ph_ok]; /-> ⊢ ∑ i ∈ range nC, ∑ j ∈ range nC, cC p i * ip (ph i) (ph j) * cC q j = So p q -/ simp only [PS_eq, So, Sp]
def sig (t : ℕ) (p x : Space) := ∑ c ∈ range 3, (GG (tf c 4)).at (Rn c) x + (GG (tf t 4)).at p x
lemma sig_bd (t p) : Bd (sig t p) := (Bd.sum _ fun _ => GS.bd _ _).add (GS.bd _ _)
def sig2 (t : ℕ) (p : Space) := ∑ c ∈ range 3, ∑ e ∈ range 3, crs (tf c 4) (tf e 4) (r2 (Rn c) (Rn e)) + 2 * ∑ c ∈ range 3, crs (tf c 4) (tf t 4) (r2 (Rn c) p) + crs (tf t 4) (tf t 4) 0
def S4 (f : ℕ → ℕ → ℕ → ℕ → ℝ) := ∑ p ∈ range nO, ∑ q ∈ range nO, ∑ r ∈ range nO, ∑ s ∈ range nO, f p q r s
def FS.c4 (F : FS) (p q r s : ℕ) := F.G (ch p) (ch q) (ch r) (ch s)
def FS.g2 (F : FS) (p q : ℕ) := F.g (ch p) (ch q)
def FS.yv (F : FS) := ∑ k ∈ range nY, ∑ p ∈ range nO, ∑ q ∈ range nO, yY k p q * F.g (ch q) fun x => FF k x * ch p x
lemma r2_self (x) : r2 x x = 0 := by simp [r2]
lemma smoothH (H : Facts) (F : FS) {t} (ht : t < nTy) (p) : 2 * F.V1 (sig t p) - sig2 t p - 12 * gv fK 0 + (2 * F.yv - 2 * S4 fun p q r s => YY p q r s * (F.c4 q r p s + So p r * F.g2 q s)) ≤ F.V2 (GG fK).at := by
  obtain ⟨E,_,_,S,h⟩ := exSrc H
  --> E : Type;  w✝¹ : NormedAddCommGroup E;  w✝ : InnerProductSpace ℝ E;  S : ℕ → ℝ → Space → E
  --> h : ∀ {j k : ℕ} {a b : ℝ} (p q : Space), SV j a → SV k b → inner ℝ (S j a p) (S k b q) = if j = k then sker j a b * e3 (smu j a b) p q else 0
  have v {j} (l : j < gn fK) : SV j (ga fK j) := by have := (H.kpos j l).2; /-> this : 0 < ga fK j -/ exact ⟨l, this, by linarith⟩
  have h2 {j a k} (s : SV j a) (l : k < gn fK) (p q) : inner ℝ (S j a p) (gc fK k • S k (ga fK k) q) = if j = k then e3 a p q else 0 := by
    rw [real_inner_smul_right, h p q s (v l)]; split_ifs with e
    --> e : j = k  ⊢ gc fK k * (sker j a (ga fK k) * e3 (smu j a (ga fK k)) p q) = e3 a p q
    · subst e; have m : smu j a (ga fK j) = a := by simp [smu]
      --> l : j < gn fK  ⊢ gc fK j * (sker j a (ga fK j) * e3 (smu j a (ga fK j)) p q) = e3 a p q
      obtain ⟨c,d⟩ := H.kpos j l
      --> c : 0 < gc fK j;  d : 0 < ga fK j
      rw [sker, m, div_self (mul_pos s.2.1 d).ne', sqrt_one]; /-> ⊢ gc fK j * (1 ^ 3 / gc fK j * e3 a p q) = e3 a p q -/ field_simp
    --> e : ¬j = k  ⊢ gc fK k * 0 = 0
    · simp
  let P (x) := ∑ j ∈ range (gn fK), gc fK j • S j (ga fK j) x
  have hP {j a} (s : SV j a) (p x) : inner ℝ (S j a p) (P x) = e3 a p x := by
    rw [inner_sum, sum_congr rfl fun k l => h2 s (mem_range.1 l) p x]; /-> ⊢ (∑ k ∈ range (gn fK), if j = k then e3 a p x else 0) = e3 a p x -/ simp [s.1]
  have pp (x y) : inner ℝ (P x) (P y) = (GG fK).at x y := by
    rw [sum_inner]; /-> ⊢ ∑ i ∈ range (gn fK), inner ℝ (gc fK i • S i (ga fK i) x) (P y) = (GG fK).at x y -/ exact sum_congr rfl fun j l => by rw [real_inner_smul_left, hP (v (mem_range.1 l))]; /-> j : ℕ;  l : j ∈ range (gn fK)  ⊢ gc fK j * e3 (ga fK j) x y = (GG fK).c j * rexp (-((GG fK).a j * r2 x y)) -/ rfl
  let σ (t p) := ∑ g ∈ range (gn (tf t 4)), gc (tf t 4) g • S (gj (tf t 4) g) (ga (tf t 4) g) p
  have sv {t g} (l : t < nTy) (m : g ∈ range (gn (tf t 4))) : SV (gj (tf t 4) g) (ga (tf t 4) g) := have k := H.src.2 t l g (mem_range.1 m); ⟨k.1, k.2.2⟩
  have sp {t} (l : t < nTy) (p x) : inner ℝ (σ t p) (P x) = (GG (tf t 4)).at p x := by
    rw [sum_inner]; /-> ⊢ ∑ i ∈ range (gn (tf t 4)), inner ℝ (gc (tf t 4) i • S (gj (tf t 4) i) (ga (tf t 4) i) p) (P x) = (GG (tf t 4)).at p x -/ exact sum_congr rfl fun j m => by rw [real_inner_smul_left, hP (sv l m)]; /-> j : ℕ;  m : j ∈ range (gn (tf t 4))  ⊢ gc (tf t 4) j * e3 (ga (tf t 4) j) p x = (GG (tf t 4)).c j * rexp (-((GG (tf t 4)).a j * r2 p x)) -/ rfl
  have ss {t u} (l : t < nTy) (m : u < nTy) (p q) : inner ℝ (σ t p) (σ u q) = crs (tf t 4) (tf u 4) (r2 p q) := by
    rw [sum_inner]; refine sum_congr rfl fun j a => ?_
    --> j : ℕ;  a : j ∈ range (gn (tf t 4))
    --> ⊢ inner ℝ (gc (tf t 4) j • S (gj (tf t 4) j) (ga (tf t 4) j) p) (σ u q) = ∑ k ∈ range (gn (tf u 4)), if gj (tf t 4) j = gj (tf u 4) k then gc (tf t 4) j * gc (tf u 4) k * sker (gj (tf t 4) j) (ga (tf t 4) j) (ga (tf u 4) k) * rexp (-(smu (gj (tf t 4) j) (ga (tf t 4) j) (ga (tf u 4) k) * r2 p q)) else 0
    rw [inner_sum]; refine sum_congr rfl fun k b => ?_
    --> k : ℕ;  b : k ∈ range (gn (tf u 4))
    --> ⊢ inner ℝ … (gc (tf u 4) k • S (gj (tf u 4) k) (ga (tf u 4) k) q) = …
    rw [real_inner_smul_left, real_inner_smul_right, h p q (sv l a) (sv m b), e3]; /-> ⊢ gc (tf t 4) j * (gc (tf u 4) k * if gj (tf t 4) j = gj (tf u 4) k then … * … else 0) = if gj (tf t 4) j = gj (tf u 4) k then gc (tf t 4) j * gc (tf u 4) k * sker (gj (tf t 4) j) (ga (tf t 4) j) (ga (tf u 4) k) * rexp (-(smu (gj (tf t 4) j) (ga (tf t 4) j) (ga (tf u 4) k) * r2 p q)) else 0 -/ split_ifs <;> ring
  clear_value σ P
  have c3 {c} (l : c ∈ range 3) : c < nTy := (mem_range.1 l).trans_le H.src.1
  have s1 (x) : inner ℝ (∑ c ∈ range 3, σ c (Rn c) + σ t p) (P x) = sig t p x := by
    rw [inner_add_left, sum_inner, sp ht, sum_congr rfl fun c l => sp (c3 l) _ _]; /-> ⊢ ∑ c ∈ range 3, (GG (tf c 4)).at (Rn c) x + (GG (tf t 4)).at p x = sig t p x -/ rfl
  have s2 : inner ℝ (∑ c ∈ range 3, σ c (Rn c) + σ t p) (∑ c ∈ range 3, σ c (Rn c) + σ t p) = sig2 t p := by
    rw [real_inner_add_add_self, ss ht ht, r2_self, sum_inner, sum_inner, sum_congr rfl fun c l => ss (c3 l) ht (Rn c) p, sig2]
    --> ⊢ ∑ i ∈ range 3, inner ℝ (σ i (Rn i)) (∑ c ∈ range 3, σ c (Rn c)) + 2 * ∑ c ∈ range 3, crs (tf c 4) (tf t 4) (r2 (Rn c) p) + crs (tf t 4) (tf t 4) 0 = ∑ c ∈ range 3, ∑ e ∈ range 3, crs (tf c 4) (tf e 4) (r2 (Rn c) (Rn e)) + 2 * ∑ c ∈ range 3, crs (tf c 4) (tf t 4) (r2 (Rn c) p) + crs (tf t 4) (tf t 4) 0
    congr 2; /-> ⊢ ∑ i ∈ range 3, inner ℝ (σ i (Rn i)) (∑ c ∈ range 3, σ c (Rn c)) = ∑ c ∈ range 3, ∑ e ∈ range 3, crs (tf c 4) (tf e 4) (r2 (Rn c) (Rn e)) -/ exact sum_congr rfl fun c l => by rw [inner_sum]; /-> c : ℕ;  l : c ∈ range 3  ⊢ ∑ i ∈ range 3, inner ℝ (σ c (Rn c)) (σ i (Rn i)) = ∑ e ∈ range 3, crs (tf c 4) (tf e 4) (r2 (Rn c) (Rn e)) -/ exact sum_congr rfl fun e m => ss (c3 l) (c3 m) _ _
  let X (a) := gc fK (xj a) • S (xj a) (ga fK (xj a)) (XR a)
  have xx {a b} (l : a < nX) (m : b < nX) : inner ℝ (X a) (X b) = xG a b := by
    rw [real_inner_smul_left, h2 (v (H.xj.2 a l)) (H.xj.2 b m), xG, xa, if_pos l, xd, sum3]; /-> ⊢ (gc fK (xj a) * if xj a = xj b then e3 (ga fK (xj a)) (XR a) (XR b) else 0) = if xj a = xj b then gc fK (xj a) * rexp (-(ga fK (xj a) * ((xR b 0 - xR a 0) ^ 2 + (xR b 1 - xR a 1) ^ 2 + (xR b 2 - xR a 2) ^ 2))) else 0 -/ simp [e3, r2, Fin.sum_univ_three, XR]
  let f (k) := ∑ a ∈ range nX, xA k a • X a
  have fp (k x) : inner ℝ (f k) (P x) = FF k x := by
    rw [sum_inner]; refine sum_congr rfl fun a l => ?_; rw [mem_range] at l
    --> a : ℕ;  l : a < nX  ⊢ inner ℝ (xA k a • X a) (P x) = xA k a * (gc fK (xj a) * xe a x)
    rw [real_inner_smul_left, real_inner_smul_left, hP (v (H.xj.2 a l)), xe, xa, if_pos l]
  clear_value X
  have ff (i j) : ∑ k ∈ range nX, xA i k * ∑ l ∈ range nX, xG k l * xA j l = inner ℝ (f i) (f j) := by
    rw [sum_inner]; refine sum_congr rfl fun a l => ?_
    --> a : ℕ;  l : a ∈ range nX  ⊢ xA i a * ∑ l ∈ range nX, xG a l * xA j l = inner ℝ (xA i a • X a) (f j)
    rw [real_inner_smul_left, inner_sum]; congr 1; /-> ⊢ ∑ l ∈ range nX, xG a l * xA j l = ∑ i ∈ range nX, inner ℝ (X a) (xA j i • X i) -/ exact sum_congr rfl fun b m => by rw [real_inner_smul_right, xx (mem_range.1 l) (mem_range.1 m), mul_comm]
  clear_value f
  have := F.smooth P (∑ c ∈ range 3, σ c (Rn c) + σ t p) f nY (gv fK 0) (by simp only [pp]; exact GS.bd2 _) (fun x => by rw [pp, GS.at, r2_self]; rfl) (by simp only [s1]; exact sig_bd _ _) (by simp only [fp]; exact FF_bd) (fun c => by
    --> c : ℕ → ℝ
    --> ⊢ inner ℝ (∑ k ∈ range nY, c k • f k) (∑ k ∈ range nY, c k • f k) ≤ ∑ k ∈ range nY, c k * c k
    have := psd_qf H.xa c
    --> this : 0 ≤ qf nY (fun i j => (if i = j then 1.0 else 0.0) - ∑ k ∈ range nX, xA i k * ∑ l ∈ range nX, xG k l * xA j l) c
    rw [show (1.0:ℝ) = 1 by norm_num, show (0.0:ℝ) = 0 by norm_num, qf_sub, qf_diag _ fun _ => 1, sub_nonneg] at this
    --> this : qf nY (fun i j => ∑ k ∈ range nX, xA i k * ∑ l ∈ range nX, xG k l * xA j l) c ≤ ∑ i ∈ range nY, 1 * c i ^ 2
    simp only [ff, one_mul, sq] at this
    --> this : qf nY (fun i j => inner ℝ (f i) (f j)) c ≤ ∑ x ∈ range nY, c x * c x
    refine le_of_eq_of_le ?_ this
    --> ⊢ inner ℝ (∑ k ∈ range nY, c k • f k) (∑ k ∈ range nY, c k • f k) = qf nY (fun i j => inner ℝ (f i) (f j)) c
    rw [sum_inner]; simp only [inner_sum, real_inner_smul_left, real_inner_smul_right, qf]; scg; ring) (range nO) ch_ok (fun k u => yY k u.1 u.2) fun k l p a q b => (H.y k l p (mem_range.1 a) q (mem_range.1 b)).1
  simp only [pp, s1, s2, fp, sum_product, ch_ip] at this
  --> this : (2 * F.V1 fun x => sig t p x) - sig2 t p - 12 * gv fK 0 + ∑ x ∈ range nY, ((2 * ∑ x_1 ∈ range nO, ∑ x_2 ∈ range nO, yY x x_1 x_2 * F.g (ch x_2) fun x_3 => FF x x_3 * ch x_1 x_3) - ∑ x_1 ∈ range nO, ∑ x_2 ∈ range nO, ∑ x_3 ∈ range nO, ∑ x_4 ∈ range nO, yY x x_1 x_2 * yY x x_3 x_4 * (F.G (ch x_2) (ch x_3) (ch x_1) (ch x_4) + So x_1 x_3 * F.g (ch x_2) (ch x_4))) ≤ F.V2 fun x y => (GG fK).at x y
  refine le_of_eq_of_le (congrArg₂ _ rfl ?_) this
  --> ⊢ … = ∑ x ∈ range nY, ((2 * ∑ x_1 ∈ range nO, ∑ x_2 ∈ range nO, yY x x_1 x_2 * F.g (ch x_2) fun x_3 => FF x x_3 * ch x_1 x_3) - ∑ x_1 ∈ range nO, ∑ x_2 ∈ range nO, ∑ x_3 ∈ range nO, ∑ x_4 ∈ range nO, yY x x_1 x_2 * yY x x_3 x_4 * (F.G (ch x_2) (ch x_3) (ch x_1) (ch x_4) + So x_1 x_3 * F.g (ch x_2) (ch x_4)))
  rw [sum_sub_distrib, ← mul_sum]; refine congrArg₂ _ rfl ?_
  --> ⊢ (2 * …) = ∑ x ∈ range nY, …
  simp only [S4, mul_sum]; symm
  --> ⊢ … = ∑ x ∈ range nO, ∑ x_1 ∈ range nO, ∑ x_2 ∈ range nO, ∑ i ∈ range nO, 2 * (YY x x_1 x_2 i * (F.c4 x_1 x_2 x i + So x x_2 * F.g2 x_1 i))
  rw [sum_comm]; refine sum_congr rfl fun p a => ?_
  --> s1 : ∀ (x : Space), inner ℝ (∑ c ∈ range 3, σ c (Rn c) + σ t p✝) (P x) = sig t p✝ x
  --> s2 : inner ℝ (∑ c ∈ range 3, σ c (Rn c) + σ t p✝) (∑ c ∈ range 3, σ c (Rn c) + σ t p✝) = sig2 t p✝
  --> this : (2 * F.V1 fun x => sig t p✝ x) - sig2 t p✝ - 12 * gv fK 0 + … ≤ F.V2 fun x y => (GG fK).at x y
  --> p : ℕ;  a : p ∈ range nO
  --> ⊢ ∑ x ∈ range nY, ∑ x_1 ∈ range nO, ∑ x_2 ∈ range nO, ∑ x_3 ∈ range nO, yY x p x_1 * yY x x_2 x_3 * (F.G (ch x_1) (ch x_2) (ch p) (ch x_3) + So p x_2 * F.g (ch x_1) (ch x_3)) = ∑ x ∈ range nO, ∑ x_1 ∈ range nO, ∑ i ∈ range nO, 2 * (YY p x x_1 i * (F.c4 x x_1 p i + So p x_1 * F.g2 x i))
  rw [sum_comm]; refine sum_congr rfl fun q b => ?_
  --> q : ℕ;  b : q ∈ range nO
  --> ⊢ ∑ x ∈ range nY, ∑ x_1 ∈ range nO, ∑ x_2 ∈ range nO, yY x p q * yY x x_1 x_2 * (F.G (ch q) (ch x_1) (ch p) (ch x_2) + So p x_1 * F.g (ch q) (ch x_2)) = ∑ x ∈ range nO, ∑ i ∈ range nO, 2 * (YY p q x i * (F.c4 q x p i + So p x * F.g2 q i))
  rw [sum_comm]; refine sum_congr rfl fun r c => ?_
  --> r : ℕ;  c : r ∈ range nO
  --> ⊢ ∑ x ∈ range nY, ∑ x_1 ∈ range nO, yY x p q * yY x r x_1 * (F.G (ch q) (ch r) (ch p) (ch x_1) + So p r * F.g (ch q) (ch x_1)) = ∑ i ∈ range nO, 2 * (YY p q r i * (F.c4 q r p i + So p r * F.g2 q i))
  rw [sum_comm]; refine sum_congr rfl fun s d => ?_
  --> s : ℕ;  d : s ∈ range nO
  --> ⊢ ∑ x ∈ range nY, yY x p q * yY x r s * (F.G (ch q) (ch r) (ch p) (ch s) + So p r * F.g (ch q) (ch s)) = 2 * (YY p q r s * (F.c4 q r p s + So p r * F.g2 q s))
  rw [← sum_mul, ← mul_assoc]; refine congrArg₂ _ ?_ rfl
  --> ⊢ ∑ i ∈ range nY, yY i p q * yY i r s = 2 * YY p q r s
  rw [YY]; split_ifs with e
  --> e : blk p q < 4 ∧ blk r s = blk p q
  --> ⊢ ∑ i ∈ range nY, yY i p q * yY i r s = 2 * ((∑ i ∈ range nY, yY i p q * yY i r s) / 2)
  · ring
  --> e : ¬(blk p q < 4 ∧ blk r s = blk p q)  ⊢ ∑ i ∈ range nY, yY i p q * yY i r s = 2 * 0
  · rw [mul_zero]; refine sum_eq_zero fun k l => ?_; rw [mem_range] at a b c d l
    --> a : p < nO;  b : q < nO;  c : r < nO;  d : s < nO;  k : ℕ;  l : k < nY  ⊢ yY k p q * yY k r s = 0
    rcases (H.y k l p a q b).2 with x | x; /-> x : yY k p q = 0 -/ · simp [x]
    --> x : blk p q = yb k ∧ yb k < 4
    rcases (H.y k l r c s d).2 with y | y; /-> y : yY k r s = 0 -/ · simp [y]
    --> y : blk r s = yb k ∧ yb k < 4
    omega
lemma sw4 {α β γ δ} (A : Finset α) (B : Finset β) (C : Finset γ) (E : Finset δ) (f : α → β → γ → δ → ℝ) : ∑ a ∈ A, ∑ b ∈ B, ∑ c ∈ C, ∑ d ∈ E, f a b c d = ∑ c ∈ C, ∑ d ∈ E, ∑ a ∈ A, ∑ b ∈ B, f a b c d := by
  simpa only [sum_product] using sum_comm (s := A ×ˢ B) (t := C ×ˢ E) (f := fun u v => f u.1 u.2 v.1 v.2)
lemma Vf_s2 {α} [MeasureSpace α] {w : α → ℝ} {f : ℕ → ℕ → α → ℝ} (b : Bd w) (o : ∀ i j, Ok (f i j)) (A B) (c e : ℕ → ℕ → ℝ) :
    Vf w (fun x => ∑ i ∈ A, ∑ j ∈ B, c i j * f i j x) (fun x => ∑ i ∈ A, ∑ j ∈ B, e i j * f i j x) = ∑ i ∈ A, ∑ j ∈ B, c i j * ∑ k ∈ A, ∑ l ∈ B, Vf w (f i j) (f k l) * e k l := by
  have := Vf_sum2 b (fun u : ℕ × ℕ => (o u.1 u.2).cm (c u.1 u.2)) (fun u : ℕ × ℕ => (o u.1 u.2).cm (e u.1 u.2)) (A ×ˢ B) (A ×ˢ B)
  --> this : (Vf w (fun x => ∑ i ∈ A ×ˢ B, c i.1 i.2 * f i.1 i.2 x) fun x => ∑ i ∈ A ×ˢ B, e i.1 i.2 * f i.1 i.2 x) = ∑ i ∈ A ×ˢ B, ∑ j ∈ A ×ˢ B, Vf w (fun x => c i.1 i.2 * f i.1 i.2 x) fun x => e j.1 j.2 * f j.1 j.2 x
  simp only [sum_product] at this
  --> this : (Vf w (fun x => ∑ x_1 ∈ A, ∑ x_2 ∈ B, c x_1 x_2 * f x_1 x_2 x) fun x => ∑ x_1 ∈ A, ∑ x_2 ∈ B, e x_1 x_2 * f x_1 x_2 x) = ∑ x ∈ A, ∑ x_1 ∈ B, ∑ x_2 ∈ A, ∑ x_3 ∈ B, Vf w (fun x_4 => c x x_1 * f x x_1 x_4) fun x => e x_2 x_3 * f x_2 x_3 x
  rw [this]; simp only [mul_sum]; scg
  --> x✝⁷ : ℕ;  x✝⁶ : x✝⁷ ∈ A;  x✝⁵ : ℕ;  x✝⁴ : x✝⁵ ∈ B;  x✝³ : ℕ;  x✝² : x✝³ ∈ A;  x✝¹ : ℕ;  x✝ : x✝¹ ∈ B
  --> ⊢ (Vf w (fun x => c x✝⁷ x✝⁵ * f x✝⁷ x✝⁵ x) fun x => e x✝³ x✝¹ * f x✝³ x✝¹ x) = c x✝⁷ x✝⁵ * (Vf w (f x✝⁷ x✝⁵) (f x✝³ x✝¹) * e x✝³ x✝¹)
  simp only [Vf, ← integral_const_mul, ← integral_mul_const]; congr 1; funext x; /-> x : α  ⊢ w x * (c x✝⁷ x✝⁵ * f x✝⁷ x✝⁵ x * (e x✝³ x✝¹ * f x✝³ x✝¹ x)) = c x✝⁷ x✝⁵ * (w x * (f x✝⁷ x✝⁵ x * f x✝³ x✝¹ x) * e x✝³ x✝¹) -/ ring
lemma shortH (H : Facts) (F : FS) {w} (b : Bd2 w) (h : ∀ x y, 0 < w x y ∧ 1 ≤ w x y * (GG fW).at x y) : 2 * S4 (fun p q r s => (Tt p q r s - Tz p q r s) * F.c4 p q r s) ≤ F.V2 w := by
  refine le_of_eq_of_le ?_ (F.short b (GG fW).bd2 h (range nO ×ˢ range nO) (range nF ×ˢ range nF) (fun u => ch_ok u.1) (fun u => ch_ok u.2) (fun u => ch_ok u.1) (fun u => ch_ok u.2) fun k u => Uu k.1 k.2 u.1 u.2)
  have e (a b x y) : ∑ p ∈ range nO, ∑ q ∈ range nO, Uu a b p q * (ch q x * ch p y) = ∑ i ∈ range nC, ∑ j ∈ range nC, U2 a b i j * (ph j x * ph i y) := by
    simp only [U2, U1, sum_mul]; rw [sw4 (range nC)]; refine sum_congr rfl fun p _ => sum_congr rfl fun q _ => ?_
    --> p : ℕ;  x✝¹ : p ∈ range nO;  q : ℕ;  x✝ : q ∈ range nO
    --> ⊢ Uu a b p q * (ch q x * ch p y) = ∑ a_1 ∈ range nC, ∑ b_1 ∈ range nC, Uu a b p q * cC q b_1 * cC p a_1 * (ph b_1 x * ph a_1 y)
    simp only [ch, lc]; rw [mul_comm (∑ _ ∈ _, _), sum_mul_sum]; simp only [mul_sum]; scg; /-> x✝² : x✝³ ∈ range nC;  x✝ : x✝¹ ∈ range nC  ⊢ Uu a b p q * (cC p x✝³ * ph x✝³ y * (cC q x✝¹ * ph x✝¹ x)) = Uu a b p q * cC q x✝¹ * cC p x✝³ * (ph x✝¹ x * ph x✝³ y) -/ ring
  have o (i j) : Ok fun z : Space × Space => ph j z.1 * ph i z.2 := (ph_ok j).ten (ph_ok i)
  simp only [sum_product, e, Vf_s2 (GG fW).bd2 o]
  have t (f : ℕ → ℕ → ℝ) : ∑ a ∈ range nO, ∑ b ∈ range nO, (if a < nF ∧ b < nF then f a b else 0) = ∑ a ∈ range nF, ∑ b ∈ range nF, f a b := by
    have : (range nO).filter (· < nF) = range nF := by have := H.d.1; ext; simp; /-> this : nF ≤ nO;  a✝ : ℕ  ⊢ a✝ < nF → a✝ < nO -/ omega
    simp only [← this, sum_filter, ite_and, sum_ite_irrel, sum_const_zero]
  have k : S4 (fun p q r s => (Tt p q r s - Tz p q r s) * F.c4 p q r s) = ∑ a ∈ range nF, ∑ b ∈ range nF, (∑ c ∈ range nO, ∑ d ∈ range nO, Uu a b c d * F.c4 a b c d - 1/2 * ∑ c ∈ range nF, ∑ d ∈ range nF, U4 a b c d * F.c4 a b c d) := by
    rw [← t]; refine sum_congr rfl fun p _ => sum_congr rfl fun q _ => ?_
    --> p : ℕ;  x✝¹ : p ∈ range nO;  q : ℕ;  x✝ : q ∈ range nO
    --> ⊢ ∑ r ∈ range nO, ∑ s ∈ range nO, (fun p q r s => …) p q r s = if p < nF ∧ q < nF then ∑ c ∈ range nO, ∑ d ∈ range nO, Uu p q c d * F.c4 p q c d - 1 / 2 * ∑ c ∈ range nF, ∑ d ∈ range nF, U4 p q c d * F.c4 p q c d else 0
    by_cases l : p < nF ∧ q < nF
    --> l : p < nF ∧ q < nF
    · rw [← t]; simp only [Tt, if_pos l, mul_sum, ← sum_sub_distrib]; scg; /-> x✝² : x✝³ ∈ range nO;  x✝ : x✝¹ ∈ range nO  ⊢ ((Tz p q x✝³ x✝¹ + Uu p q x✝³ x✝¹ - if x✝³ < nF ∧ x✝¹ < nF then U4 p q x✝³ x✝¹ / 2 else 0) - Tz p q x✝³ x✝¹) * F.c4 p q x✝³ x✝¹ = Uu p q x✝³ x✝¹ * F.c4 p q x✝³ x✝¹ - 1 / 2 * if x✝³ < nF ∧ x✝¹ < nF then U4 p q x✝³ x✝¹ * F.c4 p q x✝³ x✝¹ else 0 -/ split_ifs <;> ring
    --> l : ¬(p < nF ∧ q < nF)
    · simp only [Tt, if_neg l, sub_self, zero_mul, sum_const_zero]
  rw [k]; simp only [sum_sub_distrib, ← mul_sum]; rw [mul_sub, ← mul_assoc, show (2:ℝ)*(1/2) = 1 by norm_num, one_mul]
  refine congrArg₂ _ rfl (sum_congr rfl fun a _ => sum_congr rfl fun b _ => sum_congr rfl fun c hc => sum_congr rfl fun d hd => congrArg₂ _ (sum_congr rfl fun i hi => sum_congr rfl fun j hj => congrArg₂ _ rfl ?_) rfl)
  --> a : ℕ;  x✝¹ : a ∈ range nF;  b : ℕ;  x✝ : b ∈ range nF;  c : ℕ;  hc : c ∈ range nF;  d : ℕ
  --> hd : d ∈ range nF;  i : ℕ;  hi : i ∈ range nC;  j : ℕ;  hj : j ∈ range nC
  --> ⊢ U3 i j c d = ∑ x ∈ range nC, ∑ x_1 ∈ range nC, (Vf (fun z => (GG fW).at z.1 z.2) (fun z => ph j z.1 * ph i z.2) fun z => ph x_1 z.1 * ph x z.2) * U2 c d x x_1
  have : U3 i j c d = ∑ k ∈ range nC, ∑ l ∈ range nC, if psy i j = blk c d then (if psy k l = blk c d then EWc (tri j l) (tri i k) * U2 c d k l else 0) else 0 := by simp only [U3, sum_ite_irrel, sum_const_zero]
  rw [this]; refine sum_congr rfl fun k hk => sum_congr rfl fun l hl => ?_
  --> k : ℕ;  hk : k ∈ range nC;  l : ℕ;  hl : l ∈ range nC
  --> ⊢ (if psy i j = blk c d then if psy k l = blk c d then EWc (tri j l) (tri i k) * U2 c d k l else 0 else 0) = (Vf (fun z => (GG fW).at z.1 z.2) (fun z => ph j z.1 * ph i z.2) fun z => ph l z.1 * ph k z.2) * U2 c d k l
  rw [mem_range] at hc hd hi hj hk hl
  --> hc : c < nF;  hd : d < nF;  hi : i < nC;  hj : j < nC;  hk : k < nC;  hl : l < nC
  have : Vf (fun z : Space × Space => (GG fW).at z.1 z.2) (fun z => ph j z.1 * ph i z.2) (fun z => ph l z.1 * ph k z.2) = EWc (tri j l) (tri i k) := by
    rw [← eric H hj hl hi hk, Kf, Vf]; congr 1; funext z; /-> z : Space × Space  ⊢ (GG fW).at z.1 z.2 * (ph j z.1 * ph i z.2 * (ph l z.1 * ph k z.2)) = (GG fW).at z.1 z.2 * (ph j z.1 * ph l z.1 * (ph i z.2 * ph k z.2)) -/ ring
  rw [this]
  --> ⊢ … = EWc (tri j l) (tri i k) * U2 c d k l
  rcases H.usy c hc d hd k hk l hl with x | x
  --> x : psy k l = blk c d
  · rcases H.wsy i hi j hj k hk l hl with y | y <;> simp [x, y]
  --> x : U2 c d k l = 0
  · simp [x]
abbrev R4 := ℕ → ℕ → ℕ → ℕ → ℝ
lemma S4_add (f g : R4) : S4 f + S4 g = S4 fun p q r s => f p q r s + g p q r s := by simp only [S4, sum_add_distrib]
lemma S4_le {f g : R4} (h : ∀ p < nO, ∀ q < nO, ∀ r < nO, ∀ s < nO, f p q r s ≤ g p q r s) : S4 f ≤ S4 g :=
  sum_le_sum fun p a => sum_le_sum fun q b => sum_le_sum fun r c => sum_le_sum fun s d => h p (mem_range.1 a) q (mem_range.1 b) r (mem_range.1 c) s (mem_range.1 d)
lemma s12 (f : R4) : S4 f = S4 fun p q r s => f q p r s := sum_comm
lemma s23 (f : R4) : S4 f = S4 fun p q r s => f p r q s := sum_congr rfl fun _ _ => sum_comm
lemma s34 (f : R4) : S4 f = S4 fun p q r s => f p q s r := sum_congr rfl fun _ _ => sum_congr rfl fun _ _ => sum_comm
lemma s13 (f : R4) : S4 f = S4 fun p q r s => f r s p q := sw4 _ _ _ _ _
def P4 (Z : R4) := ∀ x : ℕ → ℕ → ℝ, 0 ≤ S4 fun p q r s => Z p q r s * (x p q * x r s)
def Ps (m : R4) := ∀ Z, P4 Z → 0 ≤ S4 fun p q r s => Z p q r s * m p q r s
lemma Ps.hb {n} {Φ : ℕ → ℕ → Wv n} {m : R4} (h : ∀ p q r s, HB (fun v => Φ p q v * Φ r s v) (m p q r s)) : Ps m := fun Z z =>
  (HB.sum _ fun p => HB.sum _ fun q => HB.sum _ fun r => HB.sum _ fun s => (h p q r s).cm (Z p q r s)).pos fun v => z fun p q => Φ p q v
lemma Ps.bf {n} {Φ : ℕ → ℕ → Wv n} (h : ∀ p q, Ok (Φ p q)) : Ps fun p q r s => BF (Φ p q) (Φ r s) := Ps.hb fun p q r s => (h p q).hb (h r s)
lemma Ps.add {m n} (h : Ps m) (k : Ps n) : Ps fun p q r s => m p q r s + n p q r s := fun Z z => by
  --> ⊢ 0 ≤ S4 fun p q r s => Z p q r s * (fun p q r s => m p q r s + n p q r s) p q r s
  simpa only [S4_add, mul_add] using add_nonneg (h Z z) (k Z z)
lemma Ps.cg {m n : R4} (h : Ps m) (k : ∀ p q r s, m p q r s = n p q r s) : Ps n := by simpa only [Ps, k] using h
lemma blkP (H : Facts) (M : ℕ → ℕ → ℕ → ℝ) (h : ∀ b < 4, ∀ x, 0 ≤ qf (bsz b) (M b) x) : P4 fun p q r s => if blk p q < 4 ∧ blk r s = blk p q then M (blk p q) (bix p q) (bix r s) else 0 := fun x => by
  --> ⊢ 0 ≤ S4 fun p q r s => (fun p q r s => if blk p q < 4 ∧ blk r s = blk p q then M (blk p q) (bix p q) (bix r s) else 0) p q r s * (x p q * x r s)
  let y (b p q i) := if blk p q = b then (if bix p q = i then x p q else 0) else 0
  have e (b) : qf (bsz b) (M b) (fun i => ∑ p ∈ range nO, ∑ q ∈ range nO, y b p q i) = S4 fun p q r s => ∑ i ∈ range (bsz b), ∑ j ∈ range (bsz b), y b p q i * M b i j * y b r s j := by
    simp only [qf, sum_mul]; simp only [mul_sum]; rw [sw4]; /-> ⊢ ∑ c ∈ range nO, ∑ d ∈ range nO, ∑ a ∈ range (bsz b), ∑ b_1 ∈ range (bsz b), ∑ x ∈ range nO, ∑ i ∈ range nO, y b c d a * M b a b_1 * y b x i b_1 = … -/ exact sum_congr rfl fun _ _ => sum_congr rfl fun _ _ => sw4 _ _ _ _ _
  refine (sum_nonneg fun b l => (h b (mem_range.1 l) _).trans_eq (e b)).trans_eq ?_
  --> ⊢ (∑ i ∈ range 4, S4 fun p q r s => ∑ i_1 ∈ range (bsz i), ∑ j ∈ range (bsz i), y i p q i_1 * M i i_1 j * y i r s j) = …
  simp only [S4]
  --> ⊢ ∑ i ∈ range 4, ∑ x ∈ range nO, ∑ x_1 ∈ range nO, ∑ x_2 ∈ range nO, ∑ x_3 ∈ range nO, ∑ i_1 ∈ range (bsz i), ∑ j ∈ range (bsz i), y i x x_1 i_1 * M i i_1 j * y i x_2 x_3 j = ∑ x_1 ∈ range nO, ∑ x_2 ∈ range nO, ∑ x_3 ∈ range nO, ∑ x_4 ∈ range nO, (if blk x_1 x_2 < 4 ∧ blk x_3 x_4 = blk x_1 x_2 then M (blk x_1 x_2) (bix x_1 x_2) (bix x_3 x_4) else 0) * (x x_1 x_2 * x x_3 x_4)
  rw [sum_comm]; refine sum_congr rfl fun p a => ?_
  --> p : ℕ;  a : p ∈ range nO
  --> ⊢ ∑ x ∈ range 4, ∑ x_1 ∈ range nO, ∑ x_2 ∈ range nO, ∑ x_3 ∈ range nO, ∑ i ∈ range (bsz x), ∑ j ∈ range (bsz x), y x p x_1 i * M x i j * y x x_2 x_3 j = ∑ x_1 ∈ range nO, ∑ x_2 ∈ range nO, ∑ x_3 ∈ range nO, (if blk p x_1 < 4 ∧ blk x_2 x_3 = blk p x_1 then M (blk p x_1) (bix p x_1) (bix x_2 x_3) else 0) * (x p x_1 * x x_2 x_3)
  rw [sum_comm]; refine sum_congr rfl fun q b => ?_
  --> q : ℕ;  b : q ∈ range nO
  --> ⊢ ∑ x ∈ range 4, ∑ x_1 ∈ range nO, ∑ x_2 ∈ range nO, ∑ i ∈ range (bsz x), ∑ j ∈ range (bsz x), y x p q i * M x i j * y x x_1 x_2 j = ∑ x_1 ∈ range nO, ∑ x_2 ∈ range nO, (if blk p q < 4 ∧ blk x_1 x_2 = blk p q then M (blk p q) (bix p q) (bix x_1 x_2) else 0) * (x p q * x x_1 x_2)
  rw [sum_comm]; refine sum_congr rfl fun r c => ?_
  --> r : ℕ;  c : r ∈ range nO
  --> ⊢ ∑ x ∈ range 4, ∑ x_1 ∈ range nO, ∑ i ∈ range (bsz x), ∑ j ∈ range (bsz x), y x p q i * M x i j * y x r x_1 j = ∑ x_1 ∈ range nO, (if blk p q < 4 ∧ blk r x_1 = blk p q then M (blk p q) (bix p q) (bix r x_1) else 0) * (x p q * x r x_1)
  rw [sum_comm]; refine sum_congr rfl fun s d => ?_
  --> s : ℕ;  d : s ∈ range nO
  --> ⊢ ∑ x ∈ range 4, ∑ i ∈ range (bsz x), ∑ j ∈ range (bsz x), y x p q i * M x i j * y x r s j = (if blk p q < 4 ∧ blk r s = blk p q then M (blk p q) (bix p q) (bix r s) else 0) * (x p q * x r s)
  rw [mem_range] at a b c d
  --> a : p < nO;  b : q < nO;  c : r < nO;  d : s < nO
  split_ifs with l
  --> l : blk p q < 4 ∧ blk r s = blk p q  ⊢ … = M (blk p q) (bix p q) (bix r s) * (x p q * x r s)
  · have u := ((H.blk p a q b).resolve_left (by omega)).1
    --> u : bix p q < bsz (blk p q)
    have v := ((H.blk r c s d).resolve_left (by omega)).1
    --> v : bix r s < bsz (blk r s)
    rw [l.2] at v
    --> v : bix r s < bsz (blk p q)
    rw [sum_eq_single_of_mem _ (mem_range.2 l.1) fun b _ n => by simp [y, n.symm]]
    --> ⊢ ∑ i ∈ range (bsz (blk p q)), ∑ j ∈ range (bsz (blk p q)), y (blk p q) p q i * M (blk p q) i j * y (blk p q) r s j = …
    simp [y, l.2, u, v]; /-> ⊢ x p q * M (blk p q) (bix p q) (bix r s) * x r s = M (blk p q) (bix p q) (bix r s) * (x p q * x r s) -/ ring
  --> l : ¬(blk p q < 4 ∧ blk r s = blk p q)
  --> ⊢ ∑ x ∈ range 4, ∑ i ∈ range (bsz x), ∑ j ∈ range (bsz x), y x p q i * M x i j * y x r s j = 0 * (x p q * x r s)
  · rw [zero_mul]; refine sum_eq_zero fun k m => ?_
    --> k : ℕ;  m : k ∈ range 4
    --> ⊢ ∑ i ∈ range (bsz k), ∑ j ∈ range (bsz k), y k p q i * M k i j * y k r s j = 0
    rw [mem_range] at m
    --> m : k < 4
    rcases (by omega : blk p q ≠ k ∨ blk r s ≠ k) with n | n <;> simp [y, n]
lemma ZP (H : Facts) (t) : P4 (Zz t) := blkP H (fun b i j => Zt i t b j) fun b _ x => by
  --> ⊢ 0 ≤ qf (bsz b) (fun i j => Zt i t b j) x
  rw [qf_congr x fun i a j c => by rw [Zt, if_pos ⟨a,c⟩], qf_add, qf_diag, qf_nq _ _ fun k i => zF t b i k, nq]; /-> ⊢ 0 ≤ ∑ k ∈ range (zr t b), dot (bsz b) (fun i => zF t b i k) x ^ 2 + ∑ i ∈ range (bsz b), zD t b i ^ 2 * x i ^ 2 -/ positivity

end
end
section
open MeasureTheory Finset Real Numerics
noncomputable section
lemma Tz_eq' (a b c d) : Tz a b c d = Zz 1 c a b d - Zz 0 c a b d - YY c a b d + 2 * Zz 1 d a b c - Zz 2 a b c d := by
  unfold Tz; split_ifs with h; /-> h : blk c a < 4 ∧ blk b d = blk c a ∨ blk d a < 4 ∧ blk b c = blk d a ∨ blk a b < 4 ∧ blk c d = blk a b  ⊢ … = Zz 1 c a b d - Zz 0 c a b d - YY c a b d + 2 * Zz 1 d a b c - Zz 2 a b c d -/ rfl
  --> h : ¬(blk c a < 4 ∧ blk b d = blk c a ∨ blk d a < 4 ∧ blk b c = blk d a ∨ blk a b < 4 ∧ blk c d = blk a b)
  --> ⊢ 0 = Zz 1 c a b d - Zz 0 c a b d - YY c a b d + 2 * Zz 1 d a b c - Zz 2 a b c d
  simp only [not_or] at h
  --> h : ¬(blk c a < 4 ∧ blk b d = blk c a) ∧ ¬(blk d a < 4 ∧ blk b c = blk d a) ∧ ¬(blk a b < 4 ∧ blk c d = blk a b)
  simp only [Zz, YY, if_neg h.1, if_neg h.2.1, if_neg h.2.2]; /-> ⊢ 0 = 0 - 0 - 0 + 2 * 0 - 0 -/ simp
lemma sosH (H : Facts) (F : FS) : c2 + ∑ a ∈ range nO, ∑ b ∈ range nO, Xo a b * F.g2 a b + S4 (fun p q r s => YY p q r s * (F.c4 q r p s + So p r * F.g2 q s)) ≤ S4 fun p q r s => (Tt p q r s - Tz p q r s) * F.c4 p q r s := by
  have o := ch_ok
  --> o : ∀ (p : ℕ), Ok (ch p)
  have z0 : Ps fun p q r s => F.c4 q r p s + So p r * F.g2 q s - zM p q * F.g2 r s - zM r s * F.g2 p q + zM p q * zM r s :=
    Ps.hb (Φ := fun p q v => F.E (ch p) (ch q) v - zM p q * F.Ψ v) fun p q r s =>
      ((((F.E2 (o p) (o q) (o r) (o s)).sub ((F.E1 (o r) (o s)).cm (zM p q))).sub ((F.E1 (o p) (o q)).cm (zM r s))).add ((F.gd.ok.hb F.gd.ok).cm (zM p q * zM r s))).cg (fun _ => by ring)
        (by rw [F.one, mul_one, ch_ip, F.g_comm (ch s), F.g_comm (ch q) (ch p)]; /-> p q r s : ℕ  ⊢ F.G (ch q) (ch r) (ch p) (ch s) + So p r * F.g (ch q) (ch s) - zM p q * F.g (ch r) (ch s) - zM r s * F.g (ch p) (ch q) + zM p q * zM r s = F.c4 q r p s + So p r * F.g2 q s - zM p q * F.g2 r s - zM r s * F.g2 p q + zM p q * zM r s -/ rfl)
  have z1 : Ps fun p q r s => 3 * (So p r * F.g2 q s) - F.c4 q r p s - 2 * F.c4 q r s p := by
    have a (a b p q) := F.ca_ok (o p) (o q) a b
    --> a : ∀ (a b : Bool) (p q : ℕ), Ok (F.ca (ch p) (ch q) a b)
    have b (p q) := (a true true p q).sub (a false false p q)
    --> b : ∀ (p q : ℕ), Ok fun x => F.ca (ch p) (ch q) true true x - F.ca (ch p) (ch q) false false x
    have c := (Ps.bf (a true false)).add (Ps.bf (a false true))
    --> c : Ps fun p q r s => BF (F.ca (ch p) (ch q) true false) (F.ca (ch r) (ch s) true false) + BF (F.ca (ch p) (ch q) false true) (F.ca (ch r) (ch s) false true)
    refine ((c.add c).add (Ps.bf b)).cg fun p q r s => ?_
    --> p q r s : ℕ  ⊢ (long)
    have c := ((a true false p q).hb (a true false r s)).add ((a false true p q).hb (a false true r s))
    --> c : HB (fun x => F.ca (ch p) (ch q) true false x * F.ca (ch r) (ch s) true false x + F.ca (ch p) (ch q) false true x * F.ca (ch r) (ch s) false true x) (… + …)
    --> ⊢ (long)
    rw [← ch_ip]; exact ((c.add c).add ((b p q).hb (b r s))).eq (F.T2 (o p) (o q) (o r) (o s)) fun _ => by ring
  have bb {m : Bool → Bool → R4} (h : ∀ a b, Ps (m a b)) : Ps fun p q r s => ∑ a, ∑ b, m a b p q r s := by
    simp only [Fintype.sum_bool]; /-> ⊢ Ps fun p q r s => m true true p q r s + m true false p q r s + (m false true p q r s + m false false p q r s) -/ exact ((h _ _).add (h _ _)).add ((h _ _).add (h _ _))
  have z2 : Ps fun p q r s => F.c4 p q r s + (4*So p r*So q s - 2*So p s*So q r) - 2*(So p r*F.g2 q s) - 2*(So q s*F.g2 p r) + So p s*F.g2 q r + So q r*F.g2 p s :=
    (bb fun a b => Ps.bf fun p q => F.cc_ok (o p) (o q) a b).cg fun p q r s => by simp only [← ch_ip]; /-> p q r s : ℕ  ⊢ ∑ a, ∑ b, BF (F.cc (ch p) (ch q) a b) (F.cc (ch r) (ch s) a b) = F.c4 p q r s + (4 * ip (ch p) (ch r) * ip (ch q) (ch s) - 2 * ip (ch p) (ch s) * ip (ch q) (ch r)) - 2 * (ip (ch p) (ch r) * F.g2 q s) - 2 * (ip (ch q) (ch s) * F.g2 p r) + ip (ch p) (ch s) * F.g2 q r + ip (ch q) (ch r) * F.g2 p s -/ exact F.Q2 (o p) (o q) (o r) (o s)
  have z3 : Ps F.c4 := (bb fun a b => Ps.bf fun p q => F.aa_ok (o p) (o q) a b).cg fun p q r s => by rw [FS.c4, FS.G]
  replace z0 := z0 _ (ZP H 0)
  --> z0 : 0 ≤ S4 fun p q r s => Zz 0 p q r s * (fun p q r s => …) p q r s
  replace z1 := z1 _ (ZP H 1)
  --> z1 : 0 ≤ S4 fun p q r s => Zz 1 p q r s * (fun p q r s => …) p q r s
  replace z2 := z2 _ (ZP H 2)
  --> z2 : 0 ≤ S4 fun p q r s => Zz 2 p q r s * (fun p q r s => …) p q r s
  replace z3 := z3 _ (blkP H (fun b i j => 1/4 * Ts (bp b i) (bq b i) (bp b j) (bq b j)) fun b l x => by rw [qf_cm]; /-> b : ℕ;  l : b < 4;  x : ℕ → ℝ  ⊢ 0 ≤ 1 / 4 * qf (bsz b) (fun i j => Ts (bp b i) (bq b i) (bp b j) (bq b j)) x -/ exact mul_nonneg (by norm_num) (psd_qf (H.d.2 b l) x))
  --> z3 : 0 ≤ S4 fun p q r s => (if blk p q < 4 ∧ blk r s = blk p q then 1 / 4 * Ts (bp (blk p q) (bix p q)) (bq (blk p q) (bix p q)) (bp (blk p q) (bix r s)) (bq (blk p q) (bix r s)) else 0) * F.c4 p q r s
  have x : ∑ a ∈ range nO, ∑ b ∈ range nO, Xo a b * F.g2 a b = S4 fun a b p r => Xe a b p r * F.g2 a b := by
    simp only [Xo, sum_mul, S4]; scg; split_ifs with e
    --> x✝⁷ : ℕ;  x✝⁶ : x✝⁷ ∈ range nO;  x✝⁵ : ℕ;  x✝⁴ : x✝⁵ ∈ range nO;  x✝³ : ℕ;  x✝² : x✝³ ∈ range nO
    --> x✝¹ : ℕ;  x✝ : x✝¹ ∈ range nO;  e : zM x✝³ x✝¹ = 0 ∧ blk x✝³ x✝⁷ > 3 ∧ blk x✝⁷ x✝³ > 3
    --> ⊢ 0 * F.g2 x✝⁷ x✝⁵ = Xe x✝⁷ x✝⁵ x✝³ x✝¹ * F.g2 x✝⁷ x✝⁵
    · simp [Xe, Zz, YY, e.1, not_lt.2 (Nat.succ_le_of_lt e.2.1), not_lt.2 (Nat.succ_le_of_lt e.2.2)]
    --> x✝⁷ : ℕ;  x✝⁶ : x✝⁷ ∈ range nO;  x✝⁵ : ℕ;  x✝⁴ : x✝⁵ ∈ range nO;  x✝³ : ℕ;  x✝² : x✝³ ∈ range nO
    --> x✝¹ : ℕ;  x✝ : x✝¹ ∈ range nO;  e : ¬(zM x✝³ x✝¹ = 0 ∧ blk x✝³ x✝⁷ > 3 ∧ blk x✝⁷ x✝³ > 3)
    --> ⊢ Xe x✝⁷ x✝⁵ x✝³ x✝¹ * F.g2 x✝⁷ x✝⁵ = Xe x✝⁷ x✝⁵ x✝³ x✝¹ * F.g2 x✝⁷ x✝⁵
    · rfl
  have e1 := (s12 fun p q r s => (Zz 1 p q r s - Zz 0 p q r s - YY p q r s) * F.c4 q r p s - Zz 2 p q r s * So p s * F.g2 q r).trans (s23 _)
  --> e1 : (S4 fun p q r s => (Zz 1 p q r s - Zz 0 p q r s - YY p q r s) * F.c4 q r p s - Zz 2 p q r s * So p s * F.g2 q r) = S4 fun p q r s => (Zz 1 r p q s - Zz 0 r p q s - YY r p q s) * F.c4 p q r s - Zz 2 r p q s * So r s * F.g2 p q
  have e2 := ((s12 fun p q r s => 2 * Zz 1 p q r s * F.c4 q r s p).trans (s23 _)).trans (s34 _)
  --> e2 : (S4 fun p q r s => 2 * Zz 1 p q r s * F.c4 q r s p) = S4 fun p q r s => 2 * Zz 1 s p q r * F.c4 p q r s
  have e3 := s13 fun p q r s => Zz 0 p q r s * zM p q * F.g2 r s + (Tt p q r s + Tt q p s r) / 4 * F.c4 r s p q
  --> e3 : (S4 fun p q r s => Zz 0 p q r s * zM p q * F.g2 r s + (Tt p q r s + Tt q p s r) / 4 * F.c4 r s p q) = S4 fun p q r s => Zz 0 r s p q * zM r s * F.g2 p q + (Tt r s p q + Tt s r q p) / 4 * F.c4 p q r s
  have e4 := ((s12 fun p q r s => (2 * Zz 2 p q r s - Zz 0 p q r s - YY p q r s - 3 * Zz 1 p q r s) * So p r * F.g2 q s).trans (s34 _)).trans (s23 _)
  --> e4 : (S4 fun p q r s => (2 * Zz 2 p q r s - Zz 0 p q r s - YY p q r s - 3 * Zz 1 p q r s) * So p r * F.g2 q s) = S4 fun p q r s => (2 * Zz 2 r p s q - Zz 0 r p s q - YY r p s q - 3 * Zz 1 r p s q) * So r s * F.g2 p q
  have e5 := s23 fun p q r s => 2 * Zz 2 p q r s * So q s * F.g2 p r
  --> e5 : (S4 fun p q r s => 2 * Zz 2 p q r s * So q s * F.g2 p r) = S4 fun p q r s => 2 * Zz 2 p r q s * So r s * F.g2 p q
  have e6 := (s34 fun p q r s => -Zz 2 p q r s * So q r * F.g2 p s).trans (s23 _)
  --> e6 : (S4 fun p q r s => -Zz 2 p q r s * So q r * F.g2 p s) = S4 fun p q r s => -Zz 2 p r s q * So r s * F.g2 p q
  have e7 := (s12 fun p q r s => Tt p q r s / 2 * F.c4 q p s r).trans (s34 _)
  --> e7 : (S4 fun p q r s => Tt p q r s / 2 * F.c4 q p s r) = S4 fun p q r s => Tt q p s r / 2 * F.c4 p q r s
  have e := congr($e1 + $e2 + $e3 + $e4 + $e5 + $e6 + $e7)
  have k {a b u v z : ℝ} (e : u = v) (h : 0 ≤ z) (l : a + u + z ≤ b + v) : a ≤ b := by linarith
  refine k e (add_nonneg (add_nonneg z0 z1) (add_nonneg z2 z3)) ?_
  rw [x, show c2 = S4 fun p q r s => if blk p q < 4 ∧ blk r s = blk p q then -(Zz 0 p q r s * zM p q * zM r s + Zz 2 p q r s * (4*So p r*So q s - 2*So p s*So q r)) else -4 * |Ts p q r s| from rfl]
  simp only [S4_add]; clear e e1 e2 e3 e4 e5 e6 e7 z0 z1 z2 z3 x
  refine S4_le fun p a q b r c s d => ?_
  --> p : ℕ;  a : p < nO;  q : ℕ;  b : q < nO;  r : ℕ;  c : r < nO;  s : ℕ;  d : s < nO  ⊢ (long)
  rw [show F.c4 r s p q = F.c4 p q r s from F.G_comm _ _ _ _, show F.c4 q p s r = F.c4 p q r s from F.G_swap (o q) (o p) (o s) (o r)]
  split_ifs with l
  --> l : blk p q < 4 ∧ blk r s = blk p q  ⊢ (long)
  · have u := ((H.blk p a q b).resolve_left (by omega)).2
    --> u : bp (blk p q) (bix p q) = p ∧ bq (blk p q) (bix p q) = q  ⊢ (long)
    have v := ((H.blk r c s d).resolve_left (by omega)).2
    --> v : bp (blk r s) (bix r s) = r ∧ bq (blk r s) (bix r s) = s  ⊢ (long)
    rw [l.2] at v
    --> v : bp (blk p q) (bix r s) = r ∧ bq (blk p q) (bix r s) = s  ⊢ (long)
    rw [u.1, u.2, v.1, v.2, Ts, Xe, Tz_eq']; apply le_of_eq; ring
  --> l : ¬(blk p q < 4 ∧ blk r s = blk p q)  ⊢ (long)
  · have n {p} (a : p < nO) := (ch_ip p p).trans_le (H.so p a)
    --> n : ∀ {p : ℕ}, p < nO → ip (ch p) (ch p) ≤ 2  ⊢ (long)
    have g : |F.c4 p q r s| ≤ 16 := F.G_le (o p) (o q) (o r) (o s) (n a) (n b) (n c) (n d)
    have := neg_abs_le (Ts p q r s * F.c4 p q r s)
    --> this : -|Ts p q r s * F.c4 p q r s| ≤ Ts p q r s * F.c4 p q r s  ⊢ (long)
    have g := mul_le_mul_of_nonneg_left g (abs_nonneg (Ts p q r s))
    --> g : |Ts p q r s| * |F.c4 p q r s| ≤ |Ts p q r s| * 16  ⊢ (long)
    rw [abs_mul] at this
    --> this : -(|Ts p q r s| * |F.c4 p q r s|) ≤ Ts p q r s * F.c4 p q r s  ⊢ (long)
    generalize |Ts p q r s| = m at *
    --> m : ℝ;  this : -(m * |F.c4 p q r s|) ≤ Ts p q r s * F.c4 p q r s;  g : m * |F.c4 p q r s| ≤ m * 16
    --> ⊢ (long)
    rw [Ts] at this; rw [Xe, Tz_eq']; have zz (t) : Zz t p q r s = 0 := if_neg l
    --> this : -(m * |F.c4 p q r s|) ≤ (Tt p q r s + Tt q p s r + Tt r s p q + Tt s r q p) * F.c4 p q r s
    --> ⊢ (long)
    simp only [zz]; linear_combination this/4 + g/4
lemma xV_eq (H : Facts) {a b i j} (ha : a < nX+1) (hb : b < nX+1) (hi : i < nC) (hj : j < nC) : ip (fun x => xe a x * ph i x) (fun x => xe b x * ph j x) = xV (tri a b) (tri i j) := by
  obtain ⟨n4,f4,fx⟩ := H.fxc
  --> n4 : nC ≤ 400;  f4 : nfc ≤ 400
  --> fx : ∀ i < nC, ∀ d < 3, fxc i d < nfc ∧ fsc (fxc i d) = bs i ∧ flc (fxc i d) = bl i d
  have e : ip (fun x => xe a x * ph i x) (fun x => xe b x * ph j x) = Vf (fun x => xe a x * xe b x) (ph i) (ph j) := by rw [ip, Vf]; congr 1; funext x; /-> x : Space  ⊢ xe a x * ph i x * (xe b x * ph j x) = xe a x * xe b x * (ph i x * ph j x) -/ ring
  obtain ⟨l1,l2⟩ := H.tlt n4 hi hj
  --> l1 : pa (tri i j) < nC;  l2 : pb (tri i j) < nC
  rw [e, ← H.sym (fun a b x => xe a x * xe b x) (fun _ _ => funext fun _ => mul_comm _ _) H.xj.1 ha hb, ← H.sym (fun i j => Vf _ (ph i) (ph j)) (fun _ _ => Vf_comm _ _ _) n4 hi hj]
  --> ⊢ Vf (fun x => xe (pa (tri a b)) x * xe (pb (tri a b)) x) (ph (pa (tri i j))) (ph (pb (tri i j))) = xV (tri a b) (tri i j)
  generalize tri a b = u; generalize tri i j = t at *
  --> u t : ℕ;  l1 : pa t < nC;  l2 : pb t < nC
  --> ⊢ Vf (fun x => xe (pa u) x * xe (pb u) x) (ph (pa t)) (ph (pb t)) = xV u t
  have xr (a) (d : Fin 3) : XR a d = xR a d := by fin_cases d <;> rfl
  have : (fun x => xe (pa u) x * xe (pb u) x) = p3 fun d x => e1 (xa (pa u)) (xR (pa u) d) x * e1 (xa (pb u)) (xR (pb u) d) x := by
    funext x; /-> x : Space  ⊢ xe (pa u) x * xe (pb u) x = p3 (fun d x => …) x -/ simp only [xe, e3_p3, p3, prod_mul_distrib, xr]
  rw [this, ph, ph, gg, gg, p3_V]
  --> ⊢ ∏ d, Vf (fun x => e1 (xa (pa u)) (xR (pa u) ↑d) x * e1 (xa (pb u)) (xR (pb u) ↑d) x) (g1 (P0 (pa t) d).a (P0 (pa t) d).A (P0 (pa t) d).l) (g1 (P0 (pb t) d).a (P0 (pb t) d).A (P0 (pb t) d).l) = xV u t
  refine Eq.trans (prod_congr rfl fun d _ => ?_) (Fin.prod_univ_three fun d => xI u d (ftc t d))
  --> d : Fin 3;  x✝ : d ∈ univ  ⊢ … = xI u (↑d) (ftc t ↑d)
  simp only [e1_mul (xa0 _) (xa0 _), Vf_cm, xI]; refine congrArg₂ _ rfl ?_
  rw [← I1_eq (add_pos_of_pos_of_nonneg (add_pos (show 0 < sa _ from exp_pos _) (show 0 < sa _ from exp_pos _)) (add_nonneg (xa0 _) (xa0 _)))]
  generalize e1 _ _ = w
  --> w : ℝ → ℝ
  --> ⊢ Vf w … … = Vf w (g1 (sa (fsc (pa (ftc t ↑d)))) (sc (fsc (pa (ftc t ↑d))) (↑d) 0) (flc (pa (ftc t ↑d)))) (g1 (sa (fsc (pb (ftc t ↑d)))) (sc (fsc (pb (ftc t ↑d))) (↑d) 0) (flc (pb (ftc t ↑d))))
  refine Eq.trans ?_ (H.sym (fun f g => Vf w (g1 (sa (fsc f)) (sc (fsc f) d 0) (flc f)) (g1 (sa (fsc g)) (sc (fsc g) d 0) (flc g))) (fun _ _ => by simp only [Vf, mul_comm]) f4 (fx _ l1 d d.2).1 (fx _ l2 d d.2).1).symm
  --> ⊢ … = Vf w (g1 (sa (fsc (fxc (pa t) ↑d))) (sc (fsc (fxc (pa t) ↑d)) (↑d) 0) (flc (fxc (pa t) ↑d))) (g1 (sa (fsc (fxc (pb t) ↑d))) (sc (fsc (fxc (pb t) ↑d)) (↑d) 0) (flc (fxc (pb t) ↑d)))
  simp only [P0, (fx _ l1 d d.2).2, (fx _ l2 d d.2).2]
def XF (ψ : Fn) := qf nC Xp fun i => ip (ph i) ψ
lemma yred (H : Facts) {ψ} (o : Ok ψ) : XF ψ - lam * ip ψ ψ ≤ ∑ k ∈ range nY, ∑ p ∈ range nO, ∑ q ∈ range nO, yY k p q * (ip (ch q) ψ * ip (fun x => FF k x * ch p x) ψ) + ∑ a ∈ range nO, ∑ b ∈ range nO, Xo a b * (ip (ch a) ψ * ip (ch b) ψ) := by
  have oe (a i) := (xe_bd a).ok (ph_ok i)
  --> oe : ∀ (a i : ℕ), Ok fun x => xe a x * ph i x
  have of (k p) := (FF_bd k).ok (ch_ok p)
  --> of : ∀ (k p : ℕ), Ok fun x => FF k x * ch p x
  let ρ (q) : Fn := fun x => ∑ a ∈ range (nX+1), ∑ i ∈ range nC, Y2 q a i * (xe a x * ph i x)
  have or (q) : Ok (ρ q) := Ok.sum _ fun a => Ok.sum _ fun i => (oe a i).cm _
  have rr (p q) : ip (ρ p) (ρ q) = Y4 p q := by
    rw [← Vf_e0 0, Vf_s2 (e3_bd le_rfl 0) oe]
    --> ⊢ ∑ i ∈ range (nX + 1), ∑ j ∈ range nC, Y2 p i j * ∑ k ∈ range (nX + 1), ∑ l ∈ range nC, (Vf (e3 0 0) (fun x => xe i x * ph j x) fun x => xe k x * ph l x) * Y2 q k l = Y4 p q
    refine sum_congr rfl fun a ha => sum_congr rfl fun i hi => congrArg₂ _ rfl (sum_congr rfl fun b hb => sum_congr rfl fun j hj => ?_)
    --> a : ℕ;  ha : a ∈ range (nX + 1);  i : ℕ;  hi : i ∈ range nC;  b : ℕ;  hb : b ∈ range (nX + 1);  j : ℕ
    --> hj : j ∈ range nC
    --> ⊢ (Vf (e3 0 0) (fun x => xe a x * ph i x) fun x => xe b x * ph j x) * Y2 q b j = xV (tri a b) (tri i j) * Y2 q b j
    rw [mem_range] at ha hb hi hj; /-> ha : a < nX + 1;  hi : i < nC;  hb : b < nX + 1;  hj : j < nC -/ rw [Vf_e0, xV_eq H ha hb hi hj]
  have re (q) : ρ q = fun x => ∑ k ∈ range nY, ∑ p ∈ range nO, yY k p q * (FF k x * ch p x) - lc nC (yB q) ph x := by
    funext x; simp only [ρ]; rw [sum_range_succ, sub_eq_add_neg]; congr 1
    --> x : Space  ⊢ ∑ x_1 ∈ range nX, ∑ i ∈ range nC, Y2 q x_1 i * (xe x_1 x * ph i x) = …
    · rw [sum_congr rfl fun a l => sum_congr rfl fun i _ => by rw [Y2, if_pos (mem_range.1 l)]]
      --> ⊢ ∑ a ∈ range nX, ∑ i ∈ range nC, (gc fK (xj a) * ∑ k ∈ range nY, xA k a * Y1 q k i) * (xe a x * ph i x) = …
      simp only [FF, ch, lc, sum_mul_sum]; simp only [Y1, mul_sum]; simp only [sum_mul]; rw [sw4]; scg; /-> x✝⁶ : x✝⁷ ∈ range nY;  x✝⁴ : x✝⁵ ∈ range nO;  x✝² : x✝³ ∈ range nX;  x✝ : x✝¹ ∈ range nC  ⊢ gc fK (xj x✝³) * (xA x✝⁷ x✝³ * (yY x✝⁷ x✝⁵ q * cC x✝⁵ x✝¹)) * (xe x✝³ x * ph x✝¹ x) = yY x✝⁷ x✝⁵ q * (xA x✝⁷ x✝³ * (gc fK (xj x✝³) * xe x✝³ x) * (cC x✝⁵ x✝¹ * ph x✝¹ x)) -/ ring
    --> x : Space  ⊢ ∑ i ∈ range nC, Y2 q nX i * (xe nX x * ph i x) = -lc nC (yB q) ph x
    · simp [Y2, xe, xa, e3, lc]
  have ri (q) : ip (ρ q) ψ = ∑ k ∈ range nY, ∑ p ∈ range nO, yY k p q * ip (fun x => FF k x * ch p x) ψ - dot nC (yB q) fun i => ip (ph i) ψ := by
    refine ((HI.sum _ fun k _ => HI.sum _ fun p _ => ((of k p).mul o).hi.cm (yY k p q)).sub (HI.sum _ fun i _ => ((ph_ok i).mul o).hi.cm (yB q i)) |>.cg (fun x => ?_) rfl).2
    --> x : Space
    --> ⊢ ∑ i ∈ range nY, ∑ i_1 ∈ range nO, yY i i_1 q * (FF i x * ch i_1 x * ψ x) - ∑ i ∈ range nC, yB q i * (ph i x * ψ x) = ρ q x * ψ x
    simp only [re, lc, sub_mul, sum_mul, mul_assoc]
  clear_value ρ
  let c (q) := ip (ch q) ψ
  have ce (q) : dot nC (cC q) (fun i => ip (ph i) ψ) = c q := (ip_lc ph_ok o _ _).symm
  have ol := Ok.lc or nO c
  --> ol : Ok (lc nO c ρ)
  have l0 := H.pos.2.2.1
  --> l0 : 0 < lam
  have k : -lam * ip ψ ψ ≤ ip (lc nO c ρ) ψ + 1/(4*lam) * ip (lc nO c ρ) (lc nO c ρ) := ((o.mul o).hi.cm _).le ((ol.mul o).hi.add ((ol.mul ol).hi.cm _)) fun x => by
    --> x : Space  ⊢ -lam * (ψ x * ψ x) ≤ lc nO c ρ x * ψ x + 1 / (4 * lam) * (lc nO c ρ x * lc nO c ρ x)
    field_simp; /-> ⊢ -(lam ^ 2 * ψ x ^ 2 * 4) ≤ lc nO c ρ x * (lam * ψ x * 4 + lc nO c ρ x) -/ nlinarith [sq_nonneg (2*lam*ψ x + lc nO c ρ x)]
  rw [ip_lc2 or or, ip_lc or o] at k; simp only [rr, ri, mul_sub, sum_sub_distrib] at k
  --> k : -lam * ip ψ ψ ≤ (∑ x ∈ range nO, c x * ∑ k ∈ range nY, ∑ p ∈ range nO, yY k p x * ip (fun x => FF k x * ch p x) ψ - ∑ x ∈ range nO, c x * dot nC (yB x) fun i => ip (ph i) ψ) + 1 / (4 * lam) * ∑ x ∈ range nO, ∑ x_1 ∈ range nO, c x * Y4 x x_1 * c x_1
  have x : XF ψ = qf nO Xo c - 1/(4*lam) * qf nO Y4 c + ∑ q ∈ range nO, c q * dot nC (yB q) fun i => ip (ph i) ψ := by
    rw [← qf_cm, ← qf_sub, ← funext ce, qf_comp]; refine (qf_add _ _ _ _).trans (congrArg₂ _ rfl ?_)
    --> ⊢ (qf nC (fun i j => ∑ p ∈ range nO, cC p i * yB p j) fun i => ip (ph i) ψ) = ∑ q ∈ range nO, (fun x => dot nC (cC x) fun i => ip (ph i) ψ) q * dot nC (yB q) fun i => ip (ph i) ψ
    rw [qf_sum]; refine sum_congr rfl fun _ _ => ?_; simp only [qf, dot, sum_mul_sum]; scg; /-> x✝⁵ : ℕ;  x✝⁴ : x✝⁵ ∈ range nO;  x✝³ : ℕ;  x✝² : x✝³ ∈ range nC;  x✝¹ : ℕ;  x✝ : x✝¹ ∈ range nC  ⊢ ip (ph x✝³) ψ * (cC x✝⁵ x✝³ * yB x✝⁵ x✝¹) * ip (ph x✝¹) ψ = cC x✝⁵ x✝³ * ip (ph x✝³) ψ * (yB x✝⁵ x✝¹ * ip (ph x✝¹) ψ) -/ ring
  have a : ∑ a ∈ range nO, ∑ b ∈ range nO, Xo a b * (ip (ch a) ψ * ip (ch b) ψ) = qf nO Xo c := by rw [qf]; scg; simp only [c]; /-> x✝³ : ℕ;  x✝² : x✝³ ∈ range nO;  x✝¹ : ℕ;  x✝ : x✝¹ ∈ range nO  ⊢ Xo x✝³ x✝¹ * (ip (ch x✝³) ψ * ip (ch x✝¹) ψ) = ip (ch x✝³) ψ * Xo x✝³ x✝¹ * ip (ch x✝¹) ψ -/ ring
  have b : ∑ k ∈ range nY, ∑ p ∈ range nO, ∑ q ∈ range nO, yY k p q * (ip (ch q) ψ * ip (fun x => FF k x * ch p x) ψ) = ∑ q ∈ range nO, c q * ∑ k ∈ range nY, ∑ p ∈ range nO, yY k p q * ip (fun x => FF k x * ch p x) ψ := by
    simp only [mul_sum]; symm; rw [sum_comm]; refine sum_congr rfl fun _ _ => ?_; rw [sum_comm]; scg; simp only [c]; /-> x✝⁵ : ℕ;  x✝⁴ : x✝⁵ ∈ range nY;  x✝³ : ℕ;  x✝² : x✝³ ∈ range nO;  x✝¹ : ℕ;  x✝ : x✝¹ ∈ range nO  ⊢ ip (ch x✝¹) ψ * (yY x✝⁵ x✝³ x✝¹ * ip (fun x => FF x✝⁵ x * ch x✝³ x) ψ) = yY x✝⁵ x✝³ x✝¹ * (ip (ch x✝¹) ψ * ip (fun x => FF x✝⁵ x * ch x✝³ x) ψ) -/ ring
  rw [x, a, b]; simp only [qf]; /-> ⊢ (∑ i ∈ range nO, ∑ j ∈ range nO, c i * Xo i j * c j - 1 / (4 * lam) * ∑ i ∈ range nO, ∑ j ∈ range nO, c i * Y4 i j * c j + ∑ q ∈ range nO, c q * dot nC (yB q) fun i => ip (ph i) ψ) - lam * ip ψ ψ ≤ ∑ q ∈ range nO, c q * ∑ k ∈ range nY, ∑ p ∈ range nO, yY k p q * ip (fun x => FF k x * ch p x) ψ + ∑ i ∈ range nO, ∑ j ∈ range nO, c i * Xo i j * c j -/ linarith
lemma twob (H : Facts) {t p e} (ht : t < nTy) (c : Cert (fun ψ => h1 p ψ + Vf (sig t p) ψ ψ + XF ψ) e) : LBp (e - 12*lam + c2 - 6 * gv fK 0 - 66*w0 - sig2 t p/2 + NR p) p := fun ψ st => by
  --> ⊢ e - 12 * lam + c2 - 6 * gv fK 0 - 66 * w0 - sig2 t p / 2 + NR p ≤ (Mo p).energy ψ
  let w (x y) := ((GG fW).at x y)⁻¹
  have hw (x y) : 0 < (GG fW).at x y ∧ w x y ≤ ∑ i ∈ range (40*nG+1), (rlo 40 i + w0 - ghi fK 40 i) ∧ (0 < ‖y-x‖ → (GG fK).at x y + w x y - w0 ≤ Cl x y) := by
    obtain ⟨i,a,b⟩ := exIn 40 (sq_nonneg ‖y-x‖)
    --> i : ℕ;  a : i < 40 * nG + 1;  b : In 40 i (‖y - x‖ ^ 2)
    obtain ⟨u,v⟩ := H.ker i a
    --> u : 0 < rlo 40 i + w0 - ghi fK 40 i;  v : 1 ≤ (rlo 40 i + w0 - ghi fK 40 i) * glo fW 40 i
    have v := v.trans (mul_le_mul_of_nonneg_left (b.enc fW).1 u.le)
    --> v : 1 ≤ (rlo 40 i + w0 - ghi fK 40 i) * gv fW (‖y - x‖ ^ 2)
    have p := pos_of_mul_pos_right (one_pos.trans_le v) u.le
    --> c : Cert (fun ψ => h1 p✝ ψ + Vf (sig t p✝) ψ ψ + XF ψ) e;  st : (Mo p✝).IsState ψ
    --> p : 0 < gv fW (‖y - x‖ ^ 2)
    have v := (inv_le_iff_one_le_mul₀ p).2 v
    --> v : (gv fW (‖y - x‖ ^ 2))⁻¹ ≤ rlo 40 i + w0 - ghi fK 40 i
    simp only [w, GG_at, Cl]
    --> ⊢ 0 < gv fW (‖y - x‖ ^ 2) ∧ (gv fW (‖y - x‖ ^ 2))⁻¹ ≤ … ∧ (0 < ‖y - x‖ → gv fK (‖y - x‖ ^ 2) + (gv fW (‖y - x‖ ^ 2))⁻¹ - w0 ≤ 1 / ‖y - x‖)
    exact ⟨p, v.trans (single_le_sum (fun i l => (H.ker i (mem_range.1 l)).1.le) (mem_range.2 a)), fun l => by linarith [b.rl l, (b.enc fK).2]⟩
  have bw : Bd2 w := ⟨(GG fW).bd2.m.inv, _, fun z => (abs_of_pos (inv_pos.2 (hw _ _).1)).trans_le (hw _ _).2.1⟩
  have bk : Bd2 fun x y => (GG fK).at x y + w x y - w0 := ((GG fK).bd2.add bw).sub (Bd.const _)
  obtain ⟨F,u,n,o,l⟩ := embed st bk (fun x y => by simp only [w, GS.at, r2_comm]) fun x y => (hw x y).2.2
  --> F : FS;  u : ℝ;  n : ∀ (s : Bool) (l : Fin 11 → SX), Nice (F.sl s l);  o : F.One (h1 p) u
  --> l : u + (F.V2 fun x y => (GG fK).at x y + w x y - w0) / 2 + NR p ≤ (Mo p).energy ψ
  have ne : (0 : Fin 12) ≠ 1 := by decide
  have a := (F.pair bk ne).eq (((F.pair (GG fK).bd2 ne).add (F.pair bw ne)).sub ((F.gd.ok.hb F.gd.ok).cm w0)) fun _ => by ring
  --> a : (F.V2 fun x y => (GG fK).at x y + w x y - w0) / 132 = F.V2 (GG fK).at / 132 + F.V2 w / 132 - w0 * BF F.Ψ F.Ψ
  rw [F.one] at a
  --> a : (F.V2 fun x y => (GG fK).at x y + w x y - w0) / 132 = F.V2 (GG fK).at / 132 + F.V2 w / 132 - w0 * 1
  have y := FS.One.sum (range nY) fun k => FS.One.sum (range nO) fun p => FS.One.sum (range nO) fun q => (F.oneg (ch_ok q) ((FF_bd k).ok (ch_ok p))).cm (yY k p q)
  --> y : F.One (fun ψ => ∑ i ∈ range nY, ∑ i_1 ∈ range nO, ∑ i_2 ∈ range nO, yY i i_1 i_2 * (ip (ch i_2) ψ * ip (fun x => FF i x * ch i_1 x) ψ)) (∑ i ∈ range nY, ∑ i_1 ∈ range nO, ∑ i_2 ∈ range nO, yY i i_1 i_2 * F.g (ch i_2) fun x => FF i x * ch i_1 x)
  have x := FS.One.sum (range nO) fun p => FS.One.sum (range nO) fun q => (F.oneg (ch_ok p) (ch_ok q)).cm (Xo p q)
  --> x : F.One (fun ψ => ∑ i ∈ range nO, ∑ i_1 ∈ range nO, Xo i i_1 * (ip (ch i) ψ * ip (ch i_1) ψ)) (∑ i ∈ range nO, ∑ i_1 ∈ range nO, Xo i i_1 * F.g (ch i) (ch i_1))
  have b : e + 12 * -lam ≤ u + F.V1 (sig t p) + F.yv + ∑ a ∈ range nO, ∑ b ∈ range nO, Xo a b * F.g2 a b :=
    F.cert n ((c.add (.nrm (-lam))).mono (fun ψ n => by linarith [yred H n.ok]) le_rfl) (((o.add (F.oneV (sig_bd t p))).add y).add x)
  linarith [sosH H F, smoothH H F ht p, shortH H F bw fun x y => ⟨inv_pos.2 (hw x y).1, (inv_mul_cancel₀ (hw x y).1.ne').ge⟩]
end

end
section
open MeasureTheory Finset Real Numerics
noncomputable section
macro "scg2" : tactic => `(tactic| repeat refine Finset.sum_congr rfl fun _ _ => ?_)
lemma o10 : (1.0:ℝ) = 1 := by norm_num
lemma o00 : (0.0:ℝ) = 0 := by norm_num
lemma mkSub {m n T G} {M : ℕ → ℕ → ℝ} (h : psd m fun i j => (if i = j then 1.0 else 0.0) - ∑ k ∈ range n, T i k * M j k) (e : ∀ j < m, ∀ k < n, M j k = ∑ l ∈ range n, G k l * T j l) : Sub1 m n T G := by
  intro x
  --> x : ℕ → ℝ
  refine (psd_qf h x).trans_eq (qf_congr x fun i _ j hj => ?_)
  --> i : ℕ;  x✝ : i < m;  j : ℕ;  hj : j < m
  --> ⊢ (if i = j then 1.0 else 0.0) - ∑ k ∈ range n, T i k * M j k = …
  simp only [o10, o00]; congr 1
  --> ⊢ ∑ k ∈ range n, T i k * M j k = dot n (T i) fun k => dot n (G k) (T j)
  exact sum_congr rfl fun k hk => by rw [e j hj k (mem_range.1 hk)]; /-> k : ℕ;  hk : k ∈ range n  ⊢ T i k * ∑ l ∈ range n, G k l * T j l = T i k * (fun k => dot n (G k) (T j)) k -/ rfl
def Nb (i : ℕ) (x : Space) := ∀ d : Fin 3, nl i d < x d ∧ x d ≤ nh i d
lemma leaf (H : Facts) {x} (i) : i < nN → Nb i x → ∃ j < nN, 3 ≤ nk j ∧ ntg j = ntg i ∧ Nb j x := by
  induction i using Nat.strong_induction_on with | _ i ih =>
  --> ih : ∀ m < i, m < nN → Nb m x → ∃ j < nN, 3 ≤ nk j ∧ ntg j = ntg m ∧ Nb j x
  intro a b
  --> a : i < nN;  b : Nb i x
  by_cases k : 3 ≤ nk i
  --> k : 3 ≤ nk i
  · exact ⟨i, a, k, rfl, b⟩
  --> k : ¬3 ≤ nk i
  obtain ⟨l1, l2, t1, t2, m, r⟩ := (H.tree i a).resolve_left k
  --> l1 : n1 i < i;  l2 : n2 i < i;  t1 : ntg (n1 i) = ntg i;  t2 : ntg (n2 i) = ntg i
  --> m : nl (n2 i) (nk i) ≤ nh (n1 i) (nk i)
  --> r : ∀ d < 3, nl (n1 i) d ≤ nl i d ∧ nh i d ≤ nh (n2 i) d ∧ (d = nk i ∨ nh i d ≤ nh (n1 i) d ∧ nl (n2 i) d ≤ nl i d)
  by_cases c : x ⟨nk i, by omega⟩ ≤ nh (n1 i) (nk i)
  --> c : x.ofLp ⟨nk i, ⋯⟩ ≤ nh (n1 i) (nk i)
  · rw [← t1]; refine ih _ l1 (by omega) fun ⟨d, hd⟩ => ?_
    --> x✝ : Fin 3;  d : ℕ;  hd : d < 3
    --> ⊢ nl (n1 i) ↑⟨d, hd⟩ < x.ofLp ⟨d, hd⟩ ∧ x.ofLp ⟨d, hd⟩ ≤ nh (n1 i) ↑⟨d, hd⟩
    obtain ⟨r1, r2, r3⟩ := r d hd
    --> r1 : nl (n1 i) d ≤ nl i d;  r2 : nh i d ≤ nh (n2 i) d
    --> r3 : d = nk i ∨ nh i d ≤ nh (n1 i) d ∧ nl (n2 i) d ≤ nl i d
    refine ⟨r1.trans_lt (b ⟨d, hd⟩).1, ?_⟩
    --> ⊢ x.ofLp ⟨d, hd⟩ ≤ nh (n1 i) ↑⟨d, hd⟩
    rcases r3 with rfl | r3
    --> hd : nk i < 3;  r1 : nl (n1 i) (nk i) ≤ nl i (nk i);  r2 : nh i (nk i) ≤ nh (n2 i) (nk i)
    --> ⊢ x.ofLp ⟨nk i, hd⟩ ≤ nh (n1 i) ↑⟨nk i, hd⟩
    exacts [c, (b ⟨d, hd⟩).2.trans r3.1]
  --> c : ¬x.ofLp ⟨nk i, ⋯⟩ ≤ nh (n1 i) (nk i)
  · rw [← t2]; refine ih _ l2 (by omega) fun ⟨d, hd⟩ => ?_
    --> x✝ : Fin 3;  d : ℕ;  hd : d < 3
    --> ⊢ nl (n2 i) ↑⟨d, hd⟩ < x.ofLp ⟨d, hd⟩ ∧ x.ofLp ⟨d, hd⟩ ≤ nh (n2 i) ↑⟨d, hd⟩
    obtain ⟨r1, r2, r3⟩ := r d hd
    --> r1 : nl (n1 i) d ≤ nl i d;  r2 : nh i d ≤ nh (n2 i) d
    --> r3 : d = nk i ∨ nh i d ≤ nh (n1 i) d ∧ nl (n2 i) d ≤ nl i d
    refine ⟨?_, (b ⟨d, hd⟩).2.trans r2⟩
    --> ⊢ nl (n2 i) ↑⟨d, hd⟩ < x.ofLp ⟨d, hd⟩
    rcases r3 with rfl | r3
    --> hd : nk i < 3;  r1 : nl (n1 i) (nk i) ≤ nl i (nk i);  r2 : nh i (nk i) ≤ nh (n2 i) (nk i)
    --> ⊢ nl (n2 i) ↑⟨nk i, hd⟩ < x.ofLp ⟨nk i, hd⟩
    exacts [m.trans_lt (not_le.1 c), r3.2.trans_lt (b ⟨d, hd⟩).1]
lemma Nb.md {i x} (h : Nb i x) (z) : nmd i z ≤ r2 (Zp z) x := by
  rw [nmd, Finset.sum_range]
  --> ⊢ ∑ i_1, max (max (nl i ↑i_1 - zax (↑i_1) z) (zax (↑i_1) z - nh i ↑i_1)) 0 ^ 2 ≤ r2 (Zp z) x
  refine sum_le_sum fun d _ => ?_
  --> d : Fin 3;  x✝ : d ∈ univ
  --> ⊢ max (max (nl i ↑d - zax (↑d) z) (zax (↑d) z - nh i ↑d)) 0 ^ 2 ≤ (x.ofLp d - (Zp z).ofLp d) ^ 2
  rw [Zp_ap, ← sq_abs (x d - _)]
  --> ⊢ max (max (nl i ↑d - zax (↑d) z) (zax (↑d) z - nh i ↑d)) 0 ^ 2 ≤ |x.ofLp d - zax (↑d) z| ^ 2
  refine pow_le_pow_left₀ (le_max_right _ _) (max_le (max_le ?_ ?_) (abs_nonneg _)) 2 <;>
    linarith [(h d).1, (h d).2, le_abs_self (x d - zax d z), neg_le_abs (x d - zax d z)]
lemma r2_lt {p x : Space} {R} (h : r2 p x < R^2) (k : 0 ≤ R) (d) : p d - R < x d ∧ x d < p d + R := by
  have := abs_lt.1 (abs_lt_of_sq_lt_sq ((r2_le p x d).trans_lt h) k)
  --> this : -R < x.ofLp d - p.ofLp d ∧ x.ofLp d - p.ofLp d < R
  constructor <;> linarith [this.1, this.2]
lemma green (H : Facts) : Green dl epG (GG fGr) := by
  refine ⟨H.pos.1, H.gr.2.1, fun s hs => ?_⟩
  --> s : ℝ;  hs : 0 ≤ s  ⊢ 1 ≤ (dl + s / 2) * (epG + (GG fGr).v s)
  obtain ⟨i, hi, I⟩ := exIn 21 hs
  --> i : ℕ;  hi : i < 21 * nG + 1;  I : In 21 i s
  obtain ⟨a, b⟩ := H.gr.2.2 i hi
  --> a : 0 ≤ sv 21 i;  b : 1 ≤ (dl + sv 21 i / 2) * (epG + glo fGr 21 i)
  have d := H.pos.1
  --> d : 0 < dl
  have e : glo fGr 21 i ≤ (GG fGr).v s := (I.enc fGr).1
  exact b.trans (mul_le_mul (by linarith [I.1]) (by linarith) (pos_of_mul_pos_right (one_pos.trans_le b) (by linarith)).le (by linarith))
def pv (p : Space) (i : ℕ) := gg (PP p i)
lemma pv_nice (p i) : Nice (pv p i) := gg_nice _
lemma PP_fix (H : Facts) (p) {i} (h : i < nB) : PP p i = P0 i := by
  funext d; /-> d : Fin 3  ⊢ PP p i d = P0 i d -/ simp [PP, P0, sc, H.sm.2.1 i h]
lemma pv_fix (H : Facts) (p) {i} (h : i < nB) : pv p i = ph i := by rw [pv, PP_fix H p h, ph]
lemma PP_sh (H : Facts) {b : ℕ} {p : Space} (z : b = 0 → p = 0) {i} (h : i < wn b) (d : Fin 3) : sc (bs (wo b + i)) d (p d) = sc (bs (wo b + i)) d 0 + p d := by
  by_cases e : b = 0
  --> e : b = 0
  · simp [z e]
  --> e : ¬b = 0
  · simp only [wn, if_neg e] at h; /-> h : i < nM -/ simp [wo, e, sc, H.sm.2.2 i h]
lemma Af_sh (δ) (f g : Fn) (p : Space) : Af δ (fun x => f (x - p)) (fun x => g (x - p)) = Af δ f g := by
  have e (f g : Fn) : Vf (fun _ => 1) (fun x => f (x - p)) (fun x => g (x - p)) = Vf (fun _ => 1) f g := integral_sub_right_eq_self (fun x => 1 * (f x * g x)) p
  --> e : ∀ (f g : Space → ℝ), (Vf (fun x => 1) (fun x => f (x - p)) fun x => g (x - p)) = Vf (fun x => 1) f g
  have d (f : Fn) (d) : D d (fun x => f (x - p)) = fun x => D d f (x - p) := by
    funext x; /-> x : Space  ⊢ D d (fun x => f (x - p)) x = D d f (x - p) -/ simp only [D, sub_eq_add_neg, fderiv_comp_add_right]
  simp only [Af, Aw, Tf, d, e]
lemma subR (H : Facts) {b p} (hb : b < 2) (z : b = 0 → p = 0) : Sub1 (wn b) (wn b) (bR b) fun i j => Af dl (pv p (wo b + i)) (pv p (wo b + j)) := by
  have e (i) (h : i < wn b) : pv p (wo b + i) = fun x => ph (wo b + i) (x - p) := by
    funext x; simp only [pv, ph, gg, p3]; refine prod_congr rfl fun d _ => ?_
    --> x : Space;  d : Fin 3;  x✝ : d ∈ univ
    --> ⊢ g1 (PP p (wo b + i) d).a (PP p (wo b + i) d).A (PP p (wo b + i) d).l (x.ofLp d) = g1 (P0 (wo b + i) d).a (P0 (wo b + i) d).A (P0 (wo b + i) d).l ((x - p).ofLp d)
    simp only [PP, P0, PP_sh H z h, g1, PiLp.sub_apply, sub_sub, add_comm (p d)]
  refine mkSub (M := fun j k => bGR j b k) (H.br b hb) fun j _ k hk => ?_
  --> j : ℕ;  x✝ : j < wn b;  k : ℕ;  hk : k < wn b
  --> ⊢ bGR j b k = ∑ l ∈ range (wn b), Af dl (pv p (wo b + k)) (pv p (wo b + l)) * bR b j l
  rw [bGR, if_pos hk]
  --> ⊢ ∑ l ∈ range (wn b), A00 (wo b + k) (wo b + l) * bR b j l = …
  exact sum_congr rfl fun l hl => by rw [e k hk, e l (mem_range.1 hl), Af_sh, PA_eq, A00]
lemma Gram_comm (ε G) (f g : Fn) : Gram ε G f g = Gram ε G g f := by
  unfold Gram; rw [ip_comm]; congr 1; scg2; congr 1
  --> x✝¹ : ℕ;  x✝ : x✝¹ ∈ range G.n  ⊢ Kf (e3 (1 / (4 * G.a x✝¹))) f g = Kf (e3 (1 / (4 * G.a x✝¹))) g f
  unfold Kf; rw [Measure.volume_eq_prod, ← integral_prod_swap]
  --> ⊢ ∫ (z : Space × Space), e3 (1 / (4 * G.a x✝¹)) z.swap.1 z.swap.2 * (f z.swap.1 * g z.swap.2) ∂volume.prod volume = ∫ (z : Space × Space), e3 (1 / (4 * G.a x✝¹)) z.1 z.2 * (g z.1 * f z.2) ∂volume.prod volume
  congr 1; funext z; simp only [Prod.fst_swap, Prod.snd_swap, e3, r2_comm z.1]; /-> z : Space × Space  ⊢ rexp (-(1 / (4 * G.a x✝¹) * r2 z.2 z.1)) * (f z.2 * g z.1) = rexp (-(1 / (4 * G.a x✝¹) * r2 z.2 z.1)) * (g z.1 * f z.2) -/ ring
def Env (b : ℕ) (p x : Space) := ∑ c ∈ range 3, (GG (bE b c)).at (Zp (bz b c)) (x - p)
lemma Env_bd (b p) : Bd (Env b p) := Bd.sum _ fun c => (GS.bd _ _).cmp (by fun_prop)
lemma boxb (H : Facts) {b p r} (hb : b < 2) (z : b = 0 → p = 0) (nr : Nice r) (o : ∀ i < wn b, Af dl (pv p (wo b + i)) r = 0) : Vf (Env b p) r r ≤ (bth b + btr b) * Af dl r r := by
  obtain ⟨t0, t1, rt, tg, o0, en, out⟩ := H.bx1 b hb
  --> t0 : 0 < bth b;  t1 : 0 < btr b;  rt : broot b < nN;  tg : ntg (broot b) = b;  o0 : 0 ≤ bout b
  --> en : ∀ c < 3, (∀ g < gn (bE b c), 0 ≤ gc (bE b c) g) ∧ ∀ d < 3, nl (broot b) d + bout b ≤ zax d (bz b c) ∧ zax d (bz b c) + bout b ≤ nh (broot b) d
  --> out : ∑ c ∈ range 3, gv (bE b c) (bout b ^ 2) ≤ bth b * dl
  let l (j : ℕ) (d : Fin 3) := nl (bo b + j) d + p d
  let h (j : ℕ) (d : Fin 3) := nh (bo b + j) d + p d
  have lh (j) (hj : j < bn b) (d : Fin 3) : l j d < h j d ∧ bk (bo b + j) * (h j d - l j d) < π := by
    simpa [l, h] using (H.bx3 b hb j hj).1 d d.2
  have B := boxes (n := bn b) (l := l) (h := h) (k := fun j => bk (bo b + j)) (δ := dl) nr (Env_bd b p) t0.le (fun _ => exp_pos _) lh
    (fun i hi j hj => by
      --> i : ℕ;  hi : i < bn b;  j : ℕ;  hj : j < i  ⊢ ∃ d, h i d ≤ l j d ∨ h j d ≤ l i d
      rcases (H.bx3 b hb i hi).2 j hj with a | a | a
      --> a : nh (bo b + i) 0 ≤ nl (bo b + j) 0 ∨ nh (bo b + j) 0 ≤ nl (bo b + i) 0
      exacts [⟨0, by simpa [l, h] using a⟩, ⟨1, by simpa [l, h] using a⟩, ⟨2, by simpa [l, h] using a⟩])
    (fun x => by
      --> x : Space
      --> ⊢ Env b p x ≤ bth b * dl ∨ ∃ j < bn b, inb (l j) (h j) x ∧ Env b p x ≤ bth b * dl + bth b * bk (bo b + j) ^ 2 / 2
      by_cases c : Nb (broot b) (x - p)
      --> c : Nb (broot b) (x - p)
      · obtain ⟨i, hi, k, t, N⟩ := leaf H _ rt c
        --> i : ℕ;  hi : i < nN;  k : 3 ≤ nk i;  t : ntg i = ntg (broot b);  N : Nb i (x - p)
        have v : Env b p x ≤ bV b i := sum_le_sum fun c hc => GS.Pos.anti (G := GG _) (en c (mem_range.1 hc)).1 (N.md _)
        rcases H.bx2 b hb i hi with a | a | a | ⟨a1, a2, a⟩
        --> a : nk i < 3
        · omega
        --> a : ntg i ≠ b
        · omega
        --> a : bV b i ≤ bth b * dl
        · exact .inl (v.trans a)
        --> a1 : bo b ≤ i;  a2 : i < bo b + bn b;  a : bV b i ≤ bth b * dl + bth b * bk i ^ 2 / 2
        obtain ⟨j, rfl⟩ := Nat.exists_eq_add_of_le a1
        --> j : ℕ;  hi : bo b + j < nN;  k : 3 ≤ nk (bo b + j);  t : ntg (bo b + j) = ntg (broot b)
        --> N : Nb (bo b + j) (x - p);  v : Env b p x ≤ bV b (bo b + j);  a1 : bo b ≤ bo b + j
        --> a2 : bo b + j < bo b + bn b;  a : bV b (bo b + j) ≤ bth b * dl + bth b * bk (bo b + j) ^ 2 / 2
        refine .inr ⟨j, by omega, fun d => ?_, v.trans a⟩
        --> d : Fin 3  ⊢ l j d < x.ofLp d ∧ x.ofLp d ≤ h j d
        have := N d; simp only [PiLp.sub_apply] at this
        --> this : nl (bo b + j) ↑d < x.ofLp d - p.ofLp d ∧ x.ofLp d - p.ofLp d ≤ nh (bo b + j) ↑d
        constructor <;> simp only [l, h] <;> linarith [this.1, this.2]
      --> c : ¬Nb (broot b) (x - p)
      · refine .inl (le_trans (sum_le_sum fun e he => ?_) out)
        --> e : ℕ;  he : e ∈ range 3  ⊢ (GG (bE b e)).at (Zp (bz b e)) (x - p) ≤ gv (bE b e) (bout b ^ 2)
        obtain ⟨e1, e2⟩ := en e (mem_range.1 he)
        --> e1 : ∀ g < gn (bE b e), 0 ≤ gc (bE b e) g
        --> e2 : ∀ d < 3, nl (broot b) d + bout b ≤ zax d (bz b e) ∧ zax d (bz b e) + bout b ≤ nh (broot b) d
        refine GS.Pos.anti (G := GG _) e1 (not_lt.1 fun q => c fun d => ?_)
        --> q : r2 (Zp (bz b e)) (x - p) < bout b ^ 2;  d : Fin 3
        --> ⊢ nl (broot b) ↑d < (x - p).ofLp d ∧ (x - p).ofLp d ≤ nh (broot b) ↑d
        have u := r2_lt q o0 d; have w := e2 d d.2; rw [Zp_ap] at u
        --> u : zax (↑d) (bz b e) - bout b < (x - p).ofLp d ∧ (x - p).ofLp d < zax (↑d) (bz b e) + bout b
        --> w : nl (broot b) ↑d + bout b ≤ zax (↑d) (bz b e) ∧ zax (↑d) (bz b e) + bout b ≤ nh (broot b) ↑d
        constructor <;> linarith [u.1, u.2, w.1, w.2])
  --> B : Vf (Env b p) r r ≤ bth b * Af dl r r + ∑ j ∈ range (bn b), (bth b * bk (bo b + j) ^ 2 / 2 / ∏ d, (h j d - l j d)) * ip (bx (l j) (h j)) r ^ 2
  let a (j) := ip (bx (l j) (h j)) r
  have R := (green H).res (f := fun j => bx (l j) (h j)) (fun _ => bx_ok _ _) (fun i => pv_nice p (wo b + i)) (subR H hb z) nr o (bn b) fun j => bw b (bo b + j) * a j / btr b
  --> R : (2 * dot (bn b) (fun j => bw b (bo b + j) * a j / btr b) fun j => ip (bx (l j) (h j)) r) ≤ Af dl r r + qf (bn b) (fun i j => Gram epG (GG fGr) (bx (l i) (h i)) (bx (l j) (h j)) - ∑ l_1 ∈ range (wn b), (dot (wn b) (bR b l_1) fun a => ip (bx (l i) (h i)) (pv p (wo b + a))) * dot (wn b) (bR b l_1) fun a => ip (bx (l j) (h j)) (pv p (wo b + a))) fun j => bw b (bo b + j) * a j / btr b
  have b4 (i) (hi : i < bn b) (k) : dot (wn b) (bR b k) (fun a => ip (bx (l i) (h i)) (pv p (wo b + a))) = B4 (bo b + i) b k := by
    refine sum_congr rfl fun m hm => ?_
    --> m : ℕ;  hm : m ∈ range (wn b)
    --> ⊢ bR b k m * (fun a => ip (bx (l i) (h i)) (pv p (wo b + a))) m = bR b k m * B3 (bo b + i) (wo b + m)
    simp only [bx, pv, gg, p3_ip]
    --> ⊢ bR b k m * ∏ d, ip (iv (l i d) (h i d)) (g1 (PP p (wo b + m) d).a (PP p (wo b + m) d).A (PP p (wo b + m) d).l) = bR b k m * B3 (bo b + i) (wo b + m)
    rw [prod_congr rfl (g := fun d : Fin 3 => B2 (bo b + i) (wo b + m) d), Fin.prod_univ_three]; /-> ⊢ bR b k m * (B2 (bo b + i) (wo b + m) ↑0 * B2 (bo b + i) (wo b + m) ↑1 * B2 (bo b + i) (wo b + m) ↑2) = bR b k m * B3 (bo b + i) (wo b + m) -/ rfl
    --> ⊢ ∀ x ∈ univ, ip (iv (l i x) (h i x)) (g1 (PP p (wo b + m) x).a (PP p (wo b + m) x).A (PP p (wo b + m) x).l) = B2 (bo b + i) (wo b + m) ↑x
    intro d _
    --> d : Fin 3;  a✝ : d ∈ univ
    --> ⊢ ip (iv (l i d) (h i d)) (g1 (PP p (wo b + m) d).a (PP p (wo b + m) d).A (PP p (wo b + m) d).l) = B2 (bo b + i) (wo b + m) ↑d
    rw [iv_g1 (P1.h _) (lh i hi d).1.le]
    --> ⊢ AD (PP p (wo b + m) d).a (PP p (wo b + m) d).l (h i d - (PP p (wo b + m) d).A) - AD (PP p (wo b + m) d).a (PP p (wo b + m) d).l (l i d - (PP p (wo b + m) d).A) = B2 (bo b + i) (wo b + m) ↑d
    simp only [PP, PP_sh H z (mem_range.1 hm), l, h, add_sub_add_right_eq_sub]; /-> ⊢ AD (sa (bs (wo b + m))) (bl (wo b + m) ↑d) (nh (bo b + i) ↑d - sc (bs (wo b + m)) (↑d) 0) - AD (sa (bs (wo b + m))) (bl (wo b + m) ↑d) (nl (bo b + i) ↑d - sc (bs (wo b + m)) (↑d) 0) = B2 (bo b + i) (wo b + m) ↑d -/ rfl
  have gr (i) (hi : i < bn b) (j) (hj : j < bn b) : Gram epG (GG fGr) (bx (l i) (h i)) (bx (l j) (h j)) - ∑ k ∈ range (wn b), B4 (bo b + i) b k * B4 (bo b + j) b k = BG b (bo b + i) (bo b + j) := by
    unfold Gram BG; congr 2
    --> ⊢ epG * ip (bx (l i) (h i)) (bx (l j) (h j)) = epG * (B0 (bo b + i) (bo b + j) 0 * B0 (bo b + i) (bo b + j) 1 * B0 (bo b + i) (bo b + j) 2)
    · simp only [bx, p3_ip, iv_iv, l, h, min_add_add_right, max_add_add_right, add_sub_add_right_eq_sub, Fin.prod_univ_three]; /-> ⊢ epG * (max (min (nh (bo b + i) ↑0) (nh (bo b + j) ↑0) - max (nl (bo b + i) ↑0) (nl (bo b + j) ↑0)) 0 * max (min (nh (bo b + i) ↑1) (nh (bo b + j) ↑1) - max (nl (bo b + i) ↑1) (nl (bo b + j) ↑1)) 0 * max (min (nh (bo b + i) ↑2) (nh (bo b + j) ↑2) - max (nl (bo b + i) ↑2) (nl (bo b + j) ↑2)) 0) = … -/ rfl
    --> ⊢ ∑ k ∈ range (GG fGr).n, (GG fGr).c k / √(π / (1 / (4 * (GG fGr).a k))) ^ 3 * Kf (e3 (1 / (4 * (GG fGr).a k))) (bx (l i) (h i)) (bx (l j) (h j)) = ∑ g ∈ range (gn fGr), grc g * (B1 (bo b + i) (bo b + j) 0 g * B1 (bo b + i) (bo b + j) 1 g * B1 (bo b + i) (bo b + j) 2 g)
    refine sum_congr rfl fun g hg => ?_
    --> g : ℕ;  hg : g ∈ range (gn fGr)
    --> ⊢ (GG fGr).c g / √(π / (1 / (4 * (GG fGr).a g))) ^ 3 * Kf (e3 (1 / (4 * (GG fGr).a g))) (bx (l i) (h i)) (bx (l j) (h j)) = …
    have g0 : 0 < 1 / (4 * (GG fGr).a g) := by have := (green H).a g (mem_range.1 hg); /-> this : 0 < (GG fGr).a g -/ positivity
    rw [bx, bx, p3_K g0.le (fun _ => iv_ok _ _) (fun _ => iv_ok _ _), prod_congr rfl fun d _ => iv_K g0 (lh i hi d).1.le (lh j hj d).1.le]
    --> ⊢ … * ∏ d, BB (1 / (4 * (GG fGr).a g)) (l i d) (h i d) (l j d) (h j d) = …
    simp only [BB, l, h, add_sub_add_right_eq_sub, Fin.prod_univ_three]; rfl
  rw [← qf_tri (fun i j => by rw [Gram_comm]; simp only [mul_comm]), qf_congr (N := fun i j => if i < j then 0 else (if i = j then 1.0 else 2.0) * BG b (bo b + i) (bo b + j)) _ (fun i hi j hj => by
    --> R : … ≤ Af dl r r + qf (bn b) (fun i j => if i < j then 0 else (if i = j then 1 else 2) * (… - …)) …
    --> i : ℕ;  hi : i < bn b;  j : ℕ;  hj : j < bn b
    --> ⊢ (if i < j then 0 else (if i = j then 1 else 2) * (Gram epG (GG fGr) (bx (l i) (h i)) (bx (l j) (h j)) - ∑ l_1 ∈ range (wn b), (dot (wn b) (bR b l_1) fun a => ip (bx (l i) (h i)) (pv p (wo b + a))) * dot (wn b) (bR b l_1) fun a => ip (bx (l j) (h j)) (pv p (wo b + a)))) = if i < j then 0 else (if i = j then 1.0 else 2.0) * BG b (bo b + i) (bo b + j)
    simp only [b4 i hi, b4 j hj, gr i hi j hj, o10, show (2.0:ℝ) = 2 by norm_num])] at R
  --> R : … ≤ Af dl r r + qf (bn b) (fun i j => if i < j then 0 else (if i = j then 1.0 else 2.0) * BG b (bo b + i) (bo b + j)) …
  have Q := psd_qf (H.bx4 b hb) fun j => bw b (bo b + j) * a j / btr b
  --> Q : 0 ≤ qf (bn b) (fun i j => (if i = j then btr b / bw b (bo b + i) else 0) - if i < j then 0 else (if i = j then 1.0 else 2.0) * BG b (bo b + i) (bo b + j)) fun j => bw b (bo b + j) * a j / btr b
  rw [qf_sub, qf_diag] at Q
  --> Q : 0 ≤ ∑ i ∈ range (bn b), btr b / bw b (bo b + i) * (bw b (bo b + i) * a i / btr b) ^ 2 - qf (bn b) (fun i j => …) …
  set S := ∑ j ∈ range (bn b), bw b (bo b + j) * a j ^ 2 with hS
  have e1 : ∑ i ∈ range (bn b), btr b / bw b (bo b + i) * (bw b (bo b + i) * a i / btr b) ^ 2 = S / btr b := by
    rw [hS, sum_div]; refine sum_congr rfl fun i _ => ?_
    --> i : ℕ;  x✝ : i ∈ range (bn b)
    --> ⊢ btr b / bw b (bo b + i) * (bw b (bo b + i) * a i / btr b) ^ 2 = bw b (bo b + i) * a i ^ 2 / btr b
    by_cases w : bw b (bo b + i) = 0
    --> w : bw b (bo b + i) = 0
    · simp [w]
    --> w : ¬bw b (bo b + i) = 0
    · field_simp
  have e2 : dot (bn b) (fun j => bw b (bo b + j) * a j / btr b) (fun j => ip (bx (l j) (h j)) r) = S / btr b := by
    rw [hS, sum_div]; refine sum_congr rfl fun i _ => ?_; simp only [a]; /-> i : ℕ;  x✝ : i ∈ range (bn b)  ⊢ bw b (bo b + i) * ip (bx (l i) (h i)) r / btr b * ip (bx (l i) (h i)) r = bw b (bo b + i) * ip (bx (l i) (h i)) r ^ 2 / btr b -/ ring
  have e3 : Vf (Env b p) r r ≤ bth b * Af dl r r + S := by
    simp only [l, h, add_sub_add_right_eq_sub, Fin.prod_univ_three] at B; /-> B : Vf (Env b p) r r ≤ bth b * Af dl r r + ∑ x ∈ range (bn b), bth b * bk (bo b + x) ^ 2 / 2 / ((nh (bo b + x) ↑0 - nl (bo b + x) ↑0) * (nh (bo b + x) ↑1 - nl (bo b + x) ↑1) * (nh (bo b + x) ↑2 - nl (bo b + x) ↑2)) * ip (bx (fun d => nl (bo b + x) ↑d + p.ofLp d) fun d => nh (bo b + x) ↑d + p.ofLp d) r ^ 2 -/ exact B
  have := (div_le_iff₀ t1).1 (show S / btr b ≤ Af dl r r by linarith)
  --> this : S ≤ Af dl r r * btr b
  linarith
lemma xres (H : Facts) {r} (nr : Nice r) (o : ∀ i < nB, Af dl (ph i) r = 0) (y : ℕ → ℝ) : qf nC (fun i j => Xp i j - xDl i j) y - thX * Af dl r r ≤ qf nC Xp fun i => y i + ip (ph i) r := by
  have S : Sub1 nB nB (bR 0) fun i j => Af dl (ph i) (ph j) := by
    have := subR H (b := 0) (p := 0) two_pos fun _ => rfl
    --> this : Sub1 (wn 0) (wn 0) (bR 0) fun i j => Af dl (pv 0 (wo 0 + i)) (pv 0 (wo 0 + j))
    simp only [wo, wn, if_true, zero_add] at this; /-> this : Sub1 nB nB (bR 0) fun i j => Af dl (pv 0 i) (pv 0 j) -/ exact this
  have N : nq nC nC xT (fun i => ip (ph i) r) ≤ Af dl r r := by
    refine (mkSub (G := CG) H.xt fun _ _ _ _ => rfl).use fun c => ((green H).res ph_ok ph_nice S nr o nC c).trans_eq ?_
    --> c : ℕ → ℝ
    --> ⊢ Af dl r r + qf nC (fun i j => Gram epG (GG fGr) (ph i) (ph j) - ∑ l ∈ range nB, (dot nB (bR 0 l) fun a => ip (ph i) (ph a)) * dot nB (bR 0 l) fun a => ip (ph j) (ph a)) c = Af dl r r + qf nC CG c
    congr 2; funext i j
    --> i j : ℕ  ⊢ (Gram epG (GG fGr) (ph i) (ph j) - …) = CG i j
    simp only [Gram, PS_eq]; unfold CG; congr 2
    --> ⊢ ∑ k ∈ range (GG fGr).n, (GG fGr).c k / √(π / (1 / (4 * (GG fGr).a k))) ^ 3 * Kf (e3 (1 / (4 * (GG fGr).a k))) (ph i) (ph j) = ∑ g ∈ range (gn fGr), grc g * (C1 i j 0 g * C1 i j 1 g * C1 i j 2 g)
    refine sum_congr rfl fun g hg => ?_
    --> g : ℕ;  hg : g ∈ range (gn fGr)
    --> ⊢ (GG fGr).c g / √(π / (1 / (4 * (GG fGr).a g))) ^ 3 * Kf (e3 (1 / (4 * (GG fGr).a g))) (ph i) (ph j) = …
    have g0 : 0 < 1 / (4 * (GG fGr).a g) := by have := (green H).a g (mem_range.1 hg); positivity
    rw [ph, ph, gg, gg, p3_K g0.le (fun _ => g1_ok (P1.h _) _ _) (fun _ => g1_ok (P1.h _) _ _), prod_congr rfl fun d _ => (K2_eq (P1.h _) (P1.h _) g0.le _ _ _ _).1, Fin.prod_univ_three]; /-> ⊢ … * (K2 (P0 i 0).a (P0 i 0).A (P0 i 0).l (P0 j 0).a (P0 j 0).A (P0 j 0).l (1 / (4 * (GG fGr).a g)) * K2 (P0 i 1).a (P0 i 1).A (P0 i 1).l (P0 j 1).a (P0 j 1).A (P0 j 1).l (1 / (4 * (GG fGr).a g)) * K2 (P0 i 2).a (P0 i 2).A (P0 i 2).l (P0 j 2).a (P0 j 2).A (P0 j 2).l (1 / (4 * (GG fGr).a g))) = … -/ rfl
  have Q := H.x2 fun i => if i < nC then y i else ip (ph (i - nC)) r
  --> Q : 0 ≤ ∑ i ∈ range (nC + nC), ∑ j ∈ range (nC + nC), (if i < nC then y i else ip (ph (i - nC)) r) * (fun i j => if i < nC then if j < nC then xDl i j else Xp i (j - nC) else if j < nC then Xp (i - nC) j else Xp (i - nC) (j - nC) + thX * ∑ k ∈ range nC, xT k (i - nC) * xT k (j - nC)) i j * if j < nC then y j else ip (ph (j - nC)) r
  have M := mul_le_mul_of_nonneg_left N H.pos.2.2.2.1
  --> M : (thX * nq nC nC xT fun i => ip (ph i) r) ≤ thX * Af dl r r
  rw [← qf_nq, ← qf_cm] at M
  --> M : (qf nC (fun i j => thX * ∑ k ∈ range nC, xT k i * xT k j) fun i => ip (ph i) r) ≤ thX * Af dl r r
  refine le_trans (sub_le_sub_left M _) (sub_nonneg.1 (Q.trans_eq ?_))
  simp only [sum_range_add, qf, ← sum_add_distrib, ← sum_sub_distrib]
  refine sum_congr rfl fun i hi => sum_congr rfl fun j hj => ?_
  --> i : ℕ;  hi : i ∈ range nC;  j : ℕ;  hj : j ∈ range nC  ⊢ (long)
  simp only [mem_range.1 hi, mem_range.1 hj, if_true, add_lt_iff_neg_left, Nat.not_lt_zero, if_false, Nat.add_sub_cancel_left]; /-> ⊢ y i * xDl i j * y j + y i * Xp i j * ip (ph j) r + (ip (ph i) r * Xp i j * y j + ip (ph i) r * (Xp i j + thX * ∑ x ∈ range nC, xT x i * xT x j) * ip (ph j) r) = (y i + ip (ph i) r) * Xp i j * (y j + ip (ph j) r) - (y i * (Xp i j - xDl i j) * y j - ip (ph i) r * (thX * ∑ x ∈ range nC, xT x i * xT x j) * ip (ph j) r) -/ ring

end
end
section
open MeasureTheory Finset Real Numerics
noncomputable section
def VP (v : ℕ) : Space := !₂[vx v 0, vx v 1, vx v 2]
lemma VP_ap (v) (d : Fin 3) : VP v d = vx v d := by fin_cases d <;> rfl
def Pot (v k : ℕ) := (GG (tf (vt v) k)).at (VP v)
lemma Pot_bd (v k) : Bd (Pot v k) := GS.bd _ _
lemma Jq_comm (q e f a x) : Jq q e f (a^2) x = Jq q f e (a^2) x := JJ_comm (sq_nonneg a) dl (eo e) (eo f) ⟨sa (es e), _, el e, exp_pos _⟩ ⟨sa (es f), _, el f, exp_pos _⟩ x
lemma nBT : nB ≤ nT := Nat.le_add_right _ _
section
lemma Jt_r (j t : ℕ) : Jt j t = Jtr j t := by
  rw [Jt]; split_ifs with h h2
  --> h : j < nJA;  h2 : jm j (pa t) * jm j (pb t) = 0  ⊢ Jtr j t = Jtr j t
  · rfl
  --> h : j < nJA;  h2 : ¬jm j (pa t) * jm j (pb t) = 0  ⊢ JtA j t = Jtr j t
  · rw [JtA, if_neg h2]
  --> h : ¬j < nJA  ⊢ JtB (j - nJA) t = Jtr j t
  · rw [JtB, Nat.add_sub_cancel' (not_lt.1 h)]
variable (H : Facts) {v i j : ℕ} (hv : v < nV) (hi : i < nT) (hj : j < nT)
include H hv hi hj
lemma Jq_eq {o u} (ho : o < 3) (hu : u < 3) (d : Fin 3) (a x) : Jq (vq v d) (ex i d o) (ex j d u) a x = JJ dl o u (PP (VP v) i d) (PP (VP v) j d) a x := by
  simp only [Jq, JJ, PP, (H.ex i hi d d.2 o ho).2, (H.ex j hj d d.2 u hu).2, ((H.vj v hv).2.2.2 d d.2).1, VP_ap, vx]
lemma JT_eq {k g o u} (hk : k < 4) (hg : g < gn (tf (vt v) k)) (ho : o < 3) (hu : u < 3) (d : Fin 3) : JT v k g i o j u d = JJ dl o u (PP (VP v) i d) (PP (VP v) j d) (ga (tf (vt v) k) g) (VP v d) := by
  obtain ⟨a, b⟩ := ((H.vj v hv).2.2.2 d d.2).2 k hk g hg
  --> a : jq (vj v k ↑d + g) = vq v ↑d;  b : js (vj v k ↑d + g) = gs (tf (vt v) k) g
  rw [← Jq_eq H hv hi hj ho hu, JT, Jt_r, Jtr, a, b, VP_ap]
  --> ⊢ Jq (vq v ↑d) (pa (tri (ex i (↑d) o) (ex j (↑d) u))) (pb (tri (ex i (↑d) o) (ex j (↑d) u))) (gs (tf (vt v) k) g ^ 2) (qx (vq v ↑d)) = Jq (vq v ↑d) (ex i (↑d) o) (ex j (↑d) u) (ga (tf (vt v) k) g) (vx v ↑d)
  exact H.sym (fun e f => Jq _ e f _ _) (fun _ _ => Jq_comm ..) le_rfl (H.ex i hi d d.2 o ho).1 (H.ex j hj d d.2 u hu).1
lemma JD_eq (g) {o} (ho : o < 2) (d : Fin 3) : JD v g i j o d = JT v 1 g i o j o d := by
  have a := H.ex i hi d d.2 o (by omega); have b := H.ex j hj d d.2 o (by omega)
  --> a : ex i (↑d) o < 400 ∧ eo (ex i (↑d) o) = o ∧ es (ex i (↑d) o) = bs i ∧ el (ex i (↑d) o) = bl i ↑d
  --> b : ex j (↑d) o < 400 ∧ eo (ex j (↑d) o) = o ∧ es (ex j (↑d) o) = bs j ∧ el (ex j (↑d) o) = bl j ↑d
  have := H.jd v hv d d.2
  --> this : nJ ≤ vj v 1 ↑d
  rw [JD, Jd, JT, Jt_r, Jtr, Nat.add_sub_cancel' (by omega), if_pos]
  --> ⊢ eo (pa (tri (ex i (↑d) o) (ex j (↑d) o))) = eo (pb (tri (ex i (↑d) o) (ex j (↑d) o))) ∧ eo (pa (tri (ex i (↑d) o) (ex j (↑d) o))) < 2
  rcases H.tri _ a.1 _ b.1 with e | e <;> simp [e.1, e.2, a.2.1, b.2.1, ho]
lemma PR_eq {k g} (hk : k < 4) (hg : g < gn (tf (vt v) k)) (a b : ℕ) : PR v k g i a j b = Vf (e3 (ga (tf (vt v) k) g) (VP v)) (og dl (fun d => if a = d.val then 2 else 0) (PP (VP v) i)) (og dl (fun d => if b = d.val then 2 else 0) (PP (VP v) j)) := by
  rw [og_V (ga0 _ _), ← prod_congr rfl fun d _ => JT_eq H hv hi hj hk hg (by split_ifs <;> omega) (by split_ifs <;> omega) d, Fin.prod_univ_three]; /-> ⊢ PR v k g i a j b = JT v k g i (if a = ↑0 then 2 else 0) j (if b = ↑0 then 2 else 0) ↑0 * JT v k g i (if a = ↑1 then 2 else 0) j (if b = ↑1 then 2 else 0) ↑1 * JT v k g i (if a = ↑2 then 2 else 0) j (if b = ↑2 then 2 else 0) ↑2 -/ rfl
lemma PD_eq {g} (hg : g < gn (tf (vt v) 1)) (a : ℕ) : PD v g i j a = Vf (e3 (ga (tf (vt v) 1) g) (VP v)) (og dl (fun d => if a = d.val then 1 else 0) (PP (VP v) i)) (og dl (fun d => if a = d.val then 1 else 0) (PP (VP v) j)) := by
  rw [og_V (ga0 _ _), ← prod_congr rfl fun d _ => (JD_eq H hv hi hj g (by split_ifs <;> omega) d).trans (JT_eq H hv hi hj (by omega) hg (by split_ifs <;> omega) (by split_ifs <;> omega) d), Fin.prod_univ_three]; /-> ⊢ PD v g i j a = JD v g i j (if a = ↑0 then 1 else 0) ↑0 * JD v g i j (if a = ↑1 then 1 else 0) ↑1 * JD v g i j (if a = ↑2 then 1 else 0) ↑2 -/ rfl
omit H hv hi hj in
lemma og3 (n P) : og dl (fun d => if 3 = d.val then n else 0) P = gg P := by
  rw [gg_og dl]; congr 1; funext d; /-> d : Fin 3  ⊢ (if 3 = ↑d then n else 0) = 0 -/ exact if_neg (by omega)
omit H hv hi hj in
lemma feq (a d : Fin 3) : a.val = d.val ↔ d = a := by omega
omit hi hj in
lemma pot3 : 0 < gn (tf (vt v) 3) ∧ ga (tf (vt v) 3) 0 = 0 := by simp [ga, (H.vj v hv).2.1, (H.vj v hv).2.2.1]
lemma MS_eq : PR v 3 0 i 3 j 3 = ip (pv (VP v) i) (pv (VP v) j) := by
  rw [PR_eq H hv hi hj (by omega) (pot3 H hv).1, (pot3 H hv).2, og3, og3, Vf_e0]; /-> ⊢ ip (gg (PP (VP v) i)) (gg (PP (VP v) j)) = ip (pv (VP v) i) (pv (VP v) j) -/ rfl
lemma MA_eq : MA v i j = Af dl (pv (VP v) i) (pv (VP v) j) := by
  rw [pv, ← Ag_ip _ _ (pv_nice _ _)]; unfold Ag
  --> ⊢ MA v i j = ip (fun x => ∑ d, og dl (fun k => if k = d then 2 else 0) (PP (VP v) i) x) (pv (VP v) j)
  rw [ip_sum _ (fun _ => og_ok ..) (pv_nice _ _).ok, MA, Finset.sum_range]
  --> ⊢ ∑ i_1, PR v 3 0 i (↑i_1) j 3 = ∑ i_1, ip (og dl (fun k => if k = i_1 then 2 else 0) (PP (VP v) i)) (pv (VP v) j)
  refine sum_congr rfl fun a _ => ?_
  --> a : Fin 3;  x✝ : a ∈ univ
  --> ⊢ PR v 3 0 i (↑a) j 3 = ip (og dl (fun k => if k = a then 2 else 0) (PP (VP v) i)) (pv (VP v) j)
  rw [PR_eq H hv hi hj (by omega) (pot3 H hv).1, (pot3 H hv).2, og3, Vf_e0]; simp only [feq]; /-> ⊢ ip (og dl (fun d => if d = a then 2 else 0) (PP (VP v) i)) (gg (PP (VP v) j)) = ip (og dl (fun d => if d = a then 2 else 0) (PP (VP v) i)) (pv (VP v) j) -/ rfl
lemma MAA_eq {k g} (hk : k < 4) (hg : g < gn (tf (vt v) k)) : MAA v k g i j = Vf (e3 (ga (tf (vt v) k) g) (VP v)) (Ag dl (PP (VP v) i)) (Ag dl (PP (VP v) j)) := by
  unfold Ag; rw [Vf_sum2 (e3_bd (ga0 _ _) _) (fun _ => og_ok ..) (fun _ => og_ok ..)]
  --> ⊢ MAA v k g i j = ∑ i_1, ∑ j_1, Vf (e3 (ga (tf (vt v) k) g) (VP v)) (og dl (fun k => if k = i_1 then 2 else 0) (PP (VP v) i)) (og dl (fun k => if k = j_1 then 2 else 0) (PP (VP v) j))
  simp only [MAA, Finset.sum_range, PR_eq H hv hi hj hk hg, feq]
lemma MW_eq : MW v i j = Vf (Pot v 2) (Ag dl (PP (VP v) i)) (Ag dl (PP (VP v) j)) := by
  rw [Pot, GS.V _ _ (Ag_ok ..) (Ag_ok ..)]
  --> ⊢ MW v i j = ∑ i_1 ∈ range (GG (tf (vt v) 2)).n, (GG (tf (vt v) 2)).c i_1 * Vf (e3 ((GG (tf (vt v) 2)).a i_1) (VP v)) (Ag dl (PP (VP v) i)) (Ag dl (PP (VP v) j))
  exact sum_congr rfl fun g hg => by rw [MAA_eq H hv hi hj (by omega) (mem_range.1 hg)]; /-> g : ℕ;  hg : g ∈ range (GG (tf (vt v) 2)).n  ⊢ gc (tf (vt v) 2) g * Vf (e3 (ga (tf (vt v) 2) g) (VP v)) (Ag dl (PP (VP v) i)) (Ag dl (PP (VP v) j)) = (GG (tf (vt v) 2)).c g * Vf (e3 ((GG (tf (vt v) 2)).a g) (VP v)) (Ag dl (PP (VP v) i)) (Ag dl (PP (VP v) j)) -/ rfl
lemma MU_eq : MU v i j = Vf (Pot v 0) (pv (VP v) i) (pv (VP v) j) := by
  rw [Pot, GS.V _ _ (pv_nice ..).ok (pv_nice ..).ok]
  --> ⊢ MU v i j = ∑ i_1 ∈ range (GG (tf (vt v) 0)).n, (GG (tf (vt v) 0)).c i_1 * Vf (e3 ((GG (tf (vt v) 0)).a i_1) (VP v)) (pv (VP v) i) (pv (VP v) j)
  exact sum_congr rfl fun g hg => by rw [PR_eq H hv hi hj (by omega) (mem_range.1 hg), og3, og3]; /-> g : ℕ;  hg : g ∈ range (GG (tf (vt v) 0)).n  ⊢ gc (tf (vt v) 0) g * Vf (e3 (ga (tf (vt v) 0) g) (VP v)) (gg (PP (VP v) i)) (gg (PP (VP v) j)) = (GG (tf (vt v) 0)).c g * Vf (e3 ((GG (tf (vt v) 0)).a g) (VP v)) (pv (VP v) i) (pv (VP v) j) -/ rfl
lemma ME_eq : ME v i j = Aw dl (Pot v 1) (pv (VP v) i) (pv (VP v) j) := by
  rw [Pot, GS.A _ _ _ (pv_nice ..) (pv_nice ..)]
  --> ⊢ ME v i j = ∑ i_1 ∈ range (GG (tf (vt v) 1)).n, (GG (tf (vt v) 1)).c i_1 * Aw dl (e3 ((GG (tf (vt v) 1)).a i_1) (VP v)) (pv (VP v) i) (pv (VP v) j)
  refine sum_congr rfl fun g hg => ?_
  --> g : ℕ;  hg : g ∈ range (GG (tf (vt v) 1)).n
  --> ⊢ gc (tf (vt v) 1) g * (0.5 * ∑ a ∈ range 3, PD v g i j a + dl * PD v g i j 3) = (GG (tf (vt v) 1)).c g * Aw dl (e3 ((GG (tf (vt v) 1)).a g) (VP v)) (pv (VP v) i) (pv (VP v) j)
  simp only [Finset.sum_range, PD_eq H hv hi hj (mem_range.1 hg), og3, feq, Aw, Tf, pv, gg_D dl, show (0.5:ℝ) = 1/2 by norm_num]; rfl
lemma MV_eq : MV v i j = ∑ c ∈ range 3, Vf ((GG (tf c 0)).at (Rn c)) (pv (VP v) i) (pv (VP v) j) := by
  refine sum_congr rfl fun c _ => ?_
  --> c : ℕ;  x✝ : c ∈ range 3
  --> ⊢ ∑ g ∈ range (gn (tf c 0)), gc (tf c 0) g * (JV (vq v 0) (ex i 0 0) (ex j 0 0) c g * JV (vq v 1) (ex i 1 0) (ex j 1 0) c g * JV (vq v 2) (ex i 2 0) (ex j 2 0) c g) = …
  rw [GS.V _ _ (pv_nice ..).ok (pv_nice ..).ok]
  --> ⊢ … = ∑ i_1 ∈ range (GG (tf c 0)).n, (GG (tf c 0)).c i_1 * Vf (e3 ((GG (tf c 0)).a i_1) (Rn c)) (pv (VP v) i) (pv (VP v) j)
  refine sum_congr rfl fun g _ => ?_
  --> g : ℕ;  x✝ : g ∈ range (GG (tf c 0)).n
  --> ⊢ … = (GG (tf c 0)).c g * Vf (e3 ((GG (tf c 0)).a g) (Rn c)) (pv (VP v) i) (pv (VP v) j)
  rw [pv, pv, gg_V (GS.h _ _) dl]
  --> ⊢ … = (GG (tf c 0)).c g * (JJ dl 0 0 (PP (VP v) i 0) (PP (VP v) j 0) ((GG (tf c 0)).a g) ((Rn c).ofLp 0) * JJ dl 0 0 (PP (VP v) i 1) (PP (VP v) j 1) ((GG (tf c 0)).a g) ((Rn c).ofLp 1) * JJ dl 0 0 (PP (VP v) i 2) (PP (VP v) j 2) ((GG (tf c 0)).a g) ((Rn c).ofLp 2))
  simp only [← Jq_eq H hv hi hj three_pos three_pos, Rn_ap, JV]
  rw [((H.vj v hv).2.2.2 0 (by omega)).1, ((H.vj v hv).2.2.2 1 (by omega)).1, ((H.vj v hv).2.2.2 2 (by omega)).1]; rfl
end
lemma PotN (H : Facts) {c} (h : c < 3) (k) : Pot c k = (GG (tf c k)).at (Rn c) := by
  obtain ⟨a, b, x, y⟩ := H.vn.2 c h
  --> a : vt c = c;  b : vq c 2 = c;  x : vx c 0 = 0;  y : vx c 1 = 0
  rw [Pot, a, Rn_eq, VP, x, y, vx, b, qx, if_pos h]; /-> ⊢ (GG (tf c k)).at !₂[0, 0, nz c] = (GG (tf c k)).at (Zp (nz c)) -/ rfl
lemma cnV (H : Facts) {c} (h : c < 3) : c < nV := h.trans_le H.vn.1
def LF (w : ℕ) (f g : Fn) := if w = 0 then Af dl f g else ip f g
lemma LL_eq (H : Facts) {v k j} (hv : v < nV) (hk : k < nB) (hj : j < nT) (w) : LL v w k j = LF w (ph k) (pv (VP v) j) := by
  have e (v) (hv : v < nV) : Lf v w k j = LF w (ph k) (pv (VP v) j) := by
    rw [Lf, MA_eq H hv (hk.trans_le nBT) hj, MS_eq H hv (hk.trans_le nBT) hj, pv_fix H _ hk]; /-> ⊢ (if w = 0 then Af dl (ph k) (pv (VP v) j) else ip (ph k) (pv (VP v) j)) = LF w (ph k) (pv (VP v) j) -/ rfl
  unfold LL; split_ifs with c
  --> c : j < nB  ⊢ L0 j w k = LF w (ph k) (pv (VP v) j)
  · rw [L0, e 0 (cnV H three_pos), pv_fix H _ c, pv_fix H _ c]
  --> c : ¬j < nB  ⊢ Lm v w (j - nB) k = LF w (ph k) (pv (VP v) j)
  · rw [Lm, Nat.add_sub_cancel' (by omega), e v hv]
lemma VA_eq (H : Facts) {v i j} (hv : v < nV) (hi : i < nT) (hj : j < nT) : VA v i j = Af dl (pv (VP v) i) (pv (VP v) j) := by
  unfold VA; split_ifs with c
  --> c : i < nB  ⊢ LL v 0 i j = Af dl (pv (VP v) i) (pv (VP v) j)
  · rw [LL_eq H hv c hj, pv_fix H _ c]; /-> ⊢ LF 0 (ph i) (pv (VP v) j) = Af dl (ph i) (pv (VP v) j) -/ rfl
  --> c : ¬i < nB  ⊢ MA v i j = Af dl (pv (VP v) i) (pv (VP v) j)
  · exact MA_eq H hv hi hj
lemma VV_eq (H : Facts) {v i j} (hv : v < nV) (hi : i < nT) (hj : j < nT) : VV v i j = ∑ c ∈ range 3, Vf ((GG (tf c 0)).at (Rn c)) (pv (VP v) i) (pv (VP v) j) := by
  unfold VV; split_ifs with a b
  --> a : i < nB;  b : j < nB
  --> ⊢ V0 i j = ∑ c ∈ range 3, Vf ((GG (tf c 0)).at (Rn c)) (pv (VP v) i) (pv (VP v) j)
  · refine sum_congr rfl fun c hc => ?_
    --> c : ℕ;  hc : c ∈ range 3  ⊢ MU c i j = Vf ((GG (tf c 0)).at (Rn c)) (pv (VP v) i) (pv (VP v) j)
    rw [MU_eq H (cnV H (mem_range.1 hc)) hi hj, PotN H (mem_range.1 hc)]; /-> ⊢ Vf ((GG (tf c 0)).at (Rn c)) (pv (VP c) i) (pv (VP c) j) = … -/ simp only [pv_fix H _ a, pv_fix H _ b]
  --> a : i < nB;  b : ¬j < nB
  --> ⊢ MV v j i = ∑ c ∈ range 3, Vf ((GG (tf c 0)).at (Rn c)) (pv (VP v) i) (pv (VP v) j)
  · rw [MV_eq H hv hj hi]; /-> ⊢ ∑ c ∈ range 3, Vf ((GG (tf c 0)).at (Rn c)) (pv (VP v) j) (pv (VP v) i) = … -/ exact sum_congr rfl fun _ _ => Vf_comm ..
  --> a : ¬i < nB  ⊢ MV v i j = ∑ c ∈ range 3, Vf ((GG (tf c 0)).at (Rn c)) (pv (VP v) i) (pv (VP v) j)
  · exact MV_eq H hv hi hj
lemma QQ_eq (H : Facts) {v} (hv : v < nV) (w x) : qf nT (fun i j => QQ v w i j) x = qf (ln w) (fun k l => LN k l w) fun k => LF w (ph k) (lc nT x (pv (VP v))) := by
  rw [qf_congr' (n := ln w) (y := fun k => dot nT (LL v w k) x), qf_comp]
  --> ⊢ qf nT (fun i j => QQ v w i j) x = qf nT (fun i j => dot (ln w) (fun k => LL v w k i) fun k => dot (ln w) (fun l => LN k l w) fun l => LL v w l j) x
  · refine qf_congr _ fun i _ j _ => ?_
    --> i : ℕ;  x✝¹ : i < nT;  j : ℕ;  x✝ : j < nT
    --> ⊢ QQ v w i j = dot (ln w) (fun k => LL v w k i) fun k => dot (ln w) (fun l => LN k l w) fun l => LL v w l j
    by_cases b : j < nB
    --> b : j < nB
    · by_cases a : i < nB <;> simp only [QQ, Q0, Qf, N0, Nf, LL, dot, a, b, and_true, if_true, if_false]
    --> b : ¬j < nB
    · simp only [QQ, Qf, Nm, Nf, dot, b, and_false, if_false, Nat.add_sub_cancel' (not_lt.1 b)]
  --> ⊢ ∀ i < ln w, LF w (ph i) (lc nT x (pv (VP v))) = dot nT (LL v w i) x
  intro k hk
  --> k : ℕ;  hk : k < ln w  ⊢ LF w (ph k) (lc nT x (pv (VP v))) = dot nT (LL v w k) x
  have hk : k < nB := by have := H.sm.1; unfold ln at hk; /-> hk : k < if w = 0 then nB else nC;  this : nC ≤ nB -/ split_ifs at hk <;> omega
  rw [dot_comm, dot_congr (fun _ _ => rfl) fun j hj => LL_eq H hv hk hj w]
  --> ⊢ LF w (ph k) (lc nT x (pv (VP v))) = dot nT x fun j => LF w (ph k) (pv (VP v) j)
  unfold LF; split_ifs
  --> h✝ : w = 0  ⊢ Af dl (ph k) (lc nT x (pv (VP v))) = dot nT x fun j => Af dl (ph k) (pv (VP v) j)
  · simp only [(formA dl).s (ph k)]; /-> ⊢ Af dl (lc nT x (pv (VP v))) (ph k) = dot nT x fun j => Af dl (pv (VP v) j) (ph k) -/ exact (formA dl).lc (pv_nice _) (ph_nice k) ..
  --> h✝ : ¬w = 0  ⊢ ip (ph k) (lc nT x (pv (VP v))) = dot nT x fun j => ip (ph k) (pv (VP v) j)
  · simp only [ip_comm (ph k)]; /-> ⊢ ip (lc nT x (pv (VP v))) (ph k) = dot nT x fun j => ip (pv (VP v) j) (ph k) -/ exact ip_lc (fun _ => (pv_nice ..).ok) (ph_ok k) ..
lemma VW (H : Facts) {v} (hv : v < nV) (x) : 0 < Pot v 0 x ∧ 1 ≤ Pot v 0 x * Pot v 2 x := by
  obtain ⟨i, hi, I⟩ := exIn (tm (vt v)) (r2_pos (VP v) x)
  --> i : ℕ;  hi : i < tm (vt v) * nG + 1;  I : In (tm (vt v)) i (r2 (VP v) x)
  obtain ⟨a, b⟩ := lt_min_iff.1 (H.vw _ (H.vj v hv).1 i hi)
  --> a : 0 < glo (tf (vt v) 0) (tm (vt v)) i
  --> b : 0 < glo (tf (vt v) 0) (tm (vt v)) i * glo (tf (vt v) 2) (tm (vt v)) i - 1
  have c : _ ≤ Pot v 0 x := (I.enc _).1
  --> c : glo (tf (vt v) 0) (tm (vt v)) i ≤ Pot v 0 x
  have d : _ ≤ Pot v 2 x := (I.enc _).1
  --> d : glo (tf (vt v) 2) (tm (vt v)) i ≤ Pot v 2 x
  have b := sub_pos.1 b
  --> b : 1 < glo (tf (vt v) 0) (tm (vt v)) i * glo (tf (vt v) 2) (tm (vt v)) i
  exact ⟨a.trans_le c, b.le.trans (mul_le_mul c d (pos_of_mul_pos_right (one_pos.trans b) a.le).le (a.le.trans c))⟩
def Q0f (ψ : Fn) := (1 - 4*ep) * Af dl ψ ψ - ∑ c ∈ range 3, Vf ((GG (tf c 0)).at (Rn c)) ψ ψ + qf nC Xp fun i => ip (ph i) ψ
lemma ip_ax {f g h : Fn} (a : Ok f) (b : Ok g) (k : Ok h) : ip h (ax f 1 g) = ip h f + ip h g := by
  have := Vf_ax (Bd.const 1) 1 a b k
  --> this : Vf (fun x => 1) (ax f 1 g) h = Vf (fun x => 1) f h + 1 * Vf (fun x => 1) g h
  simpa only [Vf_const, one_mul, ip_comm _ h] using this
lemma qf_tri' {n} {M : ℕ → ℕ → ℝ} (h : ∀ i < n, ∀ j < n, M i j = M j i) (x) : qf n (fun i j => if i < j then 0 else (if i = j then 1 else 2) * M i j) x = qf n M x := by
  have e (i) (hi : i < n) (j) (hj : j < n) : (M i j + M j i) / 2 = M i j := by rw [h j hj i hi]; /-> ⊢ (M i j + M i j) / 2 = M i j -/ ring
  exact (qf_congr x fun i hi j hj => by rw [e i hi j hj]).trans ((qf_tri (M := fun i j => (M i j + M j i) / 2) (fun _ _ => by rw [add_comm]) x).trans (qf_congr x e))
lemma FM_r (v j k : ℕ) : FM v j k = FMr v j k := by
  rw [FM]; split_ifs with h
  --> h : v = vFar  ⊢ FMx j k = FMr v j k
  · rw [FMx, h]
  --> h : ¬v = vFar  ⊢ FMy v j k = FMr v j k
  · rw [FMy]
lemma FG_r (v j k : ℕ) : FG v j k = FGr v j k := by
  rw [FG]; split_ifs with h
  --> h : v = vFar  ⊢ FGx j k = FGr v j k
  · rw [FGx, h]
  --> h : ¬v = vFar  ⊢ FGy v j k = FGr v j k
  · rw [FGy]
lemma FA_r (v j k : ℕ) : FA v j k = FAr v j k := by
  rw [FA]; split_ifs with h
  --> h : v = vFar  ⊢ FAx j k = FAr v j k
  · rw [FAx, h]
  --> h : ¬v = vFar  ⊢ FAy v j k = FAr v j k
  · rw [FAy]
lemma satur {m n T E A} {p : ℕ → Fn} {s M : ℝ} (e : Form E) (a : Form A) (ps : ∀ f, 0 ≤ E f f) (l : ∀ f, Nice f → E f f ≤ M * A f f) (np : ∀ i, Nice (p i))
    (h : Sub1 m n T fun i j => E (p i) (p j) + M / s * A (p i) (p j)) {u r} (nu : Nice u) (nr : Nice r) (hs : 0 < s) (o : ∀ i < n, A (p i) r = 0) :
    E (ax u 1 r) (ax u 1 r) ≤ (1+s) * (E u u - nq m n T fun i => E (p i) u) + (1+1/s) * (M * A r r) := by
  have : nq m n T (fun i => E (p i) u) ≤ E u u + M / s * A r r - E (ax u 1 r) (ax u 1 r) / (1+s) := h.use fun b => by
    --> b : ℕ → ℝ
    --> ⊢ (2 * dot n b fun i => E (p i) u) ≤ E u u + M / s * A r r - E (ax u 1 r) (ax u 1 r) / (1 + s) + qf n (fun i j => E (p i) (p j) + M / s * A (p i) (p j)) b
    have nw := Nice.lc np n b
    --> nw : Nice (lc n b p)
    have wr : A (lc n b p) r = 0 := by rw [a.lc np nr]; /-> ⊢ ∑ i ∈ range n, b i * A (p i) r = 0 -/ exact sum_eq_zero fun i hi => by rw [o i (mem_range.1 hi), mul_zero]
    have wu : dot n b (fun i => E (p i) u) = E u (lc n b p) := by rw [e.s u, e.lc np nu] <;> rfl
    rw [qf_add, qf_cm, wu, ← (show _ = qf n (fun i j => E (p i) (p j)) b from e.qf np n b), ← (show _ = qf n (fun i j => A (p i) (p j)) b from a.qf np n b)]
    --> ⊢ 2 * E u (lc n b p) ≤ … + (E (lc n b p) (lc n b p) + M / s * A (lc n b p) (lc n b p))
    generalize lc n b p = w at nw wr
    --> w : Space → ℝ;  nw : Nice w;  wr : A w r = 0
    --> ⊢ 2 * E u w ≤ E u u + M / s * A r r - E (ax u 1 r) (ax u 1 r) / (1 + s) + (E w w + M / s * A w w)
    have c := e.crude ps (nu.ax (-1) nw) (nw.ax 1 nr) hs
    --> c : E (ax (ax u (-1) w) 1 (ax w 1 r)) (ax (ax u (-1) w) 1 (ax w 1 r)) ≤ (1 + s) * E (ax u (-1) w) (ax u (-1) w) + (1 + 1 / s) * E (ax w 1 r) (ax w 1 r)
    rw [show ax (ax u (-1) w) 1 (ax w 1 r) = ax u 1 r by funext x; simp only [ax]; ring, e.sq nu nw] at c
    --> c : E (ax u 1 r) (ax u 1 r) ≤ (1 + s) * (E u u + 2 * -1 * E u w + (-1) ^ 2 * E w w) + …
    have d := mul_le_mul_of_nonneg_left (l _ (nw.ax 1 nr)) (show 0 ≤ 1 + 1 / s by positivity)
    --> d : (1 + 1 / s) * E (ax w 1 r) (ax w 1 r) ≤ (1 + 1 / s) * (M * A (ax w 1 r) (ax w 1 r))
    rw [a.sq nw nr, wr] at d
    --> d : (1 + 1 / s) * E (ax w 1 r) (ax w 1 r) ≤ (1 + 1 / s) * (M * (A w w + 2 * 1 * 0 + 1 ^ 2 * A r r))
    have : E (ax u 1 r) (ax u 1 r) / (1+s) ≤ E u u - 2 * E u w + E w w + M / s * (A w w + A r r) := by
      rw [div_le_iff₀ (by positivity)]; refine (c.trans (add_le_add le_rfl d)).trans (le_of_eq ?_); field_simp; /-> ⊢ s * (1 + s) * (E u u + -(2 * E u w) + E w w) + (s + 1) * M * (A w w + 2 * 0 + A r r) = (1 + s) * (s * (E u u - 2 * E u w + E w w) + M * (A w w + A r r)) -/ ring
    linarith
  have k : E (ax u 1 r) (ax u 1 r) / (1+s) ≤ E u u + M / s * A r r - nq m n T fun i => E (p i) u := by linarith
  rw [div_le_iff₀ (by positivity)] at k; refine k.trans (le_of_eq ?_); field_simp; /-> k : E (ax u 1 r) (ax u 1 r) ≤ (E u u + M / s * A r r - nq m n T fun i => E (p i) u) * (1 + s)  ⊢ (E u u * s + M * A r r - s * nq m n T fun i => E (p i) u) * (1 + s) = s * (1 + s) * … + M * A r r * (s + 1) -/ ring
lemma vertex (H : Facts) {v} (h3 : 3 ≤ v) (hv : v < nV) : Cert (fun ψ => Q0f ψ - Vf (Pot v 0) ψ ψ - Aw dl (Pot v 1) ψ ψ) (vE v) := by
  obtain ⟨t3, tp, k4, kd, bud⟩ := (H.v1 v hv).resolve_left (by omega)
  --> t3 : 3 ≤ vt v;  tp : ∀ k < 3, 0 < vp v k;  k4 : vk v ≤ 400;  kd : ∀ k < vk v, vd v k < nT
  --> bud : 0 ≤ vbud v
  obtain ⟨rh, T2⟩ := (H.ty2 _ (H.vj v hv).1).resolve_left (by omega)
  --> rh : 0 ≤ trho (vt v)
  --> T2 : ∀ i < 10 * nG + 1, ghi (tf (vt v) 0) 10 i ≤ trho (vt v) * glo (bE 1 0) 10 i ∧ 0 ≤ glo (tf (vt v) 1) 10 i ∧ ghi (tf (vt v) 1) 10 i ≤ tmax (vt v)
  have d0 := H.pos.1.le
  --> d0 : 0 ≤ dl
  have t0 := tp 0 (by omega); have t1 := tp 1 (by omega); have t2 := tp 2 (by omega)
  --> t0 : 0 < vp v 0;  t1 : 0 < vp v 1;  t2 : 0 < vp v 2
  let ζ (k) := lc nT (vz v k) fun i => Ag dl (PP (VP v) i)
  refine (Cert.sum (range nZ) fun k => Cert.pr (ζ := ζ k) (Ok.lc (fun _ => Ag_ok ..) ..)).mono (fun ψ n => ?_) (le_of_eq ?_)
  swap
  --> ⊢ vE v = ∑ i ∈ range nZ, -2 * ip (ζ i) (ζ i)
  · rw [vE, ← mul_sum]; congr 1
    --> ⊢ ∑ i ∈ range nT, ∑ j ∈ range nT, MAA v 3 0 i j * ∑ k ∈ range nZ, vz v k i * vz v k j = ∑ i ∈ range nZ, ip (ζ i) (ζ i)
    simp only [ζ, ip_lc2 (fun _ => Ag_ok dl _) (fun _ => Ag_ok dl _)]
    --> ⊢ … = ∑ x ∈ range nZ, ∑ i ∈ range nT, ∑ j ∈ range nT, vz v x i * ip (Ag dl (PP (VP v) i)) (Ag dl (PP (VP v) j)) * vz v x j
    rw [sum_comm (s := range nZ)]; refine sum_congr rfl fun i hi => ?_
    --> i : ℕ;  hi : i ∈ range nT  ⊢ … = ∑ x ∈ range nZ, …
    rw [sum_comm]; refine sum_congr rfl fun j hj => ?_
    --> j : ℕ;  hj : j ∈ range nT  ⊢ … = ∑ x ∈ range nZ, …
    rw [MAA_eq H hv (mem_range.1 hi) (mem_range.1 hj) (by omega) (pot3 H hv).1, (pot3 H hv).2, Vf_e0, mul_sum]
    --> ⊢ ∑ i_1 ∈ range nZ, … * (vz v i_1 i * vz v i_1 j) = ∑ x ∈ range nZ, vz v x i * ip (Ag dl (PP (VP v) i)) (Ag dl (PP (VP v) j)) * vz v x j
    exact sum_congr rfl fun _ _ => by ring
  --> ψ : Space → ℝ;  n : Nice ψ
  --> ⊢ ∑ i ∈ range nZ, -ip (ζ i) ψ ^ 2 ≤ Q0f ψ - Vf (Pot v 0) ψ ψ - Aw dl (Pot v 1) ψ ψ
  have np := pv_nice (VP v)
  --> np : ∀ (i : ℕ), Nice (pv (VP v) i)
  have F := formA dl
  --> F : Form (Af dl)
  obtain ⟨x, hx⟩ := F.proj (Af_pos d0) np nT ψ n
  --> x : ℕ → ℝ;  hx : ∀ i < nT, Af dl (lc nT x (pv (VP v))) (pv (VP v) i) = Af dl ψ (pv (VP v) i)
  have q0 := QQ_eq H hv 0 x; have q1 := QQ_eq H hv 1 x
  --> q0 : qf nT (fun i j => QQ v 0 i j) x = qf (ln 0) (fun k l => LN k l 0) fun k => LF 0 (ph k) (lc nT x (pv (VP v)))
  --> q1 : qf nT (fun i j => QQ v 1 i j) x = qf (ln 1) (fun k l => LN k l 1) fun k => LF 1 (ph k) (lc nT x (pv (VP v)))
  have nu := Nice.lc np nT x
  --> nu : Nice (lc nT x (pv (VP v)))
  have va (i) (hi : i < nT) : dot nT (VA v i) x = Af dl (pv (VP v) i) (lc nT x (pv (VP v))) := by
    rw [F.s, F.lc np (np i), dot_comm]; /-> ⊢ dot nT x (VA v i) = ∑ i_1 ∈ range nT, x i_1 * Af dl (pv (VP v) i_1) (pv (VP v) i) -/ exact dot_congr (fun _ _ => rfl) fun j hj => by rw [VA_eq H hv hi hj, F.s]
  have qa := (qf_congr x fun i hi j hj => VA_eq H hv hi hj).trans (F.qf np nT x).symm
  --> qa : qf nT (fun i j => VA v i j) x = Af dl (lc nT x (pv (VP v))) (lc nT x (pv (VP v)))
  have qu := (qf_congr x fun i hi j hj => MU_eq H hv hi hj).trans ((Pot_bd v 0).V.qf np nT x).symm
  --> qu : qf nT (fun i j => MU v i j) x = Vf (Pot v 0) (lc nT x (pv (VP v))) (lc nT x (pv (VP v)))
  have qe := (qf_congr x fun i hi j hj => ME_eq H hv hi hj).trans (((Pot_bd v 1).A dl).qf np nT x).symm
  --> qe : qf nT (fun i j => ME v i j) x = Aw dl (Pot v 1) (lc nT x (pv (VP v))) (lc nT x (pv (VP v)))
  have qv := (qf_congr x fun i hi j hj => VV_eq H hv hi hj).trans ((qf_sum ..).trans (sum_congr rfl fun c _ => ((GS.bd (GG (tf c 0)) (Rn c)).V.qf np nT x).symm))
  --> qv : qf nT (fun i j => VV v i j) x = ∑ c ∈ range 3, Vf ((GG (tf c 0)).at (Rn c)) (lc nT x (pv (VP v))) (lc nT x (pv (VP v)))
  generalize hu : lc nT x (pv (VP v)) = u at hx q0 q1 nu va qa qu qe qv
  --> u : Space → ℝ;  hu : lc nT x (pv (VP v)) = u
  --> hx : ∀ i < nT, Af dl u (pv (VP v) i) = Af dl ψ (pv (VP v) i)
  --> q0 : qf nT (fun i j => QQ v 0 i j) x = qf (ln 0) (fun k l => LN k l 0) fun k => LF 0 (ph k) u
  --> q1 : qf nT (fun i j => QQ v 1 i j) x = qf (ln 1) (fun k l => LN k l 1) fun k => LF 1 (ph k) u
  --> nu : Nice u;  va : ∀ i < nT, dot nT (VA v i) x = Af dl (pv (VP v) i) u
  --> qa : qf nT (fun i j => VA v i j) x = Af dl u u;  qu : qf nT (fun i j => MU v i j) x = Vf (Pot v 0) u u
  --> qe : qf nT (fun i j => ME v i j) x = Aw dl (Pot v 1) u u
  --> qv : qf nT (fun i j => VV v i j) x = ∑ c ∈ range 3, Vf ((GG (tf c 0)).at (Rn c)) u u
  obtain ⟨r, nr, rfl, our⟩ : ∃ r, Nice r ∧ ψ = ax u 1 r ∧ True := ⟨ax ψ (-1) u, n.ax _ nu, by funext x; simp [ax], trivial⟩
  --> ⊢ ∑ i ∈ range nZ, -ip (ζ i) (ax u 1 r) ^ 2 ≤ Q0f (ax u 1 r) - Vf (Pot v 0) (ax u 1 r) (ax u 1 r) - Aw dl (Pot v 1) (ax u 1 r) (ax u 1 r)
  have o (i) (hi : i < nT) : Af dl (pv (VP v) i) r = 0 := by have := hx i hi; rw [F.l 1 nu nr (np i), F.s r] at this; /-> this : Af dl u (pv (VP v) i) = Af dl u (pv (VP v) i) + 1 * Af dl (pv (VP v) i) r -/ linarith
  have oB (i) (hi : i < nB) : Af dl (ph i) r = 0 := by rw [← pv_fix H (VP v) hi]; /-> ⊢ Af dl (pv (VP v) i) r = 0 -/ exact o i (hi.trans_le nBT)
  have ur : Af dl u r = 0 := by rw [← hu, F.lc np nr]; /-> ⊢ ∑ i ∈ range nT, x i * Af dl (pv (VP v) i) r = 0 -/ exact sum_eq_zero fun i hi => by rw [o i (mem_range.1 hi), mul_zero]
  have A := F.sq nu nr 1
  --> A : Af dl (ax u 1 r) (ax u 1 r) = Af dl u u + 2 * 1 * Af dl u r + 1 ^ 2 * Af dl r r
  have X := xres H nr oB fun i => ip (ph i) u
  --> X : (qf nC (fun i j => Xp i j - xDl i j) fun i => ip (ph i) u) - thX * Af dl r r ≤ qf nC Xp fun i => ip (ph i) u + ip (ph i) r
  have Er (r) (nr : Nice r) : Aw dl (Pot v 1) r r ≤ tmax (vt v) * Af dl r r := by
    rw [Af, ← Aw_cm]; refine Aw_mono (Pot_bd ..) (Bd.const _) nr d0 fun x => ?_
    --> hu : lc nT x✝ (pv (VP v)) = u
    --> q0 : qf nT (fun i j => QQ v 0 i j) x✝ = qf (ln 0) (fun k l => LN k l 0) fun k => LF 0 (ph k) u
    --> q1 : qf nT (fun i j => QQ v 1 i j) x✝ = qf (ln 1) (fun k l => LN k l 1) fun k => LF 1 (ph k) u
    --> va : ∀ i < nT, dot nT (VA v i) x✝ = Af dl (pv (VP v) i) u
    --> qa : qf nT (fun i j => VA v i j) x✝ = Af dl u u
    --> qu : qf nT (fun i j => MU v i j) x✝ = Vf (Pot v 0) u u
    --> qe : qf nT (fun i j => ME v i j) x✝ = Aw dl (Pot v 1) u u
    --> qv : qf nT (fun i j => VV v i j) x✝ = ∑ c ∈ range 3, Vf ((GG (tf c 0)).at (Rn c)) u u;  x : Space
    --> ⊢ Pot v 1 x ≤ tmax (vt v) * 1
    obtain ⟨i, hi, I⟩ := exIn 10 (r2_pos (VP v) x); rw [mul_one]; /-> i : ℕ;  hi : i < 10 * nG + 1;  I : In 10 i (r2 (VP v) x)  ⊢ Pot v 1 x ≤ tmax (vt v) -/ exact (I.enc _).2.trans (T2 i hi).2.2
  obtain ⟨wd', wp⟩ := (H.v4 v hv).resolve_left (by omega)
  --> wd' : ∀ k < wk v, wd v k < nT
  --> wp : psd (wk v) fun i j => (if i = j then 1.0 else 0.0) - ∑ k ∈ range (wk v), FTT v i k * FG v j k
  have FE := (Pot_bd v 1).A dl
  --> FE : Form (Aw dl (Pot v 1))
  have E := satur (p := fun i => pv (VP v) (wd v i)) FE F (Aw_pos d0 fun x => by
    --> hu : lc nT x✝ (pv (VP v)) = u
    --> q0 : qf nT (fun i j => QQ v 0 i j) x✝ = qf (ln 0) (fun k l => LN k l 0) fun k => LF 0 (ph k) u
    --> q1 : qf nT (fun i j => QQ v 1 i j) x✝ = qf (ln 1) (fun k l => LN k l 1) fun k => LF 1 (ph k) u
    --> va : ∀ i < nT, dot nT (VA v i) x✝ = Af dl (pv (VP v) i) u
    --> qa : qf nT (fun i j => VA v i j) x✝ = Af dl u u
    --> qu : qf nT (fun i j => MU v i j) x✝ = Vf (Pot v 0) u u
    --> qe : qf nT (fun i j => ME v i j) x✝ = Aw dl (Pot v 1) u u
    --> qv : qf nT (fun i j => VV v i j) x✝ = ∑ c ∈ range 3, Vf ((GG (tf c 0)).at (Rn c)) u u;  x : Space
    --> ⊢ 0 ≤ Pot v 1 x
    obtain ⟨i, hi, I⟩ := exIn 10 (r2_pos (VP v) x); exact (T2 i hi).2.1.trans (I.enc _).1) Er (fun _ => np _) (mkSub wp fun j hj k hk => by
    --> j : ℕ;  hj : j < wk v;  k : ℕ;  hk : k < wk v
    --> ⊢ FG v j k = ∑ l ∈ range (wk v), (Aw dl (Pot v 1) (pv (VP v) (wd v k)) (pv (VP v) (wd v l)) + tmax (vt v) / vp v 2 * Af dl (pv (VP v) (wd v k)) (pv (VP v) (wd v l))) * FTT v j l
    rw [FG_r, FGr, if_pos ⟨hj, hk⟩]; refine sum_congr rfl fun l hl => ?_
    --> l : ℕ;  hl : l ∈ range (wk v)  ⊢ FW v k l * FTT v j l = …
    have hl := mem_range.1 hl
    --> hl : l < wk v
    rw [FW, if_pos ⟨hk, hl⟩, FM_r, FMr, if_pos hk, ME_eq H hv (wd' _ hk) (wd' _ hl), VA_eq H hv (wd' _ hk) (wd' _ hl)]) nu nr t2 fun i hi => o _ (wd' i hi)
  --> E : Aw dl (Pot v 1) (ax u 1 r) (ax u 1 r) ≤ (1 + vp v 2) * (Aw dl (Pot v 1) u u - nq (wk v) (wk v) (FTT v) fun i => Aw dl (Pot v 1) (pv (VP v) (wd v i)) u) + (1 + 1 / vp v 2) * (tmax (vt v) * Af dl r r)
  have qw : nq (wk v) nT (fun k i => FA v i k) x = nq (wk v) (wk v) (FTT v) fun i => Aw dl (Pot v 1) (pv (VP v) (wd v i)) u := by
    refine sum_congr rfl fun k hk => ?_
    --> k : ℕ;  hk : k ∈ range (wk v)
    --> ⊢ dot nT ((fun k i => FA v i k) k) x ^ 2 = (dot (wk v) (FTT v k) …) ^ 2
    have ea (i) (hi : i < wk v) : Aw dl (Pot v 1) (pv (VP v) (wd v i)) u = dot nT (fun j => FM v j i) x := by
      rw [← hu, FE.s, FE.lc np (np _), dot_comm]; /-> ⊢ ∑ i_1 ∈ range nT, x i_1 * Aw dl (Pot v 1) (pv (VP v) i_1) (pv (VP v) (wd v i)) = dot nT x fun j => FM v j i -/ exact dot_congr (fun _ _ => rfl) fun j hj => by rw [FM_r, FMr, if_pos hi, ME_eq H hv (wd' _ hi) hj, FE.s]
    rw [dot_congr (n := wk v) (fun _ _ => rfl) ea, dot_swap]; /-> ⊢ dot nT ((fun k i => FA v i k) k) x ^ 2 = dot nT (fun j => dot (wk v) (FTT v k) fun k => FM v j k) x ^ 2 -/ simp only [FA_r, FAr, mem_range.1 hk, if_true, dot]
  have U := dual (P := fun i => PP (VP v) (vd v i)) (δ := dl) (Pot_bd v 0) (Pot_bd v 2) (VW H hv) (mkSub ((H.v2 v hv).resolve_left (by omega)) fun j hj k hk => by
    --> j : ℕ;  hj : j < vk v;  k : ℕ;  hk : k < vk v
    --> ⊢ DG v j k = ∑ l ∈ range (vk v), Vf (Pot v 2) (Ag dl (PP (VP v) (vd v k))) (Ag dl (PP (VP v) (vd v l))) * DT v j l
    rw [DG, if_pos ⟨hj, hk⟩]; refine sum_congr rfl fun l hl => ?_
    --> l : ℕ;  hl : l ∈ range (vk v)
    --> ⊢ DW v (tri k l) * DT v j l = Vf (Pot v 2) (Ag dl (PP (VP v) (vd v k))) (Ag dl (PP (VP v) (vd v l))) * DT v j l
    have t := H.tlt k4 hk (mem_range.1 hl)
    --> t : pa (tri k l) < vk v ∧ pb (tri k l) < vk v
    rw [DW, if_pos t, MW_eq H hv (kd _ t.1) (kd _ t.2)]; congr 1
    --> ⊢ Vf (Pot v 2) (Ag dl (PP (VP v) (vd v (pa (tri k l))))) (Ag dl (PP (VP v) (vd v (pb (tri k l))))) = …
    exact H.sym (fun a b => Vf _ (Ag dl (PP _ (vd v a))) (Ag dl (PP _ (vd v b)))) (fun _ _ => Vf_comm ..) k4 hk (mem_range.1 hl)) nu nr t1 fun i hi => o _ (kd i hi)
  --> U : Vf (Pot v 0) (ax u 1 r) (ax u 1 r) ≤ ((1 + vp v 1) * Vf (Pot v 0) u u - vp v 1 * nq (vk v) (vk v) (DT v) fun i => Af dl (gg (PP (VP v) (vd v i))) u) + (1 + 1 / vp v 1) * Vf (Pot v 0) r r
  have Ur : Vf (Pot v 0) r r ≤ trho (vt v) * ((bth 1 + btr 1) * Af dl r r) := by
    refine le_trans ?_ (mul_le_mul_of_nonneg_left (boxb H (b := 1) (p := VP v) (by omega) (by omega) nr fun i hi => o _ (Nat.add_lt_add_left hi _)) rh)
    --> ⊢ Vf (Pot v 0) r r ≤ trho (vt v) * Vf (Env 1 (VP v)) r r
    rw [← Vf_cm]; refine Vf_mono (Pot_bd ..) ((Bd.const _).mul (Env_bd ..)) nr.ok fun x => ?_
    --> hu : lc nT x✝ (pv (VP v)) = u
    --> q0 : qf nT (fun i j => QQ v 0 i j) x✝ = qf (ln 0) (fun k l => LN k l 0) fun k => LF 0 (ph k) u
    --> q1 : qf nT (fun i j => QQ v 1 i j) x✝ = qf (ln 1) (fun k l => LN k l 1) fun k => LF 1 (ph k) u
    --> va : ∀ i < nT, dot nT (VA v i) x✝ = Af dl (pv (VP v) i) u
    --> qa : qf nT (fun i j => VA v i j) x✝ = Af dl u u
    --> qu : qf nT (fun i j => MU v i j) x✝ = Vf (Pot v 0) u u
    --> qe : qf nT (fun i j => ME v i j) x✝ = Aw dl (Pot v 1) u u
    --> qv : qf nT (fun i j => VV v i j) x✝ = ∑ c ∈ range 3, Vf ((GG (tf c 0)).at (Rn c)) u u
    --> qw : nq (wk v) nT (fun k i => FA v i k) x✝ = …;  x : Space
    --> ⊢ Pot v 0 x ≤ trho (vt v) * Env 1 (VP v) x
    obtain ⟨i, hi, I⟩ := exIn 10 (r2_pos (VP v) x)
    --> i : ℕ;  hi : i < 10 * nG + 1;  I : In 10 i (r2 (VP v) x)
    refine (I.enc _).2.trans ((T2 i hi).1.trans (mul_le_mul_of_nonneg_left ((I.enc _).1.trans ?_) rh))
    --> ⊢ gv (bE 1 0) (r2 (VP v) x) ≤ Env 1 (VP v) x
    refine le_trans (le_of_eq ?_) (single_le_sum (f := fun c => (GG (bE 1 c)).at (Zp (bz 1 c)) (x - VP v)) (fun c hc => GS.Pos.nn (G := GG _) ((H.bx1 1 (by omega)).2.2.2.2.2.1 c (mem_range.1 hc)).1 _) (mem_range.2 three_pos))
    --> ⊢ gv (bE 1 0) (r2 (VP v) x) = (GG (bE 1 0)).at (Zp (bz 1 0)) (x - VP v)
    refine congrArg (gv _) ?_
    --> ⊢ r2 (VP v) x = r2 (Zp (bz 1 0)) (x - VP v)
    simp [r2, Zp_ap, bz, zax]
  have V (c) (hc : c < 3) := dual (P := P0) (δ := dl) (T := nTc c) (Pot_bd c 0) (Pot_bd c 2) (VW H (cnV H hc)) (mkSub (M := fun j k => NG k j c) (H.nt c hc) fun j hj k hk => sum_congr rfl fun l hl => by
    --> c : ℕ;  hc : c < 3;  j : ℕ;  hj : j < nB;  k : ℕ;  hk : k < nB;  l : ℕ;  hl : l ∈ range nB
    --> ⊢ NW k l c * nTc c j l = Vf (Pot c 2) (Ag dl (P0 k)) (Ag dl (P0 l)) * nTc c j l
    have hl := mem_range.1 hl
    --> hl : l < nB
    rw [NW, MW_eq H (cnV H hc) (hk.trans_le nBT) (hl.trans_le nBT), PP_fix H _ hk, PP_fix H _ hl]) nu nr t0 oB
  --> V : ∀ c < 3, Vf (Pot c 0) (ax u 1 r) (ax u 1 r) ≤ ((1 + vp v 0) * Vf (Pot c 0) u u - vp v 0 * nq nB nB (nTc c) fun i => Af dl (gg (P0 i)) u) + (1 + 1 / vp v 0) * Vf (Pot c 0) r r
  have V' := sum_le_sum (s := range 3) fun c hc => (PotN H (mem_range.1 hc) 0 ▸ V c (mem_range.1 hc) : Vf ((GG (tf c 0)).at (Rn c)) (ax u 1 r) (ax u 1 r) ≤ (1 + vp v 0) * Vf ((GG (tf c 0)).at (Rn c)) u u - vp v 0 * nq nB nB (nTc c) (fun i => Af dl (gg (P0 i)) u) + (1 + 1 / vp v 0) * Vf ((GG (tf c 0)).at (Rn c)) r r)
  --> V' : ∑ i ∈ range 3, Vf ((GG (tf i 0)).at (Rn i)) (ax u 1 r) (ax u 1 r) ≤ ∑ i ∈ range 3, (((1 + vp v 0) * Vf ((GG (tf i 0)).at (Rn i)) u u - vp v 0 * nq nB nB (nTc i) fun i => Af dl (gg (P0 i)) u) + (1 + 1 / vp v 0) * Vf ((GG (tf i 0)).at (Rn i)) r r)
  simp only [sum_add_distrib, sum_sub_distrib, ← mul_sum] at V'
  --> V' : … ≤ ((1 + vp v 0) * ∑ i ∈ range 3, Vf ((GG (tf i 0)).at (Rn i)) u u - vp v 0 * ∑ i ∈ range 3, …) + (1 + 1 / vp v 0) * ∑ i ∈ range 3, Vf ((GG (tf i 0)).at (Rn i)) r r
  have Vr : ∑ c ∈ range 3, Vf ((GG (tf c 0)).at (Rn c)) r r ≤ (bth 0 + btr 0) * Af dl r r := by
    refine le_trans ?_ (boxb H (b := 0) (p := 0) (by omega) (fun _ => rfl) nr fun i hi => by rw [show wo 0 + i = i from zero_add i]; /-> i : ℕ;  hi : i < wn 0  ⊢ Af dl (pv 0 i) r = 0 -/ exact oB i hi)
    --> ⊢ ∑ c ∈ range 3, Vf ((GG (tf c 0)).at (Rn c)) r r ≤ Vf (Env 0 0) r r
    rw [← Vf_sum _ (fun _ => GS.bd ..) nr.ok nr.ok]
    --> ⊢ Vf (fun x => ∑ i ∈ range 3, (GG (tf i 0)).at (Rn i) x) r r ≤ Vf (Env 0 0) r r
    refine Vf_mono (Bd.sum _ fun _ => GS.bd ..) (Env_bd ..) nr.ok fun x => sum_le_sum fun c hc => ?_
    --> hu : lc nT x✝ (pv (VP v)) = u
    --> q0 : qf nT (fun i j => QQ v 0 i j) x✝ = qf (ln 0) (fun k l => LN k l 0) fun k => LF 0 (ph k) u
    --> q1 : qf nT (fun i j => QQ v 1 i j) x✝ = qf (ln 1) (fun k l => LN k l 1) fun k => LF 1 (ph k) u
    --> va : ∀ i < nT, dot nT (VA v i) x✝ = Af dl (pv (VP v) i) u
    --> qa : qf nT (fun i j => VA v i j) x✝ = Af dl u u
    --> qu : qf nT (fun i j => MU v i j) x✝ = Vf (Pot v 0) u u
    --> qe : qf nT (fun i j => ME v i j) x✝ = Aw dl (Pot v 1) u u
    --> qv : qf nT (fun i j => VV v i j) x✝ = ∑ c ∈ range 3, Vf ((GG (tf c 0)).at (Rn c)) u u
    --> qw : nq (wk v) nT (fun k i => FA v i k) x✝ = …;  x : Space;  c : ℕ;  hc : c ∈ range 3
    --> ⊢ (GG (tf c 0)).at (Rn c) x ≤ (GG (bE 0 c)).at (Zp (bz 0 c)) (x - 0)
    obtain ⟨i, hi, I⟩ := exIn 2 (r2_pos (Rn c) x)
    --> i : ℕ;  hi : i < 2 * nG + 1;  I : In 2 i (r2 (Rn c) x)
    rw [sub_zero, show Zp (bz 0 c) = Rn c from (Rn_eq c).symm]
    --> ⊢ (GG (tf c 0)).at (Rn c) x ≤ (GG (bE 0 c)).at (Rn c) x
    exact (I.enc _).2.trans ((H.env c (mem_range.1 hc) i hi).trans (I.enc _).1)
  replace q0 : qf nT (fun i j => QQ v 0 i j) x = ∑ c ∈ range 3, nq nB nB (nTc c) (fun i => Af dl (gg (P0 i)) u) := by
    rw [q0]; simp only [ln, LN, LF, if_true]; rw [qf_sum]; /-> ⊢ (∑ k ∈ range 3, qf nB (fun k_1 l => ∑ k_2 ∈ range nB, nTc k k_2 k_1 * nTc k k_2 l) fun k => Af dl (ph k) u) = … -/ exact sum_congr rfl fun _ _ => qf_nq ..
  replace q1 : qf nT (fun i j => QQ v 1 i j) x = qf nC (fun i j => Xp i j - xDl i j) fun i => ip (ph i) u := by
    rw [q1]; simp only [ln, LN, LF, one_ne_zero, if_false]; /-> ⊢ (qf nC (fun k l => if k < nC ∧ l < nC then Xp k l - xDl k l else 0) fun k => ip (ph k) u) = … -/ exact qf_congr _ fun i a j b => if_pos ⟨a, b⟩
  have qd : nq (vk v) nT (fun k i => DA v i k) x = nq (vk v) (vk v) (DT v) fun i => Af dl (gg (PP (VP v) (vd v i))) u := by
    refine sum_congr rfl fun k hk => ?_
    --> k : ℕ;  hk : k ∈ range (vk v)
    --> ⊢ dot nT ((fun k i => DA v i k) k) x ^ 2 = (dot (vk v) (DT v k) fun i => Af dl (gg (PP (VP v) (vd v i))) u) ^ 2
    change _ = dot (vk v) (DT v k) (fun i => Af dl (pv (VP v) (vd v i)) u) ^ 2
    --> ⊢ dot nT ((fun k i => DA v i k) k) x ^ 2 = (dot (vk v) (DT v k) fun i => Af dl (pv (VP v) (vd v i)) u) ^ 2
    rw [dot_congr (n := vk v) (fun _ _ => rfl) fun i hi => (va _ (kd i hi)).symm, dot_swap]; /-> ⊢ dot nT ((fun k i => DA v i k) k) x ^ 2 = dot nT (fun j => dot (vk v) (DT v k) fun k => VA v (vd v k) j) x ^ 2 -/ simp only [DA, mem_range.1 hk, if_true, dot]
  have qz : nq nZ nT (fun k i => ZA v i k) x = ∑ k ∈ range nZ, ip (ζ k) (ax u 1 r) ^ 2 := by
    refine sum_congr rfl fun k hk => ?_
    --> k : ℕ;  hk : k ∈ range nZ  ⊢ dot nT ((fun k i => ZA v i k) k) x ^ 2 = ip (ζ k) (ax u 1 r) ^ 2
    congr 1; refine (dot_swap nT nT (VA v) x (vz v k)).symm.trans ?_
    --> ⊢ (dot nT (vz v k) fun k => dot nT (VA v k) x) = ip (ζ k) (ax u 1 r)
    rw [ip_lc (fun _ => Ag_ok ..) n.ok]; refine dot_congr (fun _ _ => rfl) fun i hi => ?_
    --> i : ℕ;  hi : i < nT  ⊢ dot nT (VA v i) x = ip (Ag dl (PP (VP v) i)) (ax u 1 r)
    rw [va i hi, Ag_ip _ _ n, F.s, hx i hi, F.s]; /-> ⊢ Af dl (pv (VP v) i) (ax u 1 r) = Af dl (gg (PP (VP v) i)) (ax u 1 r) -/ rfl
  have Q := psd_qf ((H.v3 v hv).resolve_left (by omega)) x
  --> Q : 0 ≤ qf nT (fun i j => VH v i j) x
  simp only [VH, o10, show (2.0:ℝ) = 2 by norm_num] at Q
  --> Q : 0 ≤ qf nT (fun i j => vp v 0 * QQ v 0 i j + QQ v 1 i j + if i < j then 0 else (if i = j then 1 else 2) * ((1 - 4 * ep) * VA v i j - (1 + vp v 0) * VV v i j - (1 + vp v 1) * MU v i j - (1 + vp v 2) * (ME v i j - ∑ k ∈ range (wk v), FA v i k * FA v j k) + vp v 1 * ∑ k ∈ range (vk v), DA v i k * DA v j k + ∑ k ∈ range nZ, ZA v i k * ZA v j k)) x
  rw [qf_add, qf_tri' (fun i hi j hj => by
    --> Q : 0 ≤ qf nT (fun i j => vp v 0 * QQ v 0 i j + QQ v 1 i j) x + qf nT (fun i j => …) x;  i : ℕ
    --> hi : i < nT;  j : ℕ;  hj : j < nT  ⊢ (long)
    rw [VA_eq H hv hi hj, VA_eq H hv hj hi, VV_eq H hv hi hj, VV_eq H hv hj hi, MU_eq H hv hi hj, MU_eq H hv hj hi, ME_eq H hv hi hj, ME_eq H hv hj hi, F.s, FE.s]
    simp only [Vf_comm _ (pv _ i) (pv _ j), mul_comm (FA v i _), mul_comm (DA v i _), mul_comm (ZA v i _)])] at Q
  --> Q : 0 ≤ qf nT (fun i j => vp v 0 * QQ v 0 i j + QQ v 1 i j) x + qf nT (fun i j => … + ∑ k ∈ range nZ, ZA v i k * ZA v j k) x
  simp only [qf_add, qf_sub, qf_cm, qf_nq, qw, qd, qz, q0, q1, qa, qu, qe, qv] at Q
  simp only [Q0f, ip_ax nu.ok nr.ok (ph_ok _), A, ur, sum_neg_distrib]
  --> ⊢ -∑ x ∈ range nZ, ip (ζ x) (ax u 1 r) ^ 2 ≤ ((1 - 4 * ep) * (Af dl u u + 2 * 1 * 0 + 1 ^ 2 * Af dl r r) - ∑ c ∈ range 3, Vf ((GG (tf c 0)).at (Rn c)) (ax u 1 r) (ax u 1 r) + qf nC Xp fun i => ip (ph i) u + ip (ph i) r) - Vf (Pot v 0) (ax u 1 r) (ax u 1 r) - …
  have b0 := mul_le_mul_of_nonneg_left Vr (show 0 ≤ 1 + 1 / vp v 0 by positivity)
  --> b0 : (1 + 1 / vp v 0) * ∑ c ∈ range 3, Vf ((GG (tf c 0)).at (Rn c)) r r ≤ (1 + 1 / vp v 0) * ((bth 0 + btr 0) * Af dl r r)
  have b1 := mul_le_mul_of_nonneg_left Ur (show 0 ≤ 1 + 1 / vp v 1 by positivity)
  --> b1 : (1 + 1 / vp v 1) * Vf (Pot v 0) r r ≤ (1 + 1 / vp v 1) * (trho (vt v) * ((bth 1 + btr 1) * Af dl r r))
  have b := mul_nonneg bud (Af_pos d0 r); unfold vbud at b
  --> b : 0 ≤ (1 - 4 * ep - thX - (1 + 1 / vp v 1) * trho (vt v) * (bth 1 + btr 1) - (1 + 1 / vp v 0) * (bth 0 + btr 0) - (1 + 1 / vp v 2) * tmax (vt v)) * Af dl r r
  clear * - Q b0 b1 b X E U V'
  rw [qf_sub] at X
  --> X : ((qf nC Xp fun i => ip (ph i) u) - qf nC xDl fun i => ip (ph i) u) - thX * Af dl r r ≤ …
  linarith

end
end
section
open MeasureTheory Finset Real Numerics
noncomputable section
lemma LBp.mono {a b p} (h : LBp a p) (l : b ≤ a) : LBp b p := fun ψ s => l.trans (h ψ s)
lemma nch0 (c) : 0 ≤ nch c := by unfold nch; split_ifs <;> norm_num
lemma GS.field2 (F : GS) {c b : ℝ} (hc : 0 ≤ c) (hb : 0 < b) (δ κ p) : ∃ v, Bd v ∧ (∀ x, v x = c * e3 b p x * (3*F.at p x + δ / max 1 (κ * e3 b p x) - 2*r2 p x*(F.dv.at p x + F.at p x * (b + F.at p x * max 1 (κ * e3 b p x))))) ∧
    ∀ ψ w, Nice ψ → Bd w → 0 ≤ δ → (∀ x, c * e3 b p x / max 1 (κ * e3 b p x) ≤ w x) → Vf v ψ ψ ≤ Aw δ w ψ ψ := by
  let G := F.sh c b hb.le
  have ps (g) : 0 < G.a g := add_pos_of_pos_of_nonneg hb (F.h g)
  have k := G.dk ps; have k1 := G.dv.dk ps
  --> k : Dk G.v;  k1 : Dk G.dv.v
  have k' : Dk fun s => -G.dv.v s := ⟨k1.m.neg, by simpa using k1.b⟩
  have e (s) : G.v s = c * exp (-(b*s)) * F.v s := by
    simp only [GS.v, G, GS.sh, mul_sum, add_mul, neg_add, exp_add]; exact sum_congr rfl fun _ _ => by ring
  have e' (s) : G.dv.v s = c * exp (-(b*s)) * (F.dv.v s + b * F.v s) := by
    simp only [GS.v, G, GS.sh, GS.dv, mul_sum, add_mul, neg_add, exp_add, ← sum_add_distrib]; exact sum_congr rfl fun _ _ => by ring
  have m1 (x) : 1 ≤ max 1 (κ * e3 b p x) := le_max_left _ _
  have bm : Bd fun x => max 1 (κ * e3 b p x) := by
    obtain ⟨m, C, h⟩ := (Bd.const κ).mul (e3_bd hb.le p)
    --> m : Measurable fun x => κ * e3 b p x;  C : ℝ;  h : ∀ (x : Space), |κ * e3 b p x| ≤ C
    exact ⟨measurable_const.max m, max 1 C, fun x => by rw [abs_of_nonneg (by positivity)]; /-> x : Space  ⊢ max 1 (κ * e3 b p x) ≤ max 1 C -/ exact max_le_max le_rfl (le_of_abs_le (h x))⟩
  obtain ⟨m, hm⟩ : ∃ m : Fn, ∀ x, max 1 (κ * e3 b p x) = m x := ⟨_, fun _ => rfl⟩
  simp only [hm] at m1 bm ⊢
  --> m1 : ∀ (x : Space), 1 ≤ m x;  bm : Bd fun x => m x
  --> ⊢ ∃ v, Bd v ∧ (∀ (x : Space), v x = c * e3 b p x * (3 * F.at p x + δ / m x - 2 * r2 p x * (F.dv.at p x + F.at p x * (b + F.at p x * m x)))) ∧ ∀ (ψ w : Space → ℝ), Nice ψ → Bd w → 0 ≤ δ → (∀ (x : Space), c * e3 b p x / m x ≤ w x) → Vf v ψ ψ ≤ Aw δ w ψ ψ
  have m0 (x) : 0 < m x := one_pos.trans_le (m1 x)
  have bi : Bd fun x => (m x)⁻¹ := ⟨bm.m.inv, 1, fun x => by rw [abs_of_pos (inv_pos.2 (m0 x))]; /-> x : Space  ⊢ (m x)⁻¹ ≤ 1 -/ exact inv_le_one_of_one_le₀ (m1 x)⟩
  have bw := ((Bd.const c).mul (e3_bd hb.le p)).mul bi
  --> bw : Bd fun x => c * e3 b p x * (m x)⁻¹
  have rr (x) : |r2 p x| ≤ 1 + r2 p x := by rw [abs_of_nonneg (r2_pos _ _)]; linarith
  have bv := ((Bd.const 3).mul (G.bd p)).add ((Bd.const 2).mul ((k'.bd p (r2_meas p) rr).sub ((k.bd p (r2_meas p) rr).mul ((F.bd p).mul bm))))
  --> bv : Bd fun x => 3 * G.at p x + 2 * (r2 p x * -G.dv.v (r2 p x) - r2 p x * G.v (r2 p x) * (F.at p x * m x))
  refine ⟨_, bv.add ((Bd.const δ).mul bw), fun x => by simp only [GS.at, e, e', e3]; ring, fun ψ w h hw d0 l => le_trans ?_ (Aw_mono bw hw h d0 l)⟩
  --> ψ w : Space → ℝ;  h : Nice ψ;  hw : Bd w;  d0 : 0 ≤ δ;  l : ∀ (x : Space), c * e3 b p x / m x ≤ w x
  --> ⊢ Vf (fun x => 3 * G.at p x + 2 * (r2 p x * -G.dv.v (r2 p x) - r2 p x * G.v (r2 p x) * (F.at p x * m x)) + δ * (c * e3 b p x * (m x)⁻¹)) ψ ψ ≤ Aw δ (fun x => c * e3 b p x * (m x)⁻¹) ψ ψ
  rw [Vf_add bv ((Bd.const δ).mul bw) h.ok, Vf_cm, Aw, add_le_add_iff_right]
  --> ⊢ Vf (fun x => …) ψ ψ ≤ Tf (fun x => c * e3 b p x * (m x)⁻¹) ψ ψ
  refine vfield p (fun s _ => ?_) k k' bw ((F.bd p).mul bm) (fun x => by have := m0 x; unfold e3; positivity) (fun x => by have := m0 x; rw [e]; simp only [e3, GS.at]; field_simp) h bv fun x => by simp only [GS.at]; /-> x : Space  ⊢ 3 * G.v (r2 p x) + 2 * (r2 p x * -G.dv.v (r2 p x) - r2 p x * G.v (r2 p x) * (F.v (r2 p x) * m x)) ≤ 3 * G.v (r2 p x) + 2 * r2 p x * (-G.dv.v (r2 p x) - G.v (r2 p x) * (F.v (r2 p x) * m x)) -/ linarith
  --> s : ℝ;  x✝ : 0 ≤ s  ⊢ HasDerivAt G.v (-G.dv.v s) s
  refine (HasDerivAt.fun_sum fun g _ => (((hasDerivAt_id' s).const_mul (G.a g)).fun_neg.exp.const_mul (G.c g))).congr_deriv ?_
  --> ⊢ ∑ i ∈ range G.n, G.c i * (rexp (-(G.a i * s)) * -(G.a i * 1)) = -G.dv.v s
  simp only [GS.v, GS.dv, ← sum_neg_distrib]; exact sum_congr rfl fun _ _ => by ring
def EW (t : ℕ) (p x : Space) := gc (tf t 6) 0 * e3 (ga (tf t 6) 0) p x / max 1 (tcap t * e3 (ga (tf t 6) 0) p x)
lemma EW_le (H : Facts) {t} (h3 : 3 ≤ t) (ht : t < nTy) (p x) : EW t p x ≤ (GG (tf t 6)).at p x ∧ ∀ y, gc (tf t 6) 0 ≤ tcap t * y → EW t p x ≤ y := by
  obtain ⟨g1, b0, b1, ps, -⟩ := (H.ty t ht).resolve_left (by omega)
  --> g1 : gn (tf t 6) = 1;  b0 : 0 < ga (tf t 6) 0;  b1 : 1 ≤ ga (tf t 6) 0 * sv 6 (6 * nG)
  --> ps : ∀ k < 3, ∀ g < gn (tf t (5 + k)), 0 ≤ gc (tf t (5 + k)) g
  have k0 := (H.cap t ht).resolve_left (by omega)
  --> k0 : 0 < tcap t
  have c0 : 0 ≤ gc (tf t 6) 0 := ps 1 (by omega) 0 (by rw [g1]; /-> ⊢ 0 < 1 -/ omega)
  have e0 : 0 < e3 (ga (tf t 6) 0) p x := exp_pos _
  constructor
  --> ⊢ EW t p x ≤ (GG (tf t 6)).at p x
  · rw [GS.at_eq]; simp only [GG, g1, sum_range_one]; /-> ⊢ EW t p x ≤ gc (tf t 6) 0 * e3 (ga (tf t 6) 0) p x -/ exact div_le_self (by positivity) (le_max_left _ _)
  --> ⊢ ∀ (y : ℝ), gc (tf t 6) 0 ≤ tcap t * y → EW t p x ≤ y
  intro y h
  --> y : ℝ;  h : gc (tf t 6) 0 ≤ tcap t * y
  have y0 : 0 ≤ y := nonneg_of_mul_nonneg_right (c0.trans h) k0
  rw [EW, div_le_iff₀ (by positivity)]
  --> ⊢ gc (tf t 6) 0 * e3 (ga (tf t 6) 0) p x ≤ y * max 1 (tcap t * e3 (ga (tf t 6) 0) p x)
  linarith [mul_le_mul_of_nonneg_left h e0.le, mul_le_mul_of_nonneg_left (le_max_right 1 (tcap t * e3 (ga (tf t 6) 0) p x)) y0]
def QP (t : ℕ) (p : Space) (w ψ : Fn) := Q0f ψ - Vf ((GG (tf t 5)).at p) ψ ψ - Aw dl w ψ ψ
lemma radial (H : Facts) {t p e w} (h3 : 3 ≤ t) (ht : t < nTy) (bw : Bd w) (lw : ∀ x, EW t p x ≤ w x) (C : Cert (QP t p w) e) : LBp (tbase t + e + ∑ c ∈ range 3, (nch c * Cl (Rn c) p - crs (tf c 4) (tf t 4) (r2 (Rn c) p))) p := by
  refine (twob H ht (p := p) ((C.add (Cert.nrm (∑ c ∈ range 3, tk c + tk t - dl))).mono (fun ψ n => ?_) le_rfl)).mono (le_of_eq ?_)
  swap
  --> ⊢ tbase t + e + … = e + 12 * (∑ c ∈ range 3, tk c + tk t - dl) - 12 * lam + c2 - 6 * gv fK 0 - 66 * w0 - sig2 t p / 2 + NR p
  · have e (c e) : r2 (Rn c) (Rn e) = (nz e - nz c)^2 := by simp [r2, Rn_ap, zax, Fin.sum_univ_three]
    --> ⊢ tbase t + e✝ + … = e✝ + … - 12 * lam + c2 - 6 * gv fK 0 - 66 * w0 - sig2 t p / 2 + NR p
    simp only [tbase, sig2, NR, e, sum3, show nch 0 = 7 from rfl, show nch 1 = 4 from rfl, show nch 2 = 1 by norm_num [nch]]; ring
  --> ψ : Space → ℝ;  n : Nice ψ
  --> ⊢ QP t p w ψ + (∑ c ∈ range 3, tk c + tk t - dl) * ip ψ ψ ≤ h1 p ψ + Vf (sig t p) ψ ψ + XF ψ
  obtain ⟨d0, e0, -⟩ := H.pos
  --> d0 : 0 < dl;  e0 : 0 < ep
  have N (c) (hc : c < 3) := Cl_le (Z := nch c) n (Rn c) (((GS.bd (GG (tf c 0)) (Rn c)).add (GS.bd (GG (tf c 4)) (Rn c))).add (Bd.const (-tk c))) e0.le fun x hx => by
    --> c : ℕ;  hc : c < 3;  x : Space;  hx : 0 < ‖x - Rn c‖
    --> ⊢ nch c / ‖x - Rn c‖ - ep / (8 * ‖x - Rn c‖ ^ 2) ≤ (GG (tf c 0)).at (Rn c) x + (GG (tf c 4)).at (Rn c) x + -tk c
    obtain ⟨i, hi, I⟩ := exIn 80 (sq_nonneg ‖x - Rn c‖)
    --> i : ℕ;  hi : i < 80 * nG + 1;  I : In 80 i (‖x - Rn c‖ ^ 2)
    have P : (GG (tf c 4)).Pos := fun g hg => (H.src.2 c (hc.trans_le H.src.1) g hg).2.1
    have a := H.nuc c hc i hi
    --> a : cup 80 i (nch c) ep + tk c ≤ glo (tf c 0) 80 i + gv (tf c 4) (sv 80 (i + 1)) * if i = 80 * nG then 0.0 else 1.0
    have : gv (tf c 4) (sv 80 (i+1)) * (if i = 80 * nG then 0.0 else 1.0) ≤ gv (tf c 4) (‖x - Rn c‖^2) := by
      split_ifs with k
      --> k : i = 80 * nG  ⊢ gv (tf c 4) (sv 80 (i + 1)) * 0.0 ≤ gv (tf c 4) (‖x - Rn c‖ ^ 2)
      · rw [o00, mul_zero]; /-> ⊢ 0 ≤ gv (tf c 4) (‖x - Rn c‖ ^ 2) -/ exact P.nn _
      --> k : ¬i = 80 * nG  ⊢ gv (tf c 4) (sv 80 (i + 1)) * 1.0 ≤ gv (tf c 4) (‖x - Rn c‖ ^ 2)
      · rw [o10, mul_one]; /-> ⊢ gv (tf c 4) (sv 80 (i + 1)) ≤ gv (tf c 4) (‖x - Rn c‖ ^ 2) -/ exact P.anti (I.2.resolve_left k)
    simp only [GG_at]; /-> ⊢ … ≤ gv (tf c 0) (‖x - Rn c‖ ^ 2) + gv (tf c 4) (‖x - Rn c‖ ^ 2) + -tk c -/ linarith [I.cu hx.le (nch0 c) e0, (I.enc (tf c 0)).1]
  --> N : ∀ c < 3, nch c * Vf (Cl (Rn c)) ψ ψ ≤ Vf (fun x => (GG (tf c 0)).at (Rn c) x + (GG (tf c 4)).at (Rn c) x + -tk c) ψ ψ + ep * Kin ψ
  obtain ⟨g1, b0, b1, ps, ch⟩ := (H.ty t ht).resolve_left (by omega)
  --> g1 : gn (tf t 6) = 1;  b0 : 0 < ga (tf t 6) 0;  b1 : 1 ≤ ga (tf t 6) 0 * sv 6 (6 * nG)
  --> ps : ∀ k < 3, ∀ g < gn (tf t (5 + k)), 0 ≤ gc (tf t (5 + k)) g
  --> ch : ∀ i < 6 * nG + 1, cup 6 i 1 ep + tk t ≤ glo (tf t 5) 6 i + glo (tf t 4) 6 i + fld t 6 i
  have c0 : 0 ≤ gc (tf t 6) 0 := ps 1 (by omega) 0 (by rw [g1]; omega)
  have PF : (GG (tf t 7)).Pos := ps 2 (by omega)
  have PD : (GG (tf t 7)).dv.Pos := fun g hg => mul_nonneg (PF g hg) (ga0 ..)
  obtain ⟨v, bv, ev, lv⟩ := (GG (tf t 7)).field2 c0 b0 dl (tcap t) p
  --> v : Space → ℝ;  bv : Bd v
  --> ev : ∀ (x : Space), v x = gc (tf t 6) 0 * e3 (ga (tf t 6) 0) p x * (3 * (GG (tf t 7)).at p x + dl / max 1 (tcap t * e3 (ga (tf t 6) 0) p x) - 2 * r2 p x * ((GG (tf t 7)).dv.at p x + (GG (tf t 7)).at p x * (ga (tf t 6) 0 + (GG (tf t 7)).at p x * max 1 (tcap t * e3 (ga (tf t 6) 0) p x))))
  --> lv : ∀ (ψ w : Space → ℝ), Nice ψ → Bd w → 0 ≤ dl → (∀ (x : Space), gc (tf t 6) 0 * e3 (ga (tf t 6) 0) p x / max 1 (tcap t * e3 (ga (tf t 6) 0) p x) ≤ w x) → Vf v ψ ψ ≤ Aw dl w ψ ψ
  have lv := lv ψ w n bw d0.le lw
  --> lv : Vf v ψ ψ ≤ Aw dl w ψ ψ
  have k0 := (H.cap t ht).resolve_left (by omega)
  --> k0 : 0 < tcap t
  have M := Cl_le (Z := 1) n p ((((GS.bd (GG (tf t 5)) p).add (GS.bd (GG (tf t 4)) p)).add bv).add (Bd.const (-tk t))) e0.le fun x hx => by
    --> x : Space;  hx : 0 < ‖x - p‖
    --> ⊢ 1 / ‖x - p‖ - ep / (8 * ‖x - p‖ ^ 2) ≤ (GG (tf t 5)).at p x + (GG (tf t 4)).at p x + v x + -tk t
    obtain ⟨i, hi, I⟩ := exIn 6 (sq_nonneg ‖x - p‖)
    --> i : ℕ;  hi : i < 6 * nG + 1;  I : In 6 i (‖x - p‖ ^ 2)
    suffices fld t 6 i ≤ v x by simp only [GG_at]; /-> this : fld t 6 i ≤ v x  ⊢ 1 / ‖x - p‖ - ep / (8 * ‖x - p‖ ^ 2) ≤ gv (tf t 5) (‖x - p‖ ^ 2) + gv (tf t 4) (‖x - p‖ ^ 2) + v x + -tk t -/ linarith [I.cu hx.le zero_le_one e0, (I.enc (tf t 5)).1, (I.enc (tf t 4)).1, ch i hi]
    rw [← r2_eq] at I
    --> I : In 6 i (r2 p x)
    have s0 := r2_pos p x
    --> s0 : 0 ≤ r2 p x
    rw [ev, mul_assoc]; simp only [GS.at, e3]
    --> ⊢ fld t 6 i ≤ gc (tf t 6) 0 * (rexp (-(ga (tf t 6) 0 * r2 p x)) * (3 * (GG (tf t 7)).v (r2 p x) + dl / max 1 (tcap t * rexp (-(ga (tf t 6) 0 * r2 p x))) - 2 * r2 p x * ((GG (tf t 7)).dv.v (r2 p x) + (GG (tf t 7)).v (r2 p x) * (ga (tf t 6) 0 + (GG (tf t 7)).v (r2 p x) * max 1 (tcap t * rexp (-(ga (tf t 6) 0 * r2 p x)))))))
    generalize r2 p x = s at I s0
    --> s : ℝ;  I : In 6 i s;  s0 : 0 ≤ s
    --> ⊢ fld t 6 i ≤ gc (tf t 6) 0 * (rexp (-(ga (tf t 6) 0 * s)) * (3 * (GG (tf t 7)).v s + dl / max 1 (tcap t * rexp (-(ga (tf t 6) 0 * s))) - 2 * s * ((GG (tf t 7)).dv.v s + (GG (tf t 7)).v s * (ga (tf t 6) 0 + (GG (tf t 7)).v s * max 1 (tcap t * rexp (-(ga (tf t 6) 0 * s)))))))
    set F := GG (tf t 7); set b := ga (tf t 6) 0
    --> ⊢ fld t 6 i ≤ gc (tf t 6) 0 * (rexp (-(b * s)) * (3 * F.v s + dl / max 1 (tcap t * rexp (-(b * s))) - 2 * s * (F.dv.v s + F.v s * (b + F.v s * max 1 (tcap t * rexp (-(b * s)))))))
    let m (s) := max 1 (tcap t * exp (-(b*s)))
    have m0 (s) : 0 < m s := lt_max_of_lt_left one_pos
    have m1 : m s ≤ m (sv 6 i) := max_le_max le_rfl (mul_le_mul_of_nonneg_left (exp_le_exp.2 (neg_le_neg (mul_le_mul_of_nonneg_left I.1 b0.le))) k0.le)
    let G (s) := F.dv.v s + F.v s * (b + F.v s * m s)
    have G0 (s) : 0 ≤ G s := by have := PF.nn s; have := PD.nn s; /-> this✝ : 0 ≤ F.v s;  this : 0 ≤ F.dv.v s -/ positivity
    have G1 : G s ≤ G (sv 6 i) := add_le_add (PD.anti I.1) (mul_le_mul (PF.anti I.1) (by linarith [mul_le_mul (PF.anti I.1) m1 (m0 _).le (PF.nn _)]) (by linarith [mul_nonneg (PF.nn s) (m0 s).le]) (PF.nn _))
    refine mul_le_mul_of_nonneg_left ?_ c0
    show (if i = 6 * nG then -(sv 6 i * (2 * exp (-(b * sv 6 i)) * G (sv 6 i))) else exp (-(b * sv 6 (i+1))) * (3 * F.v (sv 6 (i+1)) + dl / m (sv 6 i)) - sv 6 (i+1) * (2 * exp (-(b * sv 6 i)) * G (sv 6 i))) ≤ exp (-(b*s)) * (3 * F.v s + dl / m s - 2 * s * G s)
    split_ifs with k
    --> k : i = 6 * nG
    --> ⊢ -(sv 6 i * (2 * rexp (-(b * sv 6 i)) * G (sv 6 i))) ≤ rexp (-(b * s)) * (3 * F.v s + dl / m s - 2 * s * G s)
    · have a := se_tail b0 I.1 (k ▸ b1)
      --> a : s * rexp (-(b * s)) ≤ sv 6 i * rexp (-(b * sv 6 i))
      have := mul_le_mul a G1 (G0 _) (le_trans (by positivity) a)
      --> this : s * rexp (-(b * s)) * G s ≤ sv 6 i * rexp (-(b * sv 6 i)) * G (sv 6 i)
      have : 0 ≤ exp (-(b*s)) * (3 * F.v s + dl / m s) := by have := PF.nn s; /-> this : 0 ≤ F.v s -/ positivity
      linarith
    --> k : ¬i = 6 * nG
    --> ⊢ rexp (-(b * sv 6 (i + 1))) * (3 * F.v (sv 6 (i + 1)) + dl / m (sv 6 i)) - sv 6 (i + 1) * (2 * rexp (-(b * sv 6 i)) * G (sv 6 i)) ≤ rexp (-(b * s)) * (3 * F.v s + dl / m s - 2 * s * G s)
    · have u := I.2.resolve_left k
      --> u : s ≤ sv 6 (i + 1)
      have a := mul_le_mul u (mul_le_mul (exp_le_exp.2 (neg_le_neg (mul_le_mul_of_nonneg_left I.1 b0.le))) G1 (G0 _) (exp_pos _).le) (mul_nonneg (exp_pos _).le (G0 _)) (s0.trans u)
      --> a : s * (rexp (-(b * s)) * G s) ≤ sv 6 (i + 1) * (rexp (-(b * sv 6 i)) * G (sv 6 i))
      have : exp (-(b * sv 6 (i+1))) * (3 * F.v (sv 6 (i+1)) + dl / m (sv 6 i)) ≤ exp (-(b*s)) * (3 * F.v s + dl / m s) := mul_le_mul (exp_le_exp.2 (neg_le_neg (mul_le_mul_of_nonneg_left u b0.le))) (by linarith [PF.anti u, div_le_div_of_nonneg_left d0.le (m0 s) m1]) (by linarith [PF.nn (sv 6 (i+1)), div_pos d0 (m0 (sv 6 i))]) (exp_pos _).le
      linarith
  --> M : 1 * Vf (Cl p) ψ ψ ≤ Vf (fun x => (GG (tf t 5)).at p x + (GG (tf t 4)).at p x + v x + -tk t) ψ ψ + ep * Kin ψ
  rw [Vf_add (((GS.bd ..).add (GS.bd ..)).add bv) (Bd.const _) n.ok, Vf_add ((GS.bd ..).add (GS.bd ..)) bv n.ok] at M
  --> M : 1 * Vf (Cl p) ψ ψ ≤ Vf (fun x => …) ψ ψ + Vf v ψ ψ + Vf (fun x => -tk t) ψ ψ + ep * Kin ψ
  simp only [Vf_add ((GS.bd _ _).add (GS.bd _ _)) (Bd.const _) n.ok, Vf_add (GS.bd _ _) (GS.bd _ _) n.ok, Vf_const] at N M
  --> N : ∀ c < 3, nch c * Vf (Cl (Rn c)) ψ ψ ≤ Vf ((GG (tf c 0)).at (Rn c)) ψ ψ + Vf ((GG (tf c 4)).at (Rn c)) ψ ψ + -tk c * ip ψ ψ + ep * Kin ψ
  --> M : 1 * Vf (Cl p) ψ ψ ≤ Vf ((GG (tf t 5)).at p) ψ ψ + Vf ((GG (tf t 4)).at p) ψ ψ + Vf v ψ ψ + -tk t * ip ψ ψ + ep * Kin ψ
  unfold sig
  --> ⊢ … ≤ h1 p ψ + Vf (fun x => ∑ c ∈ range 3, (GG (tf c 4)).at (Rn c) x + (GG (tf t 4)).at p x) ψ ψ + XF ψ
  rw [Vf_add (Bd.sum _ fun _ => GS.bd ..) (GS.bd ..) n.ok, Vf_sum _ (fun _ => GS.bd ..) n.ok n.ok]
  --> ⊢ … ≤ h1 p ψ + (∑ i ∈ range 3, Vf ((GG (tf i 4)).at (Rn i)) ψ ψ + Vf ((GG (tf t 4)).at p) ψ ψ) + XF ψ
  have a := N 0 (by omega); have b := N 1 (by omega); have c := N 2 (by omega)
  --> a : nch 0 * Vf (Cl (Rn 0)) ψ ψ ≤ Vf ((GG (tf 0 0)).at (Rn 0)) ψ ψ + Vf ((GG (tf 0 4)).at (Rn 0)) ψ ψ + -tk 0 * ip ψ ψ + ep * Kin ψ
  --> b : nch 1 * Vf (Cl (Rn 1)) ψ ψ ≤ Vf ((GG (tf 1 0)).at (Rn 1)) ψ ψ + Vf ((GG (tf 1 4)).at (Rn 1)) ψ ψ + -tk 1 * ip ψ ψ + ep * Kin ψ
  --> c : nch 2 * Vf (Cl (Rn 2)) ψ ψ ≤ Vf ((GG (tf 2 0)).at (Rn 2)) ψ ψ + Vf ((GG (tf 2 4)).at (Rn 2)) ψ ψ + -tk 2 * ip ψ ψ + ep * Kin ψ
  simp only [show nch 0 = 7 from rfl, show nch 1 = 4 from rfl, show nch 2 = 1 by norm_num [nch]] at a b c
  --> a : 7 * Vf (Cl (Rn 0)) ψ ψ ≤ …;  b : 4 * Vf (Cl (Rn 1)) ψ ψ ≤ …;  c : 1 * Vf (Cl (Rn 2)) ψ ψ ≤ …
  simp only [QP, Q0f, h1, XF, sum3, Af_eq]
  linarith [mul_nonneg (mul_pos e0 d0).le (ip_pos ψ)]
lemma crs_pos (H : Facts) {c t g k} (hc : c < nTy) (ht : t < nTy) (hg : g ∈ range (gn (tf c 4))) (hk : k ∈ range (gn (tf t 4))) (e : gj (tf c 4) g = gj (tf t 4) k) :
    0 ≤ gc (tf c 4) g * gc (tf t 4) k * sker (gj (tf c 4) g) (ga (tf c 4) g) (ga (tf t 4) k) ∧ 0 ≤ smu (gj (tf c 4) g) (ga (tf c 4) g) (ga (tf t 4) k) := by
  obtain ⟨a1, a2, a3, a4⟩ := H.src.2 c hc g (mem_range.1 hg)
  --> a1 : gj (tf c 4) g < gn fK;  a2 : 0 ≤ gc (tf c 4) g;  a3 : 0 < ga (tf c 4) g
  --> a4 : ga (tf c 4) g < 2 * ga fK (gj (tf c 4) g)
  obtain ⟨-, b2, b3, b4⟩ := H.src.2 t ht k (mem_range.1 hk)
  --> b2 : 0 ≤ gc (tf t 4) k;  b3 : 0 < ga (tf t 4) k;  b4 : ga (tf t 4) k < 2 * ga fK (gj (tf t 4) k)
  obtain ⟨k1, k2⟩ := H.kpos _ a1
  --> k1 : 0 < gc fK (gj (tf c 4) g);  k2 : 0 < ga fK (gj (tf c 4) g)
  refine ⟨by unfold sker; positivity, one_div_nonneg.2 ?_⟩
  --> ⊢ 0 ≤ 1 / ga (tf c 4) g + 1 / ga (tf t 4) k - 1 / ga fK (gj (tf c 4) g)
  rw [← e] at b4
  --> b4 : ga (tf t 4) k < 2 * ga fK (gj (tf c 4) g)
  have a := one_div_lt_one_div_of_lt a3 a4; have b := one_div_lt_one_div_of_lt b3 b4
  --> a : 1 / (2 * ga fK (gj (tf c 4) g)) < 1 / ga (tf c 4) g
  --> b : 1 / (2 * ga fK (gj (tf c 4) g)) < 1 / ga (tf t 4) k
  rw [mul_comm, ← div_div] at a b; /-> a : 1 / ga fK (gj (tf c 4) g) / 2 < 1 / ga (tf c 4) g;  b : 1 / ga fK (gj (tf c 4) g) / 2 < 1 / ga (tf t 4) k -/ linarith
lemma farp (H : Facts) {p} (ne : ∀ c < 3, p ≠ Rn c) (f : rFar^2 ≤ r2 (Zp zO) p) : LBp lowB p := by
  obtain ⟨v3, hv, t3, vx3, lb⟩ := H.far3
  --> v3 : 3 ≤ vFar;  hv : vFar < nV;  t3 : vt vFar = 3;  vx3 : ∀ d < 3, vx vFar d = zax d zO
  --> lb : lowB ≤ tbase 3 + vE vFar - ∑ c ∈ range 3, fkap c
  have ht : 3 < nTy := t3 ▸ (H.vj _ hv).1
  have vp : VP vFar = Zp zO := by ext d; /-> d : Fin 3  ⊢ (VP vFar).ofLp d = (Zp zO).ofLp d -/ rw [VP_ap, Zp_ap, vx3 d d.2]
  have D (k) (hk : k < 2) (x) : (k = 1 ∧ gc (tf 3 6) 0 ≤ tcap 3 * Pot vFar k x) ∨ (GG (tf 3 (5+k))).at p x ≤ Pot vFar k x := by
    obtain ⟨i, hi, I⟩ := exIn 10 (sq_nonneg ‖x - Zp zO‖)
    --> i : ℕ;  hi : i < 10 * nG + 1;  I : In 10 i (‖x - Zp zO‖ ^ 2)
    rw [Pot, t3, vp, GG_at, GG_at]
    --> ⊢ k = 1 ∧ gc (tf 3 6) 0 ≤ tcap 3 * gv (tf 3 k) (‖x - Zp zO‖ ^ 2) ∨ gv (tf 3 (5 + k)) (‖x - p‖ ^ 2) ≤ gv (tf 3 k) (‖x - Zp zO‖ ^ 2)
    refine (H.far2 k hk i hi).imp (fun h => ⟨h.1, h.2.trans (mul_le_mul_of_nonneg_left (I.enc _).1 ((H.cap 3 ht).resolve_left (by omega)).le)⟩) fun h => ?_
    --> h : gv (tf 3 (5 + k)) (if i = 10 * nG then 0 else max (rFar - √(sv 10 (i + 1))) 0 ^ 2) ≤ glo (tf 3 k) 10 i
    --> ⊢ gv (tf 3 (5 + k)) (‖x - p‖ ^ 2) ≤ gv (tf 3 k) (‖x - Zp zO‖ ^ 2)
    refine le_trans (GS.Pos.anti (G := GG _) (((H.ty 3 ht).resolve_left (by omega)).2.2.2.1 k (by omega)) ?_) (h.trans (I.enc _).1)
    --> ⊢ (if i = 10 * nG then 0 else max (rFar - √(sv 10 (i + 1))) 0 ^ 2) ≤ ‖x - p‖ ^ 2
    split_ifs with e
    --> e : i = 10 * nG  ⊢ 0 ≤ ‖x - p‖ ^ 2
    · positivity
    --> e : ¬i = 10 * nG  ⊢ max (rFar - √(sv 10 (i + 1))) 0 ^ 2 ≤ ‖x - p‖ ^ 2
    refine pow_le_pow_left₀ (le_max_right _ _) (max_le ?_ (norm_nonneg _)) 2
    --> ⊢ rFar - √(sv 10 (i + 1)) ≤ ‖x - p‖
    rw [r2_eq] at f
    --> f : rFar ^ 2 ≤ ‖p - Zp zO‖ ^ 2
    linarith [le_sqrt_of_sq_le (I.2.resolve_left e), le_of_sq_le_sq f (norm_nonneg _), norm_sub_le_norm_sub_add_norm_sub p x (Zp zO), norm_sub_rev p x]
  refine (radial H le_rfl ht (Pot_bd vFar 1) (fun x => (D 1 (by omega) x).elim (fun h => (EW_le H le_rfl ht p x).2 _ h.2) (EW_le H le_rfl ht p x).1.trans) ((vertex H v3 hv).mono (fun ψ n => ?_) le_rfl)).mono (lb.trans ?_)
  --> ψ : Space → ℝ;  n : Nice ψ
  --> ⊢ Q0f ψ - Vf (Pot vFar 0) ψ ψ - Aw dl (Pot vFar 1) ψ ψ ≤ QP 3 p (Pot vFar 1) ψ
  · exact sub_le_sub (sub_le_sub_left (Vf_mono (GS.bd ..) (Pot_bd ..) n.ok fun x => (D 0 (by omega) x).resolve_left (by simp)) _) le_rfl
  --> ⊢ tbase 3 + vE vFar - ∑ c ∈ range 3, fkap c ≤ tbase 3 + vE vFar + ∑ c ∈ range 3, (nch c * Cl (Rn c) p - crs (tf c 4) (tf 3 4) (r2 (Rn c) p))
  show tbase 3 + vE vFar - ∑ c ∈ range 3, fkap c ≤ _
  rw [sub_eq_add_neg, ← sum_neg_distrib]
  --> ⊢ tbase 3 + vE vFar + ∑ x ∈ range 3, -fkap x ≤ …
  refine add_le_add le_rfl (sum_le_sum fun c hc => ?_)
  --> c : ℕ;  hc : c ∈ range 3  ⊢ -fkap c ≤ nch c * Cl (Rn c) p - crs (tf c 4) (tf 3 4) (r2 (Rn c) p)
  have hc := mem_range.1 hc
  --> hc : c < 3
  obtain ⟨i, hi, I⟩ := exIn 2 (sq_nonneg ‖p - Rn c‖)
  --> i : ℕ;  hi : i < 2 * nG + 1;  I : In 2 i (‖p - Rn c‖ ^ 2)
  have a := mul_le_mul_of_nonneg_left (I.rl (norm_sub_pos_iff.2 (ne c hc))) (nch0 c)
  --> a : nch c * rlo 2 i ≤ nch c * (1 / ‖p - Rn c‖)
  have : crs (tf c 4) (tf 3 4) (‖p - Rn c‖^2) ≤ crs (tf c 4) (tf 3 4) (sv 2 i) := by
    refine sum_le_sum fun g hg => sum_le_sum fun k hk => ?_
    --> g : ℕ;  hg : g ∈ range (gn (tf c 4));  k : ℕ;  hk : k ∈ range (gn (tf 3 4))
    --> ⊢ (if gj (tf c 4) g = gj (tf 3 4) k then gc (tf c 4) g * gc (tf 3 4) k * sker (gj (tf c 4) g) (ga (tf c 4) g) (ga (tf 3 4) k) * rexp (-(smu (gj (tf c 4) g) (ga (tf c 4) g) (ga (tf 3 4) k) * ‖p - Rn c‖ ^ 2)) else 0) ≤ if gj (tf c 4) g = gj (tf 3 4) k then gc (tf c 4) g * gc (tf 3 4) k * sker (gj (tf c 4) g) (ga (tf c 4) g) (ga (tf 3 4) k) * rexp (-(smu (gj (tf c 4) g) (ga (tf c 4) g) (ga (tf 3 4) k) * sv 2 i)) else 0
    split_ifs with e; swap; /-> e : ¬gj (tf c 4) g = gj (tf 3 4) k  ⊢ 0 ≤ 0 -/ rfl
    --> e : gj (tf c 4) g = gj (tf 3 4) k
    --> ⊢ gc (tf c 4) g * gc (tf 3 4) k * sker (gj (tf c 4) g) (ga (tf c 4) g) (ga (tf 3 4) k) * rexp (-(smu (gj (tf c 4) g) (ga (tf c 4) g) (ga (tf 3 4) k) * ‖p - Rn c‖ ^ 2)) ≤ gc (tf c 4) g * gc (tf 3 4) k * sker (gj (tf c 4) g) (ga (tf c 4) g) (ga (tf 3 4) k) * rexp (-(smu (gj (tf c 4) g) (ga (tf c 4) g) (ga (tf 3 4) k) * sv 2 i))
    obtain ⟨a, b⟩ := crs_pos H (by omega) ht hg hk e
    --> a : 0 ≤ gc (tf c 4) g * gc (tf 3 4) k * sker (gj (tf c 4) g) (ga (tf c 4) g) (ga (tf 3 4) k)
    --> b : 0 ≤ smu (gj (tf c 4) g) (ga (tf c 4) g) (ga (tf 3 4) k)
    exact mul_le_mul_of_nonneg_left (exp_le_exp.2 (neg_le_neg (mul_le_mul_of_nonneg_left I.1 b))) a
  rw [r2_eq, Cl]; /-> ⊢ -fkap c ≤ nch c * (1 / ‖p - Rn c‖) - crs (tf c 4) (tf 3 4) (‖p - Rn c‖ ^ 2) -/ linarith [H.far1 c hc i hi]
lemma hull (H : Facts) {ι} [Fintype ι] [Inhabited ι] {w : ι → ℝ} {v : ι → ℕ} {i p} (ne : ∀ c < 3, p ≠ Rn c) (w0 : ∀ a, 0 ≤ w a) (w1 : ∑ a, w a = 1) (t4 : 4 ≤ cty i) (y0 : ∀ c < 3, 0 ≤ cy i c)
    (hv : ∀ a, 3 ≤ v a ∧ v a < nV ∧ vt (v a) = cty i ∧ lowB ≤ cval i (v a)) (r : ∀ x, r2 p x ≤ ∑ a, w a * r2 (VP (v a)) x ∧ ∑ a, w a * r2 (VP (v a)) x ≤ r2 p x + tvar (cty i)) : LBp lowB p := by
  have ht : cty i < nTy := (hv default).2.2.1 ▸ (H.vj _ (hv default).2.1).1
  have L (A B x) : ∑ a, w a * (A + B * r2 (VP (v a)) x) = A + B * ∑ a, w a * r2 (VP (v a)) x := by
    simp only [mul_add, sum_add_distrib, ← sum_mul, w1, one_mul, mul_sum, mul_left_comm]
  have J {c b : ℝ} (hc : 0 ≤ c) (hb : 0 ≤ b) (x) : c * exp (-(b * r2 p x)) ≤ ∑ a, w a * (c * exp (-(b * (r2 (VP (v a)) x - tvar (cty i))))) := by
    set E := c * exp (-(b * r2 p x)) with hE
    --> ⊢ E ≤ ∑ a, w a * (c * rexp (-(b * (r2 (VP (v a)) x - tvar (cty i)))))
    refine le_trans ?_ ((L (E * (1 + b * (tvar (cty i) + r2 p x))) (-(E*b)) x).ge.trans (sum_le_sum fun a _ => mul_le_mul_of_nonneg_left ?_ (w0 a)))
    --> ⊢ E ≤ E * (1 + b * (tvar (cty i) + r2 p x)) + -(E * b) * ∑ a, w a * r2 (VP (v a)) x
    · linarith [mul_le_mul_of_nonneg_left (r x).2 (show 0 ≤ E * b by positivity)]
    --> a : ι;  x✝ : a ∈ univ  ⊢ E * (1 + b * (tvar (cty i) + r2 p x)) + -(E * b) * r2 (VP (v a)) x ≤ c * …
    · rw [hE]; /-> ⊢ c * rexp (-(b * r2 p x)) * (1 + b * (tvar (cty i) + r2 p x)) + -(c * rexp (-(b * r2 p x)) * b) * r2 (VP (v a)) x ≤ … -/ linarith [mul_le_mul_of_nonneg_left (exp_tan (-(b * r2 p x)) (-(b * (r2 (VP (v a)) x - tvar (cty i))))) hc]
  have D (k) (hk : k < 2) (x) : (GG (tf (cty i) (5+k))).at p x ≤ ∑ a, w a * Pot (v a) k x := by
    obtain ⟨d1, d2, d3⟩ := (H.dom _ ht).resolve_left (by omega) k hk
    --> d1 : gn (tf (cty i) k) = gn (tf (cty i) (5 + k)) + k
    --> d2 : ∀ g < gn (tf (cty i) k), 0 ≤ gc (tf (cty i) k) g
    --> d3 : ∀ g < gn (tf (cty i) (5 + k)), gs (tf (cty i) k) g = gs (tf (cty i) (5 + k)) g ∧ gc (tf (cty i) (5 + k)) g * rexp (ga (tf (cty i) (5 + k)) g * tvar (cty i)) ≤ gc (tf (cty i) k) g
    have ps := ((H.ty _ ht).resolve_left (by omega)).2.2.2.1 k (by omega)
    --> ps : ∀ g < gn (tf (cty i) (5 + k)), 0 ≤ gc (tf (cty i) (5 + k)) g
    refine (sum_le_sum fun g hg => J (ps g (mem_range.1 hg)) (ga0 (tf (cty i) (5+k)) g) x).trans ?_
    --> ⊢ ∑ i_1 ∈ range (gn (tf (cty i) (5 + k))), ∑ a, w a * (gc (tf (cty i) (5 + k)) i_1 * rexp (-(ga (tf (cty i) (5 + k)) i_1 * (r2 (VP (v a)) x - tvar (cty i))))) ≤ ∑ a, w a * Pot (v a) k x
    rw [sum_comm]; refine sum_le_sum fun a _ => ?_
    --> a : ι;  x✝ : a ∈ univ
    --> ⊢ ∑ x_1 ∈ range (gn (tf (cty i) (5 + k))), w a * (gc (tf (cty i) (5 + k)) x_1 * rexp (-(ga (tf (cty i) (5 + k)) x_1 * (r2 (VP (v a)) x - tvar (cty i))))) ≤ w a * Pot (v a) k x
    rw [← mul_sum, Pot, (hv a).2.2.1]
    --> ⊢ w a * ∑ i_1 ∈ range (gn (tf (cty i) (5 + k))), gc (tf (cty i) (5 + k)) i_1 * rexp (-(ga (tf (cty i) (5 + k)) i_1 * (r2 (VP (v a)) x - tvar (cty i)))) ≤ w a * (GG (tf (cty i) k)).at (VP (v a)) x
    refine mul_le_mul_of_nonneg_left (le_trans (sum_le_sum fun g hg => ?_) (sum_le_sum_of_subset_of_nonneg (range_mono (show gn (tf (cty i) (5+k)) ≤ gn (tf (cty i) k) by omega)) fun g hg _ => mul_nonneg (d2 g (mem_range.1 hg)) (exp_pos _).le)) (w0 a)
    --> g : ℕ;  hg : g ∈ range (gn (tf (cty i) (5 + k)))
    --> ⊢ gc (tf (cty i) (5 + k)) g * rexp (-(ga (tf (cty i) (5 + k)) g * (r2 (VP (v a)) x - tvar (cty i)))) ≤ (GG (tf (cty i) k)).c g * rexp (-((GG (tf (cty i) k)).a g * r2 (VP (v a)) x))
    obtain ⟨e1, e2⟩ := d3 g (mem_range.1 hg)
    --> e1 : gs (tf (cty i) k) g = gs (tf (cty i) (5 + k)) g
    --> e2 : gc (tf (cty i) (5 + k)) g * rexp (ga (tf (cty i) (5 + k)) g * tvar (cty i)) ≤ gc (tf (cty i) k) g
    refine le_trans (le_of_eq ?_) (mul_le_mul_of_nonneg_right e2 (exp_pos _).le)
    --> ⊢ … = gc (tf (cty i) (5 + k)) g * rexp (ga (tf (cty i) (5 + k)) g * tvar (cty i)) * …
    rw [mul_assoc, ← exp_add]; simp only [GG, ga, e1]; congr 2; /-> ⊢ -(gs (tf (cty i) (5 + k)) g ^ 2 * (r2 (VP (v a)) x - tvar (cty i))) = gs (tf (cty i) (5 + k)) g ^ 2 * tvar (cty i) + -(gs (tf (cty i) (5 + k)) g ^ 2 * r2 (VP (v a)) x) -/ ring
  refine (radial H (by omega) ht (GS.bd (GG (tf (cty i) 6)) p) (fun x => (EW_le H (by omega) ht p x).1) ((Cert.sum univ fun a => (vertex H (hv a).1 (hv a).2.1).cm (w0 a)).mono (fun ψ n => ?_) le_rfl)).mono ?_
  --> ψ : Space → ℝ;  n : Nice ψ
  --> ⊢ ∑ i, w i * (Q0f ψ - Vf (Pot (v i) 0) ψ ψ - Aw dl (Pot (v i) 1) ψ ψ) ≤ QP (cty i) p ((GG (tf (cty i) 6)).at p) ψ
  · have b (k a) : Bd fun x => w a * Pot (v a) k x := (Bd.const _).mul (Pot_bd ..)
    have a1 := Vf_mono (GS.bd ..) (Bd.sum _ (b 0)) n.ok (D 0 (by omega))
    --> a1 : Vf ((GG (tf (cty i) (5 + 0))).at p) ψ ψ ≤ Vf (fun x => ∑ i, w i * Pot (v i) 0 x) ψ ψ
    have a2 := Aw_mono (GS.bd ..) (Bd.sum _ (b 1)) n H.pos.1.le (D 1 (by omega))
    --> a2 : Aw dl ((GG (tf (cty i) (5 + 1))).at p) ψ ψ ≤ Aw dl (fun x => ∑ i, w i * Pot (v i) 1 x) ψ ψ
    rw [Vf_sum _ (b 0) n.ok n.ok] at a1; rw [Aw_sum _ _ (b 1) n n] at a2
    --> a1 : Vf ((GG (tf (cty i) (5 + 0))).at p) ψ ψ ≤ ∑ i, Vf (fun x => w i * Pot (v i) 0 x) ψ ψ
    --> a2 : Aw dl ((GG (tf (cty i) (5 + 1))).at p) ψ ψ ≤ ∑ i, Aw dl (fun x => w i * Pot (v i) 1 x) ψ ψ
    simp only [Vf_cm, Aw_cm] at a1 a2
    --> a1 : Vf ((GG (tf (cty i) (5 + 0))).at p) ψ ψ ≤ ∑ x, w x * Vf (Pot (v x) 0) ψ ψ
    --> a2 : Aw dl ((GG (tf (cty i) (5 + 1))).at p) ψ ψ ≤ ∑ x, w x * Aw dl (Pot (v x) 1) ψ ψ
    simp only [mul_sub, sum_sub_distrib, ← sum_mul, w1, one_mul]
    --> ⊢ Q0f ψ - ∑ x, w x * Vf (Pot (v x) 0) ψ ψ - ∑ x, w x * Aw dl (Pot (v x) 1) ψ ψ ≤ …
    exact sub_le_sub (sub_le_sub_left a1 _) a2
  --> ⊢ lowB ≤ tbase (cty i) + ∑ i, w i * vE (v i) + ∑ c ∈ range 3, (nch c * Cl (Rn c) p - crs (tf c 4) (tf (cty i) 4) (r2 (Rn c) p))
  have S := sum_le_sum (s := univ) fun a _ => mul_le_mul_of_nonneg_left (hv a).2.2.2 (w0 a)
  --> S : ∑ i, w i * lowB ≤ ∑ i_1, w i_1 * cval i (v i_1)
  simp only [cval, mul_add, sum_add_distrib, ← sum_mul, w1, one_mul] at S
  --> S : lowB ≤ tbase (cty i) + ∑ x, w x * vE (v x) + ∑ x, w x * ∑ c ∈ range 3, (nch c * (3 * cy i c - vr2 (v x) c * cy i c ^ 3) / 2 - crs (tf c 4) (tf (cty i) 4) (vr2 (v x) c - tvar (cty i)))
  refine S.trans (add_le_add le_rfl ?_)
  --> ⊢ ∑ x, w x * ∑ c ∈ range 3, (nch c * (3 * cy i c - vr2 (v x) c * cy i c ^ 3) / 2 - crs (tf c 4) (tf (cty i) 4) (vr2 (v x) c - tvar (cty i))) ≤ …
  simp only [mul_sum]; rw [sum_comm]; refine sum_le_sum fun c hc => ?_
  --> c : ℕ;  hc : c ∈ range 3  ⊢ ∑ x, w x * … ≤ nch c * Cl (Rn c) p - …
  have hc := mem_range.1 hc
  --> hc : c < 3
  have e (v) : vr2 v c = r2 (VP v) (Rn c) := by rw [r2_comm, vr2, Finset.sum_range]; /-> ⊢ ∑ i, (vx v ↑i - zax (↑i) (nz c)) ^ 2 = r2 (Rn c) (VP v) -/ simp only [r2, VP_ap, Rn_ap]
  simp only [mul_sub (w _), sum_sub_distrib, e]
  --> ⊢ ∑ x, w x * (nch c * (3 * cy i c - r2 (VP (v x)) (Rn c) * cy i c ^ 3) / 2) - ∑ x, w x * crs (tf c 4) (tf (cty i) 4) (r2 (VP (v x)) (Rn c) - tvar (cty i)) ≤ …
  refine sub_le_sub ?_ ?_
  --> ⊢ ∑ x, w x * (nch c * (3 * cy i c - r2 (VP (v x)) (Rn c) * cy i c ^ 3) / 2) ≤ nch c * Cl (Rn c) p
  · have y := y0 c hc; have d := norm_sub_pos_iff.2 (ne c hc)
    --> y : 0 ≤ cy i c;  d : 0 < ‖p - Rn c‖
    refine le_trans (le_of_eq (Eq.trans (sum_congr rfl fun _ _ => by ring) (L (nch c * 3 * cy i c / 2) (-(nch c * cy i c^3/2)) (Rn c)))) ?_
    --> ⊢ nch c * 3 * cy i c / 2 + -(nch c * cy i c ^ 3 / 2) * ∑ a, w a * r2 (VP (v a)) (Rn c) ≤ nch c * Cl (Rn c) p
    have a := mul_le_mul_of_nonneg_left (r (Rn c)).1 (mul_nonneg (nch0 c) (pow_nonneg y 3))
    --> a : nch c * cy i c ^ 3 * r2 p (Rn c) ≤ nch c * cy i c ^ 3 * ∑ a, w a * r2 (VP (v a)) (Rn c)
    rw [r2_comm p, r2_eq] at a
    --> a : nch c * cy i c ^ 3 * ‖p - Rn c‖ ^ 2 ≤ nch c * cy i c ^ 3 * ∑ a, w a * r2 (VP (v a)) (Rn c)
    have : (3 * cy i c - ‖p - Rn c‖^2 * cy i c^3) / 2 ≤ Cl (Rn c) p := by
      rw [Cl, le_div_iff₀ d]; /-> ⊢ (3 * cy i c - ‖p - Rn c‖ ^ 2 * cy i c ^ 3) / 2 * ‖p - Rn c‖ ≤ 1 -/ linarith [show 0 ≤ (cy i c * ‖p - Rn c‖ - 1)^2 * (cy i c * ‖p - Rn c‖ + 2) by positivity]
    linarith [mul_le_mul_of_nonneg_left this (nch0 c)]
  --> ⊢ … ≤ ∑ x, w x * crs (tf c 4) (tf (cty i) 4) (r2 (VP (v x)) (Rn c) - tvar (cty i))
  simp only [crs, mul_sum]
  rw [sum_comm (s := univ)]; refine sum_le_sum fun g hg => ?_
  --> g : ℕ;  hg : g ∈ range (gn (tf c 4))  ⊢ (long)
  rw [sum_comm (s := univ)]; refine sum_le_sum fun k hk => ?_
  --> k : ℕ;  hk : k ∈ range (gn (tf (cty i) 4))  ⊢ (long)
  split_ifs with e; swap; /-> e : ¬gj (tf c 4) g = gj (tf (cty i) 4) k  ⊢ 0 ≤ ∑ x, w x * 0 -/ simp
  --> e : gj (tf c 4) g = gj (tf (cty i) 4) k
  --> ⊢ gc (tf c 4) g * gc (tf (cty i) 4) k * sker (gj (tf c 4) g) (ga (tf c 4) g) (ga (tf (cty i) 4) k) * rexp (-(smu (gj (tf c 4) g) (ga (tf c 4) g) (ga (tf (cty i) 4) k) * r2 (Rn c) p)) ≤ ∑ x, w x * (gc (tf c 4) g * gc (tf (cty i) 4) k * sker (gj (tf c 4) g) (ga (tf c 4) g) (ga (tf (cty i) 4) k) * rexp (-(smu (gj (tf c 4) g) (ga (tf c 4) g) (ga (tf (cty i) 4) k) * …)))
  obtain ⟨a, b⟩ := crs_pos H (by omega) ht hg hk e
  --> a : 0 ≤ gc (tf c 4) g * gc (tf (cty i) 4) k * sker (gj (tf c 4) g) (ga (tf c 4) g) (ga (tf (cty i) 4) k)
  --> b : 0 ≤ smu (gj (tf c 4) g) (ga (tf c 4) g) (ga (tf (cty i) 4) k)
  rw [r2_comm]; /-> ⊢ … * rexp (-(… * r2 p (Rn c))) ≤ … -/ exact J a b _
lemma plane (H : Facts) {p : Space} (ne : ∀ c < 3, p ≠ Rn c) (p0 : p 0 ≤ 0) (p1 : p 1 = 0) : LBp lowB p := by
  by_cases f : rFar^2 ≤ r2 (Zp zO) p
  --> f : rFar ^ 2 ≤ r2 (Zp zO) p
  · exact farp H ne f
  --> f : ¬rFar ^ 2 ≤ r2 (Zp zO) p
  obtain ⟨r1, r2', r3, r4⟩ := H.root
  --> r1 : rootP < nN;  r2' : ntg rootP = 3;  r3 : 0 ≤ nh rootP 0
  --> r4 : ∀ d < 3, nl rootP d + rFar ≤ zax d zO ∧ (d = 0 ∨ zax d zO + rFar ≤ nh rootP d)
  obtain ⟨i, hi, k, t, N⟩ := leaf H (x := p) _ r1 fun d => by
    --> d : Fin 3  ⊢ nl rootP ↑d < p.ofLp d ∧ p.ofLp d ≤ nh rootP ↑d
    have a := r2_lt (not_le.1 f) H.pos.2.2.2.2.2.1 d; rw [Zp_ap] at a
    --> a : zax (↑d) zO - rFar < p.ofLp d ∧ p.ofLp d < zax (↑d) zO + rFar
    obtain ⟨b, c⟩ := r4 d d.2
    --> b : nl rootP ↑d + rFar ≤ zax (↑d) zO;  c : ↑d = 0 ∨ zax (↑d) zO + rFar ≤ nh rootP ↑d
    refine ⟨by linarith [a.1], ?_⟩
    --> ⊢ p.ofLp d ≤ nh rootP ↑d
    rcases c with c | c
    --> c : ↑d = 0
    · obtain rfl : d = 0 := Fin.ext c
      --> ⊢ p.ofLp 0 ≤ nh rootP ↑0
      exact p0.trans r3
    --> c : zax (↑d) zO + rFar ≤ nh rootP ↑d
    · linarith [a.2]
  --> i : ℕ;  hi : i < nN;  k : 3 ≤ nk i;  t : ntg i = ntg rootP;  N : Nb i p
  rcases H.cell i hi with a | a | a | ⟨t4, va, y0, h⟩
  --> a : nk i < 3
  · omega
  --> a : ntg i ≠ 3
  · omega
  --> a : rFar ^ 2 ≤ nmd i zO
  · exact (f (a.trans (N.md _))).elim
  --> t4 : 4 ≤ cty i;  va : ((nh i 0 - nl i 0) ^ 2 + (nh i 2 - nl i 2) ^ 2) / 4 ≤ tvar (cty i)
  --> y0 : ∀ c < 3, 0 ≤ cy i c
  --> h : ∀ a < 2, ∀ b < 2, 3 ≤ cv i a b ∧ cv i a b < nV ∧ vt (cv i a b) = cty i ∧ (vx (cv i a b) 0 = if a = 0 then nl i 0 else nh i 0) ∧ vx (cv i a b) 1 = 0 ∧ (vx (cv i a b) 2 = if b = 0 then nl i 2 else nh i 2) ∧ lowB ≤ cval i (cv i a b)
  obtain ⟨s, s0, s1, es⟩ := seg (a := nl i 0) (b := nh i 0) (N 0).1.le (N 0).2
  --> s : ℝ;  s0 : 0 ≤ s;  s1 : s ≤ 1;  es : p.ofLp 0 = nl i 0 + s * (nh i 0 - nl i 0)
  obtain ⟨u, u0, u1, eu⟩ := seg (a := nl i 2) (b := nh i 2) (N 2).1.le (N 2).2
  --> u : ℝ;  u0 : 0 ≤ u;  u1 : u ≤ 1;  eu : p.ofLp 2 = nl i 2 + u * (nh i 2 - nl i 2)
  have h (a : Fin 2 × Fin 2) := h a.1 a.1.2 a.2 a.2.2
  --> h : ∀ (a : Fin 2 × Fin 2), 3 ≤ cv i ↑a.1 ↑a.2 ∧ cv i ↑a.1 ↑a.2 < nV ∧ vt (cv i ↑a.1 ↑a.2) = cty i ∧ (vx (cv i ↑a.1 ↑a.2) 0 = if ↑a.1 = 0 then nl i 0 else nh i 0) ∧ vx (cv i ↑a.1 ↑a.2) 1 = 0 ∧ (vx (cv i ↑a.1 ↑a.2) 2 = if ↑a.2 = 0 then nl i 2 else nh i 2) ∧ lowB ≤ cval i (cv i ↑a.1 ↑a.2)
  refine hull H (w := fun a : Fin 2 × Fin 2 => (if a.1 = 0 then 1-s else s) * (if a.2 = 0 then 1-u else u)) (v := fun a => cv i a.1 a.2) ne (fun a => mul_nonneg (by split_ifs <;> linarith) (by split_ifs <;> linarith)) (by simp [Fintype.sum_prod_type, Fin.sum_univ_two]; ring) t4 y0 (fun a => ⟨(h a).1, (h a).2.1, (h a).2.2.1, (h a).2.2.2.2.2.2⟩) fun x => ?_
  --> x : Space
  --> ⊢ r2 p x ≤ ∑ a, ((if a.1 = 0 then 1 - s else s) * if a.2 = 0 then 1 - u else u) * r2 (VP (cv i ↑a.1 ↑a.2)) x ∧ ∑ a, ((if a.1 = 0 then 1 - s else s) * if a.2 = 0 then 1 - u else u) * r2 (VP (cv i ↑a.1 ↑a.2)) x ≤ r2 p x + tvar (cty i)
  generalize hS : (Finset.sum (univ : Finset (Fin 2 × Fin 2)) _ : ℝ) = S
  --> S : ℝ
  --> hS : ∑ a, ((if a.1 = 0 then 1 - s else s) * if a.2 = 0 then 1 - u else u) * r2 (VP (cv i ↑a.1 ↑a.2)) x = S
  --> ⊢ r2 p x ≤ S ∧ S ≤ r2 p x + tvar (cty i)
  have : S = r2 p x + (s*(1-s)*(nh i 0 - nl i 0)^2 + u*(1-u)*(nh i 2 - nl i 2)^2) := by
    rw [← hS]
    --> ⊢ ∑ a, ((if a.1 = 0 then 1 - s else s) * if a.2 = 0 then 1 - u else u) * r2 (VP (cv i ↑a.1 ↑a.2)) x = …
    simp only [VP, fun a => (h a).2.2.2.1, fun a => (h a).2.2.2.2.1, fun a => (h a).2.2.2.2.2.1]
    --> ⊢ ∑ x_1, ((if x_1.1 = 0 then 1 - s else s) * if x_1.2 = 0 then 1 - u else u) * r2 !₂[if ↑x_1.1 = 0 then nl i 0 else nh i 0, 0, if ↑x_1.2 = 0 then nl i 2 else nh i 2] x = …
    simp [Fintype.sum_prod_type, Fin.sum_univ_two, r2, Fin.sum_univ_three, es, eu, p1]; ring
  have s1 := sub_nonneg.2 s1; have u1 := sub_nonneg.2 u1
  --> s1 : 0 ≤ 1 - s;  u1 : 0 ≤ 1 - u
  rw [this]
  --> ⊢ r2 p x ≤ r2 p x + (s * (1 - s) * (nh i 0 - nl i 0) ^ 2 + u * (1 - u) * (nh i 2 - nl i 2) ^ 2) ∧ r2 p x + (s * (1 - s) * (nh i 0 - nl i 0) ^ 2 + u * (1 - u) * (nh i 2 - nl i 2) ^ 2) ≤ r2 p x + tvar (cty i)
  exact ⟨le_add_of_nonneg_right (by positivity), by linarith [sq_nonneg ((s-1/2)*(nh i 0 - nl i 0)), sq_nonneg ((u-1/2)*(nh i 2 - nl i 2))]⟩
lemma lower (H : Facts) (p : Space) (ne : ∀ c < 3, p ≠ Rn c) : LBp lowB p := by
  have s := sq_sqrt (show 0 ≤ p 0^2 + p 1^2 by positivity)
  --> s : √(p.ofLp 0 ^ 2 + p.ofLp 1 ^ 2) ^ 2 = p.ofLp 0 ^ 2 + p.ofLp 1 ^ 2
  refine rot (q := !₂[-√(p 0^2 + p 1^2), 0, p 2]) (by simp [EuclideanSpace.norm_eq, Fin.sum_univ_three, s]) rfl (plane H (fun c hc e => ne c hc ?_) (by simp) rfl)
  --> c : ℕ;  hc : c < 3;  e : !₂[-√(p.ofLp 0 ^ 2 + p.ofLp 1 ^ 2), 0, p.ofLp 2] = Rn c  ⊢ p = Rn c
  have : r2 (Rn c) p = r2 (Rn c) !₂[-√(p 0^2 + p 1^2), 0, p 2] := by simp [r2, Rn_ap, zax, Fin.sum_univ_three, s]
  rw [e] at this; /-> this : r2 (Rn c) p = r2 (Rn c) (Rn c) -/ simpa [r2_eq, sub_eq_zero] using this

end
end
theorem main : Facts → Claim (-76.4646) ∧ ¬Claim (-69.7271) :=
  fun H => finish (lower H) (upper H)
```
